# A helium-like ion with relativistic kinetic energy: bounds proved in Lean

## Problem

I want a rigorous lower bound on the ground-state energy of two electrons around a tin nucleus, a fixed point charge Z = 50, when each has the relativistic kinetic energy √(c²p² + c⁴) - c². The units are atomic, with c = 137.036, and all forces are Coulomb's. This is the pseudo-relativistic Hamiltonian of Chandrasekhar and Herbst, in which the stability of relativistic matter is usually studied. It ignores the coupling of spin to motion and binds more tightly than Dirac's, and it collapses once Z exceeds 2c/π, or 87.2. The nonrelativistic energy would be about -2468.9 hartree. The known value, from my own variational calculation, is -2862.52 hartree.

## Result

The exact value is between -2862.5212279812845259098212706522547 and -2862.5212279812845259098212706391809. The bounds differ by 4.6e-30 of the size of the lower one. The known value quoted above is only approximate.

## The claim in Lean 4

```lean
import Mathlib

open MeasureTheory

abbrev Space := EuclideanSpace ℝ (Fin 3)

/-- The charge of the nucleus. -/
noncomputable def charge : ℝ := 50

/-- The speed of light. -/
noncomputable def light : ℝ := 137.036

/-- The kinetic energy of an electron with the momentum `p`. -/
noncomputable def dispersion (p : Space) : ℝ :=
  Real.sqrt (light ^ 2 * ‖p‖ ^ 2 + light ^ 4) - light ^ 2

/-- The Fourier transform of `ψ`, at the momenta `p`. -/
noncomputable def amplitude {N : ℕ} (ψ : (Fin N → Space) → ℝ) (p : Fin N → Space) : ℂ :=
  ∫ x : Fin N → Space, Complex.exp (-Complex.I * (∑ i, ∑ k, p i k * x i k : ℝ)) * ψ x

noncomputable def kinetic {N : ℕ} (ψ : (Fin N → Space) → ℝ) : ℝ :=
  (∫ p : Fin N → Space, (∑ i, dispersion (p i)) * ‖amplitude ψ p‖ ^ 2) / (2 * Real.pi) ^ (3 * N)

/-- The potential energy of electrons at `x`. -/
noncomputable def potential {N : ℕ} (x : Fin N → Space) : ℝ :=
  ∑ i, ((∑ j ∈ Finset.Iio i, 1 / ‖x i - x j‖) - charge / ‖x i‖)

/-- Every state of two electrons with opposite spins has energy at least `bound`. -/
def Claim (bound : ℝ) : Prop :=
  ∀ ψ : (Fin 2 → Space) → ℝ, ContDiff ℝ (⊤ : ℕ∞) ψ → HasCompactSupport ψ →
    bound * ∫ x, ψ x ^ 2 ≤ kinetic ψ + ∫ x, potential x * ψ x ^ 2
```

## Numerical facts

These assertions were checked in ball arithmetic. The proof assumes them, as the proposition `Facts` about exact real numbers, with their definitions in the namespace `Numerics`. A body of `...` stands for an array in the certificate.

```python
# Written by solver/make.py. solver/README.md gives the argument.
bits = 384
Z = real(50)
c = 137.036
lower = -2862.5212279812845259098212706522547
upper = -2862.5212279812845259098212706391809
lam = real(1)  # The share of the repulsion that is kept.

# ---- 1. Schur tests for one electron: on all states (t = 0), on even ones orthogonal to ue (t = 1), and on odd ones (t = 2). ----
def nk() -> Nat: ...
def ng() -> Nat: ...
def kk(j: Nat) -> Real: ...
def ww(t: Nat, j: Nat) -> Real: ...
def grid(i: Nat) -> Real: ...
def eps(t: Nat) -> Real: ...
def ky() -> Real: ...
def zz() -> Real: ...
def e0() -> Real: ...
def e1() -> Real: ...
def kappa() -> Real: ...

@table(3, ng() + 1)
def hw(t: Nat, i: Nat) -> Real:
    p2 = grid(i) ** 2
    return sum(ww(t, j) * ((kk(j + 1) ** 2 - kk(j) ** 2) / ((kk(j) ** 2 + p2) * (kk(j + 1) ** 2 + p2))) for j in range(nk())) + eps(t) / (ky() ** 2 + p2)

def kw(t: Nat, p: Real) -> Real:
    p2 = p ** 2
    return sum(ww(t, j) * ((kk(j + 1) - kk(j)) / (kk(j) * kk(j + 1) + p2)) for j in range(nk())) + eps(t) * (arctan(p / ky()) / p if 0 < p else 1 / ky())

def sw(p: Real) -> Real:
    return sum(ww(2, j) * ((kk(j + 1) - kk(j)) / ((p + kk(j)) * (p + kk(j + 1)))) for j in range(nk())) + eps(2) / (p + ky())

def ue(p: Real) -> Real:
    return kappa() / sqrt(kappa() ** 4 + p ** 4)

overlap = 2 / pi * sum((grid(i + 1) - grid(i)) * (grid(i) ** 2 * (ue(grid(i + 1)) * hw(1, i + 1))) for i in range(ng()))

def saved(t: Nat, p: Real) -> Real:
    return 0 if t == 0 else ue(p) * overlap if t == 1 else 2 / 3 * sw(p)

def level(t: Nat) -> Real:
    return e0() if t == 0 else e1()

far = grid(ng())
E1 = 1.000003 * e0() + 0.999997 * e1()
assert all(0 < kk(j) and kk(j) < kk(j + 1) and 0 <= ww(t, j) for t in range(3) for j in range(nk()))
assert 0 < ky() and 0 < zz() and 0 < kappa() and grid(0) <= 0 and 0 < far and 0 <= overlap
assert all(0 <= grid(i) and grid(i) <= grid(i + 1) for i in range(ng()))
assert all(0 <= grid(i) and zz() * (kw(t, grid(i)) - saved(t, grid(i + 1))) <= (c * (sqrt(grid(i) ** 2 + c ** 2) - c) - level(t)) * hw(t, i + 1) for i in range(ng()) for t in range(3))
assert all(0 < eps(t) and level(t) < 0 and zz() * (sum(ww(t, j) * (kk(j + 1) - kk(j)) for j in range(nk())) / far + eps(t) * (pi / 2)) <= c * (1 - c / far) * (eps(t) / (ky() ** 2 / far ** 2 + 1)) for t in range(3))

# ---- 2. Taylor tables of the Gaussian moments of the kinetic energy (t = 0) and of its inverse (t = 1). ----
def nq() -> Nat: ...
def nc() -> Nat: ...
def octave() -> Nat: ...
nf = nc() * 256

# Cell m is the interval of this width below node(m).
def width(m: Nat) -> Real:
    return real(2) ** (m // 1024) / real(2) ** octave()

@table(nf)
def node(m: Nat) -> Real:
    return (1025 + m % 1024) * width(m)

def coarse(m: Nat) -> Real:
    return node(m * 256 + 255)

@table(nq())
def qs(k: Nat) -> Real:
    return exp((60 - real(nq()) + k) / 20)

@table(nq())
def qw(k: Nat) -> Real:
    return qs(k) * exp(-(qs(k) * c) ** 2) / (10 * sqrt(pi))

@table(93)
def gam(n: Nat) -> Real:
    return sqrt(pi) / 2 * prod(k + 1 / 2 for k in range(n))

@table(nc(), nq())
def root(m: Nat, k: Nat) -> Real:
    return 1 / sqrt(coarse(m) + qs(k) ** 2)

@table(nc(), 93)
def Lm(m: Nat, n: Nat) -> Real:
    return gam(n) * sum(qw(k) * root(m, k) ** (2 * n + 1) for k in range(nq()))

def Gm(m: Nat, n: Nat) -> Real:
    return gam(n) * (1 / sqrt(coarse(m))) ** (2 * n + 1)

def errK(m: Nat, n: Nat) -> Real:
    a = sqrt(c ** 2 + (real(n) + 1) / coarse(m))
    return (2e-41 / a + 3 * qs(0)) * (Gm(m, n + 1) + c ** 2 * Gm(m, n)) + 2e-41 * a * Gm(m, n)

@table(nc(), 2, 90)
def mom(m: Nat, t: Nat, n: Nat) -> Real:
    return c * (Lm(m, n + 1 + 1) + c ** 2 * Lm(m, n + 1) - c * Gm(m, n + 1)) if t == 0 else (Lm(m, n + 1) + c ** 2 * Lm(m, n)) / c + Gm(m, n)

def momerr(m: Nat, t: Nat, n: Nat) -> Real:
    return c * errK(m, n + 1) if t == 0 else errK(m, n) / c

def delta0() -> Real: ...
def ulps() -> Nat: ...
assert 0 <= delta0() and delta0() + 6e-36 <= ulps() / real(2) ** 120 and ulps() <= 1000000000000
assert all(0 < coarse(m) and momerr(m, t, n) <= delta0() * (mom(m, t, n) - momerr(m, t, n)) for m in range(nc()) for t in range(2) for n in range(90))
assert all(0 <= coarse(m // 256) - node(m) and coarse(m // 256) - node(m) <= 3 / 4 * 0.267 * coarse(m // 256) for m in range(nf))

@table(78)
def fac(k: Nat) -> Real:
    return factorial(k)

@table(nf, 78)
def shift(m: Nat, k: Nat) -> Real:
    return (coarse(m // 256) - node(m)) ** k / fac(k)

# Thirteen Taylor coefficients for the cell i // 2 and the kind t = i % 2.
@table(nf * 2, 13)
def co(i: Nat, n: Nat) -> Real:
    return sum(shift(i // 2, k) * mom(i // 2 // 256, i % 2, n + k) for k in range(78)) * (width(i // 2) ** n / fac(n))

# ---- 3. Correlated Gaussians exp(-A r1^2 - B r2^2 - C r12^2). Numbers 2 i and 2 i + 1 are each other's mirror images. ----
def nb() -> Nat: ...
def A(e: Nat) -> Real: ...
def Ch(i: Nat) -> Real: ...
def parts(kind: Nat, i: Nat, k: Nat) -> Real: ...
def kT() -> Real: ...
def kU() -> Real: ...
M = 2 * nb()
assert all(0 < A(e) and 0 <= Ch(e // 2) for e in range(M))

def flip(e: Nat) -> Nat:
    return e + 1 - 2 * (e % 2)

def given(kind: Nat, i: Nat) -> Real:
    return parts(kind, i, 0) + parts(kind, i, 1)

# The trial function psi, and approximations u to psi / r1, w to psi / r12, and chi to T1 psi.
@table(M)
def psi(e: Nat) -> Real:
    return given(0, e // 2)

@table(M)
def w(e: Nat) -> Real:
    return given(1, e // 2)

@table(M)
def u(e: Nat) -> Real:
    return given(2 + e % 2, e // 2)

@table(M)
def chi(e: Nat) -> Real:
    return Z * u(e) + (lower * psi(e) - lam * w(e)) / 2 + (given(4, e // 2) if e % 2 == 0 else -given(4, e // 2))

@table(M)
def mixed(e: Nat) -> Real:
    return kT() * (chi(e) + chi(flip(e))) + Z * kU() * (u(e) + u(flip(e))) + lam * w(e)

@table(M)
def AC(e: Nat) -> Real:
    return A(e) + Ch(e // 2)

@table(M)
def AB(e: Nat) -> Real:
    return A(e) + A(flip(e))

@table(M)
def kd(e: Nat) -> Real:
    return 1 / (2 * (A(e) * A(flip(e)) + Ch(e // 2) * AB(e)))

@table(M)
def rho(e: Nat) -> Real:
    return 2 * AC(e) * kd(e)

assert M <= 1000000 and 0 <= Z and 0 <= lam and lam <= 1 and 1 < kT() and 0 < kU() and lower <= upper
assert Z * (1 + 1 / kU()) <= (1 - 1 / kT()) * zz() and upper <= (1 - 1 / kT()) * E1

# Everything about one Gaussian that the matrix elements need.
@table(M, 22)
def quantity(e: Nat, q: Nat) -> Real:
    k = kd(e) * sqrt(kd(e))
    g = 2 / sqrt(pi)
    return (AC(e) if q == 0 else AB(e) if q == 1 else rho(e) if q == 2 else A(e) if q == 3 else Ch(e // 2) if q == 4 else
            A(e) * A(flip(e)) + Ch(e // 2) * AB(e) if q == 5 else kd(e) if q == 6 else
            psi(e) if q == 7 else psi(e) * k if q == 8 else chi(e) * k if q == 9 else u(e) if q == 10 else w(e) if q == 11 else
            lower / 2 * psi(e) - mixed(e) if q == 12 else Z * (kU() + 1) * g * psi(e) if q == 13 else (kT() - 1) * 2 * g * psi(e) * k if q == 14 else
            kT() * 2 * g * chi(e) * k if q == 15 else Z * kU() * g * u(e) if q == 16 else lam * g * w(e) if q == 17 else
            -upper * psi(e) if q == 18 else -Z * g * psi(e) if q == 19 else lam * g * psi(e) if q == 20 else 2 * g * psi(e) * k)

# ---- 4. Ball arithmetic in machine words. (h, l, r, k) means (h 2^60 + l % 2^60 +- r) 2^(o - k - 120), for an offset o. ----
# The searches that turn reals into words are not trusted. Their results are checked.
@table(64)
def two(n: Nat) -> Nat:
    return 2 ** n

@table(2048)
def unit(k: Nat) -> Real:
    return real(2) ** k / real(2) ** 1000

def find_exponent(x: Real, k: Nat, n: Nat) -> Nat:
    return k if n == 0 else find_exponent(x, k + two(n - 1) if x * unit(k + two(n - 1)) < 0.9999999 else k, n - 1)

def find_floor(x: Real, k: Nat, n: Nat) -> Nat:
    return k if n == 0 else find_floor(x, k if x < real(k + two(n - 1)) else k + two(n - 1), n - 1)

def find_word(x: Real, k: Nat, part: Nat) -> Nat:
    y = x * unit(k) * 1152921504606846976 + 0.4321 / 1152921504606846976
    h = find_floor(y, 0, 60) if part < 2 else 0
    return h if part == 0 else find_floor((y - h) * 1152921504606846976, 0, 64)

# Three words for each quantity: the high and the low one, and the exponent with the sign.
@table(M * 66)
def qword(p: Nat) -> Nat:
    q = p % 66 // 3
    x = quantity(p // 66, q)
    k = min(find_exponent((3 if q == 3 or q == 4 else 2 if q == 5 else 1) * abs(x), 0, 11), 2000)
    return find_word(abs(x), k, p % 3) if p % 3 < 2 else k + (4096 if x < 0 else 0)

def qerror(p: Nat, x: Real) -> Real:
    return abs(real(qword(p)) * 1152921504606846976 + qword(p + 1) % 1152921504606846976 - (-1) ** (qword(p + 2) // 4096) * x * unit(qword(p + 2) % 4096) * real(2) ** 120)

assert all(qerror(e * 66 + 3 * q, quantity(e, q)) <= 1 and (7 <= q or qword(e * 66 + 3 * q + 2) < 4096) for e in range(M) for q in range(22))

@table(nf * 2)
def cok(i: Nat) -> Nat:
    return find_exponent(2 * co(i, 0), 0, 11)

# Thirteen low words, six high words, and the exponent with a bound on the slope.
@table(nf * 2 * 20)
def words(p: Nat) -> Nat:
    i = p // 20
    n = p % 20
    return cok(i) + 4096 * (find_floor(co(i, 1) * unit(cok(i)) * 1048576, 0, 12) + 1) if n == 19 else find_word(co(i, n % 13), cok(i), 1 if n < 6 else 2 if n < 13 else 0)

def slope(i: Nat) -> Real:
    return min(words(i * 20 + 19) // 4096 / 1048576, 0.0015)

def limit(i: Nat, n: Nat) -> Real:
    return 0.5 if n == 0 else slope(i) if n == 1 else 3e-6 if n == 2 else 1e-8 if n < 7 else 1e-19

def scaled(i: Nat, n: Nat) -> Real:
    return co(i, n) * unit(words(i * 20 + 19) % 4096)

assert all(abs((real(words(i * 20 + (n + 13))) * 1152921504606846976 if n < 6 else 0) + words(i * 20 + n) - scaled(i, n) * real(2) ** 120) <= 1 and abs(scaled(i, n)) <= limit(i, n) for i in range(nf * 2) for n in range(13))

# Products.
def mhi(a: Nat, b: Nat, l: Nat) -> Nat:
    return ((a) // 1073741824 * ((b) // 1073741824) + ((a) // 1073741824 * ((b) % 1073741824) + (a) % 1073741824 * ((b) // 1073741824)) // 1073741824) + l // 1152921504606846976

def mlo(a: Nat, al: Nat, b: Nat, bl: Nat) -> Nat:
    return (((a) // 1073741824 * ((b) % 1073741824) + (a) % 1073741824 * ((b) // 1073741824)) % 1073741824 * 1073741824 + (a) % 1073741824 * ((b) % 1073741824)) + ((a) // 1073741824 * ((bl % 1152921504606846976) // 1073741824) + ((a) // 1073741824 * ((bl % 1152921504606846976) % 1073741824) + (a) % 1073741824 * ((bl % 1152921504606846976) // 1073741824)) // 1073741824) + ((al % 1152921504606846976) // 1073741824 * ((b) // 1073741824) + ((al % 1152921504606846976) // 1073741824 * ((b) % 1073741824) + (al % 1152921504606846976) % 1073741824 * ((b) // 1073741824)) // 1073741824)

def mrad(a: Nat, ar: Nat, b: Nat, br: Nat) -> Nat:
    return ((a // 1125899906842624 + 1) * br + (b // 1125899906842624 + br // 1152921504606846976 + 2) * ar) // 1024 + 6

# Shifts to the right, and sums.
def divisor(s: Nat) -> Nat:
    return two(s if s <= 60 else min(s - 60, 60))

def alo(a: Nat, al: Nat, ak: Nat, b: Nat, bl: Nat, bk: Nat, f: Nat) -> Nat:
    return al % 1152921504606846976 + (b % f * (1152921504606846976 // f) + bl % 1152921504606846976 // f if bk - ak <= 60 else b // f if bk - ak <= 120 else 0) if ak <= bk else bl % 1152921504606846976 + (a % f * (1152921504606846976 // f) + al % 1152921504606846976 // f if ak - bk <= 60 else a // f if ak - bk <= 120 else 0)

def ahi(a: Nat, ak: Nat, b: Nat, bk: Nat, l: Nat, f: Nat) -> Nat:
    return (a + (b // f if bk - ak <= 60 else 0) if ak <= bk else b + (a // f if ak - bk <= 60 else 0)) + l // 1152921504606846976

def arad(a: Nat, ar: Nat, b: Nat, br: Nat) -> Nat:
    return ar + br + (a // 1152921504606846976 + b // 1152921504606846976 + 1)

# Products with a small integer.
def ulo(l: Nat, f: Nat) -> Nat:
    return l % 1152921504606846976 // 1073741824 * f % 1073741824 * 1073741824 + l % 1152921504606846976 % 1073741824 * f

def uhi(h: Nat, l: Nat, f: Nat, new: Nat) -> Nat:
    return h * f + (l % 1152921504606846976 // 1073741824 * f // 1073741824 + new // 1152921504606846976)

# One Newton step for 1 / sqrt(x), from the unproved guess y = 2 g, with z = x y^2 / 2.
@table(4096)
def length(n: Nat) -> Nat:
    return sum(1 if two(k) <= n else 0 for k in range(12))

def even_shift(h: Nat, k: Nat) -> Nat:
    n = 9 - length(h // 4503599627370496)
    return n + (n + k) % 2

@table(4098)
def seed(n: Nat) -> Nat:
    return find_floor(1073741824 / sqrt(max(n, 1024) / 1024) * 0.999999901, 0, 31)

def guess(h: Nat) -> Nat:
    n = h // 1125899906842624
    d = h // 1073741824 % 1048576
    y = (seed(n) * (1048576 - d) + seed(n + 1) * d) // 1048576 % 1073741824
    y2 = 4 * y * y
    e = (4 * 1152921504606846976 - ((h) // 1073741824 * ((y2) // 1073741824) + ((h) // 1073741824 * ((y2) % 1073741824) + (h) % 1073741824 * ((y2) // 1073741824)) // 1073741824)) % 1125899906842624
    s = e + 3 * (e // 65536) * (e // 65536) // 4294967296
    return min(y * 1073741824 + (y * (s // 1073741824) + y * (s % 1073741824) // 1073741824) // 8 + 1, 1152921504606846976) // 2

def sqlo(g: Nat) -> Nat:
    return (((2 * g) // 1073741824 * ((g) % 1073741824) + (2 * g) % 1073741824 * ((g) // 1073741824)) % 1073741824 * 1073741824 + (2 * g) % 1073741824 * ((g) % 1073741824))

def nlo(g: Nat, z: Nat, zl: Nat) -> Nat:
    return (((2 * g) // 1073741824 * ((1729382256910270463 - z) % 1073741824) + (2 * g) % 1073741824 * ((1729382256910270463 - z) // 1073741824)) % 1073741824 * 1073741824 + (2 * g) % 1073741824 * ((1729382256910270463 - z) % 1073741824)) + ((2 * g) // 1073741824 * ((1152921504606846975 - zl % 1152921504606846976) // 1073741824) + ((2 * g) // 1073741824 * ((1152921504606846975 - zl % 1152921504606846976) % 1073741824) + (2 * g) % 1073741824 * ((1152921504606846975 - zl % 1152921504606846976) // 1073741824)) // 1073741824)

def nhi(g: Nat, z: Nat, l: Nat) -> Nat:
    return ((2 * g) // 1073741824 * ((1729382256910270463 - z) // 1073741824) + ((2 * g) // 1073741824 * ((1729382256910270463 - z) % 1073741824) + (2 * g) % 1073741824 * ((1729382256910270463 - z) // 1073741824)) // 1073741824) + l // 1152921504606846976

def nrad(z: Nat, zl: Nat, zr: Nat) -> Nat:
    fine = z * 16 + zl % 1152921504606846976 // 72057594037927936
    d = max(fine, 9223372036854775808) - min(fine, 9223372036854775808) + 2
    return zr + d * d // 128 + 4

def nbad(g: Nat, z: Nat, zr: Nat, k: Nat) -> Nat:
    return 0 if 2 * g <= 1152921504606846976 and 576460752303000000 <= z and z <= 576460752304000000 and zr <= 72057594037927936 and k % 2 == 0 and k <= 4000 else 1

# The Taylor tables. "cbad" checks the guess of the cell.
def cell_shift(h: Nat) -> Nat:
    return 19 - length(h // 4503599627370496) if 4503599627370496 <= h else 31 - length(h // 1099511627776)

def cell(h: Nat, k: Nat, n: Nat, f: Nat) -> Nat:
    return (7000 + octave() - k - n) * 1024 + h // (1152921504606846976 // f) - 1024

def ctop(m: Nat, f: Nat) -> Nat:
    return (1025 + m % 1024) * (1152921504606846976 // f)

def cbad(h: Nat, k: Nat, n: Nat, m: Nat, top: Nat, th: Nat, tr: Nat) -> Nat:
    return 0 if m < nf and m < 16777216 and n <= 60 and m // 1024 + k + n == 7000 + octave() and h < top and 1 <= th and th + 2 <= 1152921504606846976 and tr <= 1152921504606846976 else 1

def tail(t: Nat, w6: Nat, w7: Nat, w8: Nat, w9: Nat, w10: Nat, w11: Nat, w12: Nat) -> Nat:
    q11 = w11 + ((t) // 1073741824 * ((w12) // 1073741824) + ((t) // 1073741824 * ((w12) % 1073741824) + (t) % 1073741824 * ((w12) // 1073741824)) // 1073741824)
    q10 = w10 + ((t) // 1073741824 * ((q11) // 1073741824) + ((t) // 1073741824 * ((q11) % 1073741824) + (t) % 1073741824 * ((q11) // 1073741824)) // 1073741824)
    q9 = w9 + ((t) // 1073741824 * ((q10) // 1073741824) + ((t) // 1073741824 * ((q10) % 1073741824) + (t) % 1073741824 * ((q10) // 1073741824)) // 1073741824)
    q8 = w8 + ((t) // 1073741824 * ((q9) // 1073741824) + ((t) // 1073741824 * ((q9) % 1073741824) + (t) % 1073741824 * ((q9) // 1073741824)) // 1073741824)
    q7 = w7 + ((t) // 1073741824 * ((q8) // 1073741824) + ((t) // 1073741824 * ((q8) % 1073741824) + (t) % 1073741824 * ((q8) // 1073741824)) // 1073741824)
    return w6 + ((t) // 1073741824 * ((q7) // 1073741824) + ((t) // 1073741824 * ((q7) % 1073741824) + (t) % 1073741824 * ((q7) // 1073741824)) // 1073741824)

def hlo(a: Nat, al: Nat, b: Nat, bl: Nat, more: Nat) -> Nat:
    return (((a) // 1073741824 * ((b) % 1073741824) + (a) % 1073741824 * ((b) // 1073741824)) % 1073741824 * 1073741824 + (a) % 1073741824 * ((b) % 1073741824)) + ((a) // 1073741824 * ((bl % 1152921504606846976) // 1073741824) + ((a) // 1073741824 * ((bl % 1152921504606846976) % 1073741824) + (a) % 1073741824 * ((bl % 1152921504606846976) // 1073741824)) // 1073741824) + ((al % 1152921504606846976) // 1073741824 * ((b) // 1073741824) + ((al % 1152921504606846976) // 1073741824 * ((b) % 1073741824) + (al % 1152921504606846976) % 1073741824 * ((b) // 1073741824)) // 1073741824) + more

def hhi(a: Nat, b: Nat, l: Nat, more: Nat) -> Nat:
    return ((a) // 1073741824 * ((b) // 1073741824) + ((a) // 1073741824 * ((b) % 1073741824) + (a) % 1073741824 * ((b) // 1073741824)) // 1073741824) + l // 1152921504606846976 + more

def hrad(r: Nat, last: Nat) -> Nat:
    return r * (last // 4096 + 10) // 1048576 + 80 + ulps()

# An upper bound on a sum with signs.
def slo(total: Nat, s: Nat, h: Nat, l: Nat, d: Nat, f: Nat) -> Nat:
    x = (h % f * (1152921504606846976 // f) + l % 1152921504606846976 // f if d <= 60 else h // f if d <= 120 else 0)
    return total % 1152921504606846976 + 8 * 1152921504606846976 + x if s == 0 else total % 1152921504606846976 + 8 * 1152921504606846976 - x

def shi(total: Nat, s: Nat, h: Nat, d: Nat, l: Nat, f: Nat) -> Nat:
    x = (h // f if d <= 60 else 0)
    return (total + l // 1152921504606846976 + x if s == 0 else total + l // 1152921504606846976 - x) - 8

def srad(total: Nat, h: Nat, r: Nat, f: Nat) -> Nat:
    return total + r // f + (h // 1152921504606846976 + 2)

# A function has only one result. So two integers, in units of 2^-135, travel as first + 2^192 second.
big60 = real(2) ** 60
big132 = real(2) ** 132
bias = real(2) ** 123 * (real(2) ** 192 + 1)

def finish(h: Nat, l: Nat, r: Nat, H: Nat, L: Nat, R: Nat, k: Nat, bad: Nat) -> Real:
    return (((H * big60 + (L % 1152921504606846976 + R)) * big132 + h) * big60 + (l % 1152921504606846976 + r) - bias) * two(9015 - k) if bad == 0 and 8970 <= k and k <= 9015 and h < 14 * 1152921504606846976 and r < 1152921504606846976 else 1e150

# ---- 5. The two quadratic forms. solver/kernel.py writes the next function, and its proof. ----
def row_part(e: Nat, f: Nat, first: Nat, count: Nat) -> Real:
    t1 = e % 1048576 * 66
    t2 = qword(t1 + 3)
    t3 = qword(t1 + 4)
    t4 = qword(t1 + 5)
    t5 = t4 % 4096
    t33 = qword(t1 + 15)
    t34 = qword(t1 + 16)
    t35 = qword(t1 + 17)
    t36 = t35 % 4096
    t60 = qword(t1 + 0)
    t61 = qword(t1 + 1)
    t62 = qword(t1 + 2)
    t63 = t62 % 4096
    t73 = f % 1048576 * 66
    t74 = qword(t73 + 0)
    t75 = qword(t73 + 1)
    t76 = qword(t73 + 2)
    … (64 more lines like those above)
    t1032 = t1031 % 4096
    def pair(j: Nat, g: Nat) -> Real:
        t6 = j % 1048576 * 66
        t7 = qword(t6 + 3)
        t8 = qword(t6 + 4)
        t9 = qword(t6 + 5)
        t10 = t9 % 4096
        t11 = min(t5, t10)
        t12 = divisor(max(t5, t10) - t11)
        t13 = alo(t2, t3, t5,… (the rest is unrolled code or a table)
@table(nb())
def rows(i: Nat) -> Real:
    return 2 * row_part(2 * i, 2 * i + 1, 0, i) + row_part(2 * i, 2 * i + 1, i, 1)

def find_integer(x: Real, k: Real, n: Nat) -> Real:
    return k if n == 0 else find_integer(x, k if x < k + real(2) ** (n - 1) else k + real(2) ** (n - 1), n - 1)

@table(nb())
def upper_rows(i: Nat) -> Real:
    return find_integer(rows(i) / real(2) ** 192 + 1 / 2, -real(2) ** 191, 192)

def lower_rows(i: Nat) -> Real:
    return rows(i) - upper_rows(i) * real(2) ** 192

assert all(rows(i) < 1e140 and abs(lower_rows(i)) < real(2) ** 190 for i in range(nb()))
upper_total = show(sum(upper_rows(i) for i in range(nb())) / real(2) ** 135)
lower_total = show(sum(lower_rows(i) for i in range(nb())) / real(2) ** 135)

# <psi, (H - upper) psi> < 0, and the weighted squared residuals are less than <psi, (H - lower) psi>.
assert upper_total < 0 and lower_total < 0
```

The certificate's arrays, by value or by size: nk = 164; ng = 55029; kk: 165; ww: 3 × 164; grid: 55030; eps = [0.0001791520027915431, 5.275137623153082e-05, 5.275137623153082e-05]; ky = 1485478.4318386726; zz = 60.5; e0 = -2309.283343277424; e1 = -839.6516242087729; kappa = 42.349999999999994; nq = 3101; nc = 700; octave = 190; delta0 = 1.0865884457094881e-36; nb = 45582; A: 91164; Ch: 45582; parts: 5 × 45582 × 2; kT = 10.994203263135502; kU = 10.005813164732126; ulps = 11.

The calls to `show` printed:

```text
[-2.138750069270456032017481e-28 +/- 8.46e-54]
[-1.250020965078670101063788e-27 +/- 3.39e-53]
```

## Proof

Comments that start with `-->` or `/->` are Lean's own output: what is new in the first goal and its hypotheses before the next tactic, apart from very long entries. In them, … is a subterm that hasn't changed since that goal or hypothesis was last shown.

```lean
section
open MeasureTheory Real Set Filter Topology
noncomputable section
namespace HB

/-! ## Rapidly decaying functions and the weights they can be integrated against -/
abbrev X := Space × Space

instance haarX : (volume : Measure X).IsAddHaarMeasure := Measure.prod.instIsAddHaarMeasure _ _

def Nice {E : Type} [NormedAddCommGroup E] (f : E → ℝ) : Prop :=
  Continuous f ∧ ∀ n : ℕ, ∃ C, ∀ x, (1 + ‖x‖) ^ n * |f x| ≤ C

section
variable {E Y : Type} [NormedAddCommGroup E] [NormedAddCommGroup Y] {f g : E → ℝ}

lemma Nice.zero : Nice (fun _ : E => (0 : ℝ)) := ⟨continuous_const, fun n => ⟨0, by simp⟩⟩

lemma Nice.add (hf : Nice f) (hg : Nice g) : Nice fun x => f x + g x := by
  refine ⟨hf.1.add hg.1, fun n => ?_⟩
  obtain ⟨C, hC⟩ := hf.2 n
  obtain ⟨D, hD⟩ := hg.2 n
  refine ⟨C + D, fun x => ?_⟩
  calc _ ≤ (1 + ‖x‖) ^ n * (|f x| + |g x|) := by gcongr; exact abs_add_le _ _
    _ ≤ _ := by linarith [hC x, hD x]

lemma Nice.poly_mul (hf : Nice f) (hg : Continuous g) (D : ℝ) (m : ℕ)
    (h : ∀ x, |g x| ≤ D * (1 + ‖x‖) ^ m) : Nice fun x => g x * f x := by
  refine ⟨hg.mul hf.1, fun n => ?_⟩
  --> n : ℕ  ⊢ ∃ C, ∀ (x : E), (1 + ‖x‖) ^ n * |(fun x => g x * f x) x| ≤ C
  obtain ⟨C, hC⟩ := hf.2 (n + m)
  --> C : ℝ;  hC : ∀ (x : E), (1 + ‖x‖) ^ (n + m) * |f x| ≤ C
  have hD : 0 ≤ D := by simpa using (abs_nonneg _).trans (h 0)
  refine ⟨D * C, fun x => ?_⟩
  --> x : E  ⊢ (1 + ‖x‖) ^ n * |(fun x => g x * f x) x| ≤ D * C
  calc _ ≤ (1 + ‖x‖) ^ n * (D * (1 + ‖x‖) ^ m * |f x|) := by rw [abs_mul]; gcongr; /-> ⊢ |g x| ≤ D * (1 + ‖x‖) ^ m -/ exact h x
    _ = D * ((1 + ‖x‖) ^ (n + m) * |f x|) := by ring
    _ ≤ _ := by gcongr; /-> ⊢ (1 + ‖x‖) ^ (n + m) * |f x| ≤ C -/ exact hC x

lemma Nice.const_mul (hf : Nice f) (c : ℝ) : Nice fun x => c * f x :=
  hf.poly_mul continuous_const |c| 0 (by simp)

lemma Nice.mul (hf : Nice f) (hg : Nice g) : Nice fun x => f x * g x := by
  obtain ⟨C, hC⟩ := hf.2 0
  exact hg.poly_mul hf.1 C 0 (by simpa using hC)

lemma Nice.comp (hf : Nice f) {φ : Y → E} (hφ : Continuous φ) (K : ℝ) (hK : 1 ≤ K)
    (h : ∀ y, ‖y‖ ≤ K * ‖φ y‖) : Nice fun y => f (φ y) := by
  refine ⟨hf.1.comp hφ, fun n => ?_⟩
  --> n : ℕ  ⊢ ∃ C, ∀ (x : Y), (1 + ‖x‖) ^ n * |(fun y => f (φ y)) x| ≤ C
  obtain ⟨C, hC⟩ := hf.2 n
  --> C : ℝ;  hC : ∀ (x : E), (1 + ‖x‖) ^ n * |f x| ≤ C
  refine ⟨K ^ n * C, fun y => ?_⟩
  --> y : Y  ⊢ (1 + ‖y‖) ^ n * |(fun y => f (φ y)) y| ≤ K ^ n * C
  calc _ ≤ (K * (1 + ‖φ y‖)) ^ n * |f (φ y)| := by gcongr; /-> ⊢ 1 + ‖y‖ ≤ K * (1 + ‖φ y‖) -/ linarith [h y]
    _ = K ^ n * ((1 + ‖φ y‖) ^ n * |f (φ y)|) := by rw [mul_pow]; /-> ⊢ K ^ n * (1 + ‖φ y‖) ^ n * |f (φ y)| = K ^ n * ((1 + ‖φ y‖) ^ n * |f (φ y)|) -/ ring
    _ ≤ _ := by gcongr; /-> ⊢ (1 + ‖φ y‖) ^ n * |f (φ y)| ≤ C -/ exact hC _

lemma Nice.comp_neg (hf : Nice f) : Nice fun y => f (-y) :=
  hf.comp continuous_neg 1 le_rfl (by simp)

lemma Nice.prod (hf : Nice f) {g : Y → ℝ} (hg : Nice g) : Nice fun x : E × Y => f x.1 * g x.2 := by
  refine ⟨hf.1.fst'.mul hg.1.snd', fun n => ?_⟩
  --> n : ℕ  ⊢ ∃ C, ∀ (x : E × Y), (1 + ‖x‖) ^ n * |(fun x => f x.1 * g x.2) x| ≤ C
  obtain ⟨C, hC⟩ := hf.2 n
  --> C : ℝ;  hC : ∀ (x : E), (1 + ‖x‖) ^ n * |f x| ≤ C
  obtain ⟨D, hD⟩ := hg.2 n
  --> D : ℝ;  hD : ∀ (x : Y), (1 + ‖x‖) ^ n * |g x| ≤ D
  refine ⟨C * D, fun x => ?_⟩
  --> x : E × Y  ⊢ (1 + ‖x‖) ^ n * |(fun x => f x.1 * g x.2) x| ≤ C * D
  have h : ‖x‖ ≤ ‖x.1‖ + ‖x.2‖ := by simp [Prod.norm_def]
  calc _ ≤ ((1 + ‖x.1‖) * (1 + ‖x.2‖)) ^ n * |f x.1 * g x.2| := by
        gcongr; /-> ⊢ 1 + ‖x‖ ≤ (1 + ‖x.1‖) * (1 + ‖x.2‖) -/ nlinarith [mul_nonneg (norm_nonneg x.1) (norm_nonneg x.2)]
    _ = ((1 + ‖x.1‖) ^ n * |f x.1|) * ((1 + ‖x.2‖) ^ n * |g x.2|) := by rw [mul_pow, abs_mul]; /-> ⊢ (1 + ‖x.1‖) ^ n * (1 + ‖x.2‖) ^ n * (|f x.1| * |g x.2|) = … -/ ring
    _ ≤ _ := mul_le_mul (hC _) (hD _) (by positivity) (le_trans (by positivity) (hC 0))

lemma Nice.swap {f : E × Y → ℝ} (hf : Nice f) : Nice fun x : Y × E => f x.swap :=
  hf.comp continuous_swap 1 le_rfl (by intro y; simp [Prod.norm_def, max_comm])

lemma Nice.slice {f : E × Y → ℝ} (hf : Nice f) (y : Y) : Nice fun x => f (x, y) :=
  hf.comp (by fun_prop) 1 le_rfl (by intro y; simp)

lemma integrable_decay [NormedSpace ℝ E] [FiniteDimensional ℝ E] [MeasurableSpace E] [BorelSpace E]
    (μ : Measure E) [μ.IsAddHaarMeasure] {n : ℕ} (hn : Module.finrank ℝ E < n) :
    Integrable (fun x : E => ((1 + ‖x‖) ^ n)⁻¹) μ := by
  have := integrable_one_add_norm (E := E) (μ := μ) (r := n) (by exact_mod_cast hn)
  --> this : Integrable (fun x => (1 + ‖x‖) ^ (-↑n)) μ
  simpa using this

lemma Nice.integrable [NormedSpace ℝ E] [FiniteDimensional ℝ E] [MeasurableSpace E] [BorelSpace E]
    {μ : Measure E} [μ.IsAddHaarMeasure] (hf : Nice f) : Integrable f μ := by
  obtain ⟨C, hC⟩ := hf.2 (Module.finrank ℝ E + 1)
  refine ((integrable_decay μ (Nat.lt_succ_self _)).const_mul C).mono' hf.1.aestronglyMeasurable
    (ae_of_all _ fun x => ?_)
  rw [← div_eq_mul_inv, le_div_iff₀' (by positivity)]
  exact hC x
end

lemma radial (f : ℝ → ℝ) : ∫ x : Space, f ‖x‖ = 4 * π * ∫ r in Ioi (0 : ℝ), r ^ 2 * f r := by
  rw [integral_fun_norm_addHaar]
  simp [Measure.real, EuclideanSpace.volume_ball_fin_three]
  rw [ENNReal.toReal_ofReal (by positivity)]
  ring

lemma radial_integrable {f : ℝ → ℝ} (h : IntegrableOn (fun r => r ^ 2 * f r) (Ioi 0)) :
    Integrable fun x : Space => f ‖x‖ := by
  rw [integrable_fun_norm_addHaar]
  simpa using h

lemma ae_ne_pt (p : Space) : ∀ᵐ x : Space, x ≠ p := by simp [ae_iff]

lemma integrable_sing : Integrable fun x : Space => (‖x‖ ^ 2)⁻¹ * (1 + ‖x‖ ^ 2)⁻¹ := by
  refine radial_integrable (f := fun r => (r ^ 2)⁻¹ * (1 + r ^ 2)⁻¹) ?_
  --> ⊢ IntegrableOn (fun r => r ^ 2 * ((r ^ 2)⁻¹ * (1 + r ^ 2)⁻¹)) (Ioi 0) volume
  refine integrable_inv_one_add_sq.integrableOn.congr_fun (fun r (hr : 0 < r) => ?_) measurableSet_Ioi
  --> r : ℝ;  hr : 0 < r  ⊢ (fun x => (1 + x ^ 2)⁻¹) r = r ^ 2 * ((r ^ 2)⁻¹ * (1 + r ^ 2)⁻¹)
  field_simp

/-- A one-body weight. -/
def Wt (w : Space → ℝ) : Prop := Measurable w ∧ ∃ C, 0 ≤ C ∧ ∀ x, |w x| ≤ C * ((‖x‖ ^ 2)⁻¹ + (1 + ‖x‖) ^ 2)

lemma Wt.decay {w} (hw : Wt w) : Integrable fun x => |w x| * ((1 + ‖x‖) ^ 6)⁻¹ := by
  obtain ⟨hm, C, h0, hC⟩ := hw
  --> hm : Measurable w;  C : ℝ;  h0 : 0 ≤ C;  hC : ∀ (x : Space), |w x| ≤ C * ((‖x‖ ^ 2)⁻¹ + (1 + ‖x‖) ^ 2)
  refine ((integrable_sing.add (integrable_decay volume (n := 4) (by simp))).const_mul C).mono'
    (Measurable.aestronglyMeasurable (by fun_prop)) (ae_of_all _ fun x => ?_)
  --> x : Space
  --> ⊢ ‖|w x| * ((1 + ‖x‖) ^ 6)⁻¹‖ ≤ C * ((fun x => (‖x‖ ^ 2)⁻¹ * (1 + ‖x‖ ^ 2)⁻¹) + fun x => ((1 + ‖x‖) ^ 4)⁻¹) x
  rw [Real.norm_of_nonneg (by positivity)]
  --> ⊢ |w x| * ((1 + ‖x‖) ^ 6)⁻¹ ≤ C * ((fun x => (‖x‖ ^ 2)⁻¹ * (1 + ‖x‖ ^ 2)⁻¹) + fun x => ((1 + ‖x‖) ^ 4)⁻¹) x
  have h := norm_nonneg x
  --> h : 0 ≤ ‖x‖
  have h1 : 1 + ‖x‖ ^ 2 ≤ (1 + ‖x‖) ^ 6 :=
    le_trans (by nlinarith) (pow_le_pow_right₀ (by linarith) (show 2 ≤ 6 by norm_num))
  calc _ ≤ C * ((‖x‖ ^ 2)⁻¹ + (1 + ‖x‖) ^ 2) * ((1 + ‖x‖) ^ 6)⁻¹ := by gcongr; /-> ⊢ |w x| ≤ C * ((‖x‖ ^ 2)⁻¹ + (1 + ‖x‖) ^ 2) -/ exact hC x
    _ = C * ((‖x‖ ^ 2)⁻¹ * ((1 + ‖x‖) ^ 6)⁻¹ + ((1 + ‖x‖) ^ 4)⁻¹) := by
        generalize (‖x‖ ^ 2)⁻¹ = a; /-> a : ℝ  ⊢ C * (a + (1 + ‖x‖) ^ 2) * ((1 + ‖x‖) ^ 6)⁻¹ = C * (a * ((1 + ‖x‖) ^ 6)⁻¹ + ((1 + ‖x‖) ^ 4)⁻¹) -/ field_simp
    _ ≤ _ := by simp only [Pi.add_apply]; /-> ⊢ … ≤ C * ((‖x‖ ^ 2)⁻¹ * (1 + ‖x‖ ^ 2)⁻¹ + ((1 + ‖x‖) ^ 4)⁻¹) -/ gcongr

lemma Wt.integrable {w} (hw : Wt w) {f : Space → ℝ} (hf : Nice f) : Integrable fun x => w x * f x := by
  obtain ⟨C, hC⟩ := hf.2 6
  --> C : ℝ;  hC : ∀ (x : Space), (1 + ‖x‖) ^ 6 * |f x| ≤ C
  refine (hw.decay.mul_const C).mono' (hw.1.mul hf.1.measurable).aestronglyMeasurable (ae_of_all _ fun x => ?_)
  --> x : Space  ⊢ ‖w x * f x‖ ≤ |w x| * ((1 + ‖x‖) ^ 6)⁻¹ * C
  rw [Real.norm_eq_abs, abs_mul, mul_assoc]
  --> ⊢ |w x| * |f x| ≤ |w x| * (((1 + ‖x‖) ^ 6)⁻¹ * C)
  gcongr
  --> ⊢ |f x| ≤ ((1 + ‖x‖) ^ 6)⁻¹ * C
  rw [le_inv_mul_iff₀ (by positivity)]
  --> ⊢ (1 + ‖x‖) ^ 6 * |f x| ≤ C
  exact hC x

lemma Wt.integrable_prod {Y : Type} [NormedAddCommGroup Y] [NormedSpace ℝ Y] [FiniteDimensional ℝ Y]
    [MeasurableSpace Y] [BorelSpace Y] (μ : Measure Y) [μ.IsAddHaarMeasure]
    {w} (hw : Wt w) {f : Space × Y → ℝ} (hf : Nice f) :
    Integrable (fun x => w x.1 * f x) (volume.prod μ) := by
  obtain ⟨C, hC⟩ := hf.2 (6 + (Module.finrank ℝ Y + 1))
  --> C : ℝ;  hC : ∀ (x : Space × Y), (1 + ‖x‖) ^ (6 + (Module.finrank ℝ Y + 1)) * |f x| ≤ C
  refine ((hw.decay.mul_prod (integrable_decay μ (Nat.lt_succ_self _))).mul_const C).mono'
    ((hw.1.comp measurable_fst).mul hf.1.measurable).aestronglyMeasurable (ae_of_all _ fun x => ?_)
  --> x : Space × Y
  --> ⊢ ‖w x.1 * f x‖ ≤ |w x.1| * ((1 + ‖x.1‖) ^ 6)⁻¹ * ((1 + ‖x.2‖) ^ (Module.finrank ℝ Y).succ)⁻¹ * C
  rw [Real.norm_eq_abs, abs_mul, mul_assoc |w x.1|, mul_assoc, ← mul_inv]
  --> ⊢ |w x.1| * |f x| ≤ |w x.1| * (((1 + ‖x.1‖) ^ 6 * (1 + ‖x.2‖) ^ (Module.finrank ℝ Y).succ)⁻¹ * C)
  gcongr
  --> ⊢ |f x| ≤ ((1 + ‖x.1‖) ^ 6 * (1 + ‖x.2‖) ^ (Module.finrank ℝ Y).succ)⁻¹ * C
  rw [le_inv_mul_iff₀ (by positivity)]
  --> ⊢ (1 + ‖x.1‖) ^ 6 * (1 + ‖x.2‖) ^ (Module.finrank ℝ Y).succ * |f x| ≤ C
  refine le_trans ?_ (hC x)
  --> ⊢ … ≤ (1 + ‖x‖) ^ (6 + (Module.finrank ℝ Y + 1)) * |f x|
  rw [pow_add _ 6]
  --> ⊢ … ≤ (1 + ‖x‖) ^ 6 * (1 + ‖x‖) ^ (Module.finrank ℝ Y + 1) * |f x|
  gcongr
  --> ⊢ ‖x.1‖ ≤ ‖x‖
  exacts [norm_fst_le x, norm_snd_le x]

lemma wt_one : Wt fun _ => 1 := ⟨measurable_const, 1, zero_le_one, fun x => by
  --> ⊢ |(fun x => 1) x| ≤ 1 * ((‖x‖ ^ 2)⁻¹ + (1 + ‖x‖) ^ 2)
  have : 0 ≤ (‖x‖ ^ 2)⁻¹ := by positivity
  simp only [abs_one]; /-> ⊢ 1 ≤ 1 * ((‖x‖ ^ 2)⁻¹ + (1 + ‖x‖) ^ 2) -/ nlinarith [norm_nonneg x]⟩

lemma wt_inv2 : Wt fun x => (‖x‖ ^ 2)⁻¹ := ⟨by fun_prop, 1, zero_le_one, fun x => by
  --> ⊢ |(fun x => (‖x‖ ^ 2)⁻¹) x| ≤ 1 * ((‖x‖ ^ 2)⁻¹ + (1 + ‖x‖) ^ 2)
  rw [abs_of_nonneg (by positivity)]; /-> ⊢ (fun x => (‖x‖ ^ 2)⁻¹) x ≤ 1 * ((‖x‖ ^ 2)⁻¹ + (1 + ‖x‖) ^ 2) -/ nlinarith [norm_nonneg x]⟩

lemma wt_norm : Wt fun x => ‖x‖ := ⟨by fun_prop, 1, zero_le_one, fun x => by
  --> ⊢ |(fun x => ‖x‖) x| ≤ 1 * ((‖x‖ ^ 2)⁻¹ + (1 + ‖x‖) ^ 2)
  have : 0 ≤ (‖x‖ ^ 2)⁻¹ := by positivity
  rw [abs_of_nonneg (by positivity)]; /-> ⊢ (fun x => ‖x‖) x ≤ 1 * ((‖x‖ ^ 2)⁻¹ + (1 + ‖x‖) ^ 2) -/ nlinarith [norm_nonneg x]⟩

lemma wt_inv : Wt fun x => ‖x‖⁻¹ := ⟨by fun_prop, 1, zero_le_one, fun x => by
  --> ⊢ |(fun x => ‖x‖⁻¹) x| ≤ 1 * ((‖x‖ ^ 2)⁻¹ + (1 + ‖x‖) ^ 2)
  rw [abs_of_nonneg (by positivity), ← inv_pow]; /-> ⊢ (fun x => ‖x‖⁻¹) x ≤ 1 * (‖x‖⁻¹ ^ 2 + (1 + ‖x‖) ^ 2) -/ nlinarith [norm_nonneg x, sq_nonneg (‖x‖⁻¹ - 1), sq_nonneg ‖x‖⁻¹]⟩

lemma light_gt : 1 < light := by norm_num [light]
lemma light_pos : 0 < light := by norm_num [light]

def Kr (p : ℝ) : ℝ := √(p ^ 2 + light ^ 2)
def Tr (p : ℝ) : ℝ := light * (Kr p - light)

lemma disp_eq (p : Space) : dispersion p = Tr ‖p‖ := by
  unfold dispersion Tr Kr
  --> ⊢ √(light ^ 2 * ‖p‖ ^ 2 + light ^ 4) - light ^ 2 = light * (√(‖p‖ ^ 2 + light ^ 2) - light)
  rw [show light ^ 2 * ‖p‖ ^ 2 + light ^ 4 = light ^ 2 * (‖p‖ ^ 2 + light ^ 2) by ring,
    Real.sqrt_mul (sq_nonneg _), Real.sqrt_sq light_pos.le]
  --> ⊢ light * √(‖p‖ ^ 2 + light ^ 2) - light ^ 2 = light * (√(‖p‖ ^ 2 + light ^ 2) - light)
  ring

lemma Kr_sq (p : ℝ) : Kr p ^ 2 = p ^ 2 + light ^ 2 := Real.sq_sqrt (by positivity)
lemma Kr_ge (p : ℝ) : light ≤ Kr p := Real.le_sqrt_of_sq_le (by nlinarith)
lemma Kr_ge' (p : ℝ) : p ≤ Kr p := Real.le_sqrt_of_sq_le (by nlinarith)
lemma Kr_pos (p : ℝ) : 0 < Kr p := light_pos.trans_le (Kr_ge p)
lemma Tr_nonneg (p : ℝ) : 0 ≤ Tr p := mul_nonneg light_pos.le (sub_nonneg.2 (Kr_ge p))
lemma Tr_le (p : ℝ) : Tr p ≤ p ^ 2 := by
  unfold Tr; /-> ⊢ light * (Kr p - light) ≤ p ^ 2 -/ nlinarith [Kr_sq p, Kr_ge p, light_pos]
lemma Tr_mul (p : ℝ) : Tr p * ((Kr p + light) / light) = p ^ 2 := by
  have := light_pos
  --> this : 0 < light
  unfold Tr; field_simp; /-> ⊢ (Kr p - light) * (Kr p + light) = p ^ 2 -/ nlinarith [Kr_sq p]
lemma Tr_inv (p : ℝ) : (Tr p)⁻¹ = (Kr p + light) / light * (p ^ 2)⁻¹ := by
  have := light_pos
  --> this : 0 < light
  have := Kr_pos p
  --> this : 0 < Kr p
  rw [← Tr_mul p, mul_inv, mul_left_comm, mul_inv_cancel₀ (by positivity), mul_one]
lemma Tr_pos {p : ℝ} (hp : 0 < p) : 0 < Tr p := by
  have := light_pos
  --> this : 0 < light
  have := Kr_pos p
  --> this : 0 < Kr p
  rw [← inv_pos, Tr_inv]; /-> ⊢ 0 < (Kr p + light) / light * (p ^ 2)⁻¹ -/ positivity
@[fun_prop] lemma Kr_cont : Continuous Kr := by unfold Kr; /-> ⊢ Continuous fun p => √(p ^ 2 + light ^ 2) -/ fun_prop
@[fun_prop] lemma Tr_cont : Continuous Tr := by unfold Tr; /-> ⊢ Continuous fun p => light * (Kr p - light) -/ fun_prop

lemma wt_T : Wt fun x => Tr ‖x‖ := ⟨by fun_prop, 1, zero_le_one, fun x => by
  --> ⊢ |(fun x => Tr ‖x‖) x| ≤ 1 * ((‖x‖ ^ 2)⁻¹ + (1 + ‖x‖) ^ 2)
  have : 0 ≤ (‖x‖ ^ 2)⁻¹ := by positivity
  rw [abs_of_nonneg (Tr_nonneg _)]; /-> ⊢ Tr ‖x‖ ≤ 1 * ((‖x‖ ^ 2)⁻¹ + (1 + ‖x‖) ^ 2) -/ nlinarith [norm_nonneg x, Tr_le ‖x‖]⟩

lemma Kr_le (p : ℝ) : (Kr p + light) / light ≤ 2 + p ^ 2 := by
  rw [div_le_iff₀ light_pos]
  --> ⊢ Kr p + light ≤ (2 + p ^ 2) * light
  have := Tr_le p
  --> this : Tr p ≤ p ^ 2
  unfold Tr at this
  --> this : light * (Kr p - light) ≤ p ^ 2
  nlinarith [light_gt, Kr_ge p, sq_nonneg p]

lemma wt_Tinv : Wt fun x => (Tr ‖x‖)⁻¹ := ⟨by fun_prop, 2, zero_le_two, fun x => by
  --> ⊢ |(fun x => (Tr ‖x‖)⁻¹) x| ≤ 2 * ((‖x‖ ^ 2)⁻¹ + (1 + ‖x‖) ^ 2)
  have h : 0 ≤ (‖x‖ ^ 2)⁻¹ := by positivity
  have : ‖x‖ ^ 2 * (‖x‖ ^ 2)⁻¹ ≤ 1 := mul_inv_le_one
  rw [abs_of_nonneg (inv_nonneg.2 (Tr_nonneg _)), Tr_inv]
  --> ⊢ (Kr ‖x‖ + light) / light * (‖x‖ ^ 2)⁻¹ ≤ 2 * ((‖x‖ ^ 2)⁻¹ + (1 + ‖x‖) ^ 2)
  nlinarith [norm_nonneg x, mul_le_mul_of_nonneg_right (Kr_le ‖x‖) h]⟩

/-- A two-body weight. -/
def Wt2 (W : X → ℝ) : Prop := ∀ f : X → ℝ, Nice f → Integrable fun x => W x * f x

lemma Wt.fst {w} (hw : Wt w) : Wt2 fun x => w x.1 := fun _ hf => hw.integrable_prod volume hf

lemma Wt.snd {w} (hw : Wt w) : Wt2 fun x => w x.2 := fun _ hf =>
  (hw.integrable_prod volume hf.swap).swap

def shear (c : ℝ) : X ≃ᵐ X where
  toFun x := (x.1, x.2 + c • x.1)
  invFun x := (x.1, x.2 - c • x.1)
  left_inv x := by simp
  right_inv x := by simp
  measurable_toFun := by simp only [Equiv.coe_fn_mk]; /-> ⊢ Measurable fun x => (x.1, x.2 + c • x.1) -/ fun_prop
  measurable_invFun := by simp only [Equiv.coe_fn_symm_mk]; /-> ⊢ Measurable fun x => (x.1, x.2 - c • x.1) -/ fun_prop

lemma shear_apply (c : ℝ) (x : X) : shear c x = (x.1, x.2 + c • x.1) := rfl

lemma shear_mp (c : ℝ) : MeasurePreserving (shear c) volume volume :=
  (MeasurePreserving.id (volume : Measure Space)).skew_product (g := fun x y : Space => y + c • x)
    (by fun_prop) (ae_of_all _ fun _ => map_add_right_eq_self _ _)

def rel : X ≃ᵐ X := MeasurableEquiv.prodComm.trans ((shear 1).trans MeasurableEquiv.prodComm)
lemma rel_apply (x : X) : rel x = (x.1 + x.2, x.2) := by
  change (x.1 + (1 : ℝ) • x.2, x.2) = _
  --> ⊢ (x.1 + 1 • x.2, x.2) = (x.1 + x.2, x.2)
  simp
lemma rel_mp : MeasurePreserving rel volume volume :=
  (Measure.measurePreserving_swap.comp (shear_mp 1)).comp Measure.measurePreserving_swap

lemma Wt.sub {w} (hw : Wt w) : Wt2 fun x => w (x.1 - x.2) := fun f hf => by
  --> ⊢ Integrable (fun x => (fun x => w (x.1 - x.2)) x * f x) volume
  rw [← rel_mp.integrable_comp_emb rel.measurableEmbedding]
  --> ⊢ Integrable ((fun x => (fun x => w (x.1 - x.2)) x * f x) ∘ ⇑rel) volume
  have := hw.fst _ (hf.comp (φ := fun x : X => (x.1 + x.2, x.2)) (by fun_prop) 2 one_le_two (fun y => by
    --> y : X  ⊢ ‖y‖ ≤ 2 * ‖(y.1 + y.2, y.2)‖
    have h := norm_sub_le (y.1 + y.2) y.2
    --> h : ‖y.1 + y.2 - y.2‖ ≤ ‖y.1 + y.2‖ + ‖y.2‖
    simp only [add_sub_cancel_right] at h
    --> h : ‖y.1‖ ≤ ‖y.1 + y.2‖ + ‖y.2‖
    simp only [Prod.norm_def, max_le_iff]
    --> ⊢ ‖y.1‖ ≤ 2 * max ‖y.1 + y.2‖ ‖y.2‖ ∧ ‖y.2‖ ≤ 2 * max ‖y.1 + y.2‖ ‖y.2‖
    constructor <;> linarith [le_max_left ‖y.1 + y.2‖ ‖y.2‖, le_max_right ‖y.1 + y.2‖ ‖y.2‖, norm_nonneg y.2]))
  --> this : Integrable (fun x => (fun x => w x.1) x * f (x.1 + x.2, x.2)) volume
  simpa [Function.comp_def, rel_apply] using this

lemma ae_fst : ∀ᵐ x : X, x.1 ≠ 0 := Measure.quasiMeasurePreserving_fst.ae (ae_ne_pt 0)
lemma ae_snd : ∀ᵐ x : X, x.2 ≠ 0 := Measure.quasiMeasurePreserving_snd.ae (ae_ne_pt 0)
lemma ae_sub : ∀ᵐ x : X, x.1 - x.2 ≠ 0 := by
  filter_upwards [(shear_mp (-1)).quasiMeasurePreserving.ae ae_snd] with x hx h
  exact hx (by simp [shear_apply, sub_eq_zero.1 h])

lemma integral_swapX (f : X → ℝ) : ∫ x : X, f x.swap = ∫ x, f x := integral_prod_swap f

/-- The weighted scalar product. -/
def Bf (W f g : X → ℝ) : ℝ := ∫ x, W x * (f x * g x)

abbrev W0 : X → ℝ := fun _ => 1
abbrev WT1 : X → ℝ := fun p => Tr ‖p.1‖
abbrev WT2 : X → ℝ := fun p => Tr ‖p.2‖
abbrev WU1 : X → ℝ := fun x => ‖x.1‖⁻¹
abbrev WU2 : X → ℝ := fun x => ‖x.2‖⁻¹
abbrev WU3 : X → ℝ := fun x => ‖x.1 - x.2‖⁻¹

lemma Bf_comm (W f g : X → ℝ) : Bf W f g = Bf W g f := by simp only [Bf, mul_comm]

lemma Bf_nonneg {W : X → ℝ} (h : ∀ x, 0 ≤ W x) (f : X → ℝ) : 0 ≤ Bf W f f :=
  integral_nonneg fun x => mul_nonneg (h x) (mul_self_nonneg _)

lemma Bf_add {W f g k : X → ℝ} (hW : Wt2 W) (hf : Nice f) (hg : Nice g) (hk : Nice k) :
    Bf W (fun x => f x + g x) k = Bf W f k + Bf W g k := by
  unfold Bf
  --> ⊢ ∫ (x : X), W x * ((fun x => f x + g x) x * k x) = (∫ (x : X), W x * (f x * k x)) + ∫ (x : X), W x * (g x * k x)
  rw [← integral_add (hW _ (hf.mul hk)) (hW _ (hg.mul hk))]
  --> ⊢ ∫ (x : X), W x * ((fun x => f x + g x) x * k x) = ∫ (a : X), W a * (f a * k a) + W a * (g a * k a) ∂volume
  congr 1; ext x; /-> x : X  ⊢ W x * ((fun x => f x + g x) x * k x) = W x * (f x * k x) + W x * (g x * k x) -/ ring

lemma Bf_smul (W f k : X → ℝ) (c : ℝ) : Bf W (fun x => c * f x) k = c * Bf W f k := by
  unfold Bf
  --> ⊢ ∫ (x : X), W x * ((fun x => c * f x) x * k x) = c * ∫ (x : X), W x * (f x * k x)
  rw [← integral_const_mul]
  --> ⊢ ∫ (x : X), W x * ((fun x => c * f x) x * k x) = ∫ (a : X), c * (W a * (f a * k a))
  congr 1; ext x; /-> x : X  ⊢ W x * ((fun x => c * f x) x * k x) = c * (W x * (f x * k x)) -/ ring

/-- A finite linear combination. -/
def comb (n : ℕ) (c : ℕ → ℝ) (g : ℕ → X → ℝ) : X → ℝ := fun x => ∑ i ∈ Finset.range n, c i * g i x

lemma nice_comb {n : ℕ} {g : ℕ → X → ℝ} (hg : ∀ i < n, Nice (g i)) (c : ℕ → ℝ) : Nice (comb n c g) := by
  unfold comb
  --> ⊢ Nice fun x => ∑ i ∈ Finset.range n, c i * g i x
  induction n with
  --> hg : ∀ i < 0, Nice (g i)  ⊢ Nice fun x => ∑ i ∈ Finset.range 0, c i * g i x
  | zero => simpa using Nice.zero
  | succ n ih =>
    --> ih : (∀ i < n, Nice (g i)) → Nice fun x => ∑ i ∈ Finset.range n, c i * g i x
    --> hg : ∀ i < n + 1, Nice (g i)  ⊢ Nice fun x => ∑ i ∈ Finset.range (n + 1), c i * g i x
    simp only [Finset.sum_range_succ]
    --> ⊢ Nice fun x => ∑ i ∈ Finset.range n, c i * g i x + c n * g n x
    exact (ih fun i hi => hg i (by omega)).add ((hg n (by omega)).const_mul _)

lemma Bf_comb {W k : X → ℝ} (hW : Wt2 W) {n : ℕ} {g : ℕ → X → ℝ} (hg : ∀ i < n, Nice (g i)) (hk : Nice k)
    (c : ℕ → ℝ) : Bf W (comb n c g) k = ∑ i ∈ Finset.range n, c i * Bf W (g i) k := by
  unfold Bf comb
  --> ⊢ ∫ (x : X), W x * ((∑ i ∈ Finset.range n, c i * g i x) * k x) = ∑ i ∈ Finset.range n, c i * ∫ (x : X), W x * (g i x * k x)
  simp only [← integral_const_mul]
  --> ⊢ … = ∑ x ∈ Finset.range n, ∫ (a : X), c x * (W a * (g x a * k a))
  rw [← integral_finsetSum _ fun i hi => (hW _ ((hg i (Finset.mem_range.1 hi)).mul hk)).const_mul _]
  --> ⊢ … = ∫ (a : X), ∑ i ∈ Finset.range n, c i * (W a * (g i a * k a)) ∂volume
  congr 1; ext x
  --> x : X
  --> ⊢ W x * ((∑ i ∈ Finset.range n, c i * g i x) * k x) = ∑ i ∈ Finset.range n, c i * (W x * (g i x * k x))
  rw [Finset.sum_mul, Finset.mul_sum]
  --> ⊢ ∑ i ∈ Finset.range n, W x * (c i * g i x * k x) = ∑ i ∈ Finset.range n, c i * (W x * (g i x * k x))
  exact Finset.sum_congr rfl fun _ _ => by ring

lemma Bf_comb2 {W : X → ℝ} (hW : Wt2 W) {n : ℕ} {g : ℕ → X → ℝ} (hg : ∀ i < n, Nice (g i)) (c d : ℕ → ℝ) :
    Bf W (comb n c g) (comb n d g) =
      ∑ i ∈ Finset.range n, ∑ j ∈ Finset.range n, c i * d j * Bf W (g i) (g j) := by
  rw [Bf_comb hW hg (nice_comb hg d)]
  --> ⊢ ∑ i ∈ Finset.range n, c i * Bf W (g i) (comb n d g) = …
  refine Finset.sum_congr rfl fun i hi => ?_
  --> i : ℕ;  hi : i ∈ Finset.range n
  --> ⊢ c i * Bf W (g i) (comb n d g) = ∑ j ∈ Finset.range n, c i * d j * Bf W (g i) (g j)
  rw [Bf_comm, Bf_comb hW hg (hg i (Finset.mem_range.1 hi)), Finset.mul_sum]
  --> ⊢ ∑ i_1 ∈ Finset.range n, c i * (d i_1 * Bf W (g i_1) (g i)) = …
  exact Finset.sum_congr rfl fun j _ => by rw [Bf_comm]; /-> j : ℕ;  x✝ : j ∈ Finset.range n  ⊢ c i * (d j * Bf W (g i) (g j)) = c i * d j * Bf W (g i) (g j) -/ ring

/-! ## Bookkeeping for linear combinations of integrals -/
def HasI {α : Type} [MeasurableSpace α] (μ : Measure α) (f : α → ℝ) (v : ℝ) : Prop := Integrable f μ ∧ ∫ x, f x ∂μ = v

section
variable {α : Type} [MeasurableSpace α] {μ : Measure α} {f g : α → ℝ} {a b : ℝ}
lemma hasI (h : Integrable f μ) : HasI μ f (∫ x, f x ∂μ) := ⟨h, rfl⟩
lemma hasI_ne (h : ∫ x, f x ∂μ = a) (h0 : a ≠ 0) : HasI μ f a := ⟨Integrable.of_integral_ne_zero (h ▸ h0), h⟩
lemma HasI.add (h : HasI μ f a) (k : HasI μ g b) : HasI μ (fun x => f x + g x) (a + b) :=
  ⟨h.1.add k.1, by rw [integral_add h.1 k.1, h.2, k.2]⟩
lemma HasI.sub (h : HasI μ f a) (k : HasI μ g b) : HasI μ (fun x => f x - g x) (a - b) :=
  ⟨h.1.sub k.1, by rw [integral_sub h.1 k.1, h.2, k.2]⟩
lemma HasI.mul (h : HasI μ f a) (c : ℝ) : HasI μ (fun x => c * f x) (c * a) :=
  ⟨h.1.const_mul c, by rw [integral_const_mul, h.2]⟩
lemma HasI.sum {f : ℕ → α → ℝ} {a : ℕ → ℝ} {n : ℕ} (h : ∀ i < n, HasI μ (f i) (a i)) :
    HasI μ (fun x => ∑ i ∈ Finset.range n, f i x) (∑ i ∈ Finset.range n, a i) := by
  simp only [← Finset.mem_range] at h
  exact ⟨integrable_finsetSum _ fun i hi => (h i hi).1,
    (integral_finsetSum _ fun i hi => (h i hi).1).trans (Finset.sum_congr rfl fun i hi => (h i hi).2)⟩
lemma HasI.le (h : HasI μ f a) (k : HasI μ g b) (l : ∀ᵐ x ∂μ, f x ≤ g x) : a ≤ b :=
  h.2 ▸ k.2 ▸ integral_mono_ae h.1 k.1 l
lemma HasI.congr (h : HasI μ f a) (k : ∀ x, f x = g x) : HasI μ g a := funext k ▸ h
end

lemma HasI.prod {f g : Space → ℝ} {a b : ℝ} (h : HasI volume f a) (k : HasI volume g b) :
    HasI volume (fun z : X => f z.1 * g z.2) (a * b) := ⟨h.1.mul_prod k.1, h.2 ▸ k.2 ▸ integral_prod_mul f g⟩
lemma HasI.swap {f : X → ℝ} {a : ℝ} (h : HasI volume f a) : HasI volume (fun z : X => f z.swap) a :=
  ⟨h.1.swap, h.2 ▸ integral_swapX f⟩
lemma Wt2.hasI {W f g : X → ℝ} (h : Wt2 W) (hf : Nice f) (hg : Nice g) :
    HasI volume (fun x => W x * (f x * g x)) (Bf W f g) := ⟨h _ (hf.mul hg), rfl⟩

/-! ## The Hartley transform, a real version of the Fourier transform -/
instance negX : (volume : Measure X).IsNegInvariant :=
  ⟨((Measure.measurePreserving_neg (volume : Measure Space)).prod (Measure.measurePreserving_neg volume)).map_eq⟩
def dot (p x : X) : ℝ := inner ℝ p.1 x.1 + inner ℝ p.2 x.2
def cas (t : ℝ) : ℝ := cos t - sin t
def amp (f : X → ℝ) (p : X) : ℂ := ∫ x, Complex.exp (((-dot p x : ℝ) : ℂ) * Complex.I) * f x
def Ht (f : X → ℝ) (p : X) : ℝ := ((2 * π) ^ 3)⁻¹ * ∫ x, cas (dot p x) * f x
def Good (f : X → ℝ) : Prop := Nice f ∧ Nice (Ht f)

lemma dot_comm (p x : X) : dot p x = dot x p := by simp [dot, real_inner_comm]
lemma dot_neg (p x : X) : dot (-p) x = -dot p x := by simp [dot]; /-> ⊢ -inner ℝ p.1 x.1 + -inner ℝ p.2 x.2 = -inner ℝ p.2 x.2 + -inner ℝ p.1 x.1 -/ ring
lemma dot_neg' (p x : X) : dot p (-x) = -dot p x := by simp [dot]; ring
lemma dot_add (p k x : X) : dot (p + k) x = dot p x + dot k x := by simp [dot, inner_add_left]; /-> ⊢ inner ℝ p.1 x.1 + inner ℝ k.1 x.1 + (inner ℝ p.2 x.2 + inner ℝ k.2 x.2) = inner ℝ p.1 x.1 + inner ℝ p.2 x.2 + (inner ℝ k.1 x.1 + inner ℝ k.2 x.2) -/ ring
lemma dot_sub (p k x : X) : dot (p - k) x = dot p x - dot k x := by simp [dot, inner_sub_left]; /-> ⊢ inner ℝ p.1 x.1 - inner ℝ k.1 x.1 + (inner ℝ p.2 x.2 - inner ℝ k.2 x.2) = inner ℝ p.1 x.1 + inner ℝ p.2 x.2 - (inner ℝ k.1 x.1 + inner ℝ k.2 x.2) -/ ring
lemma dot_smul (c : ℝ) (p x : X) : dot (c • p) x = c * dot p x := by simp [dot, inner_smul_left]; /-> ⊢ c * inner ℝ p.1 x.1 + c * inner ℝ p.2 x.2 = c * (inner ℝ p.1 x.1 + inner ℝ p.2 x.2) -/ ring
@[fun_prop] lemma cas_cont : Continuous cas := by unfold cas; /-> ⊢ Continuous fun t => cos t - sin t -/ fun_prop
@[fun_prop] lemma dot_cont {α : Type} [TopologicalSpace α] {f g : α → X} (hf : Continuous f) (hg : Continuous g) :
    Continuous fun a => dot (f a) (g a) := by unfold dot; /-> ⊢ Continuous[inst✝, _] fun a => inner ℝ (f a).1 (g a).1 + inner ℝ (f a).2 (g a).2 -/ fun_prop
lemma dot_cont2 : Continuous fun z : X × X => dot z.1 z.2 := by unfold dot; /-> ⊢ Continuous fun z => inner ℝ z.1.1 z.2.1 + inner ℝ z.1.2 z.2.2 -/ fun_prop
lemma cas_le (t : ℝ) : |cas t| ≤ 2 := (abs_sub _ _).trans (by linarith [abs_cos_le_one t, abs_sin_le_one t])

section
variable {E : Type} [NormedAddCommGroup E] {f θ : E → ℝ}
lemma Nice.cos_mul (hf : Nice f) (h : Continuous θ) : Nice fun x => cos (θ x) * f x :=
  hf.poly_mul (by fun_prop) 1 0 (by simp [abs_cos_le_one])
lemma Nice.cas_mul (hf : Nice f) (h : Continuous θ) : Nice fun x => cas (θ x) * f x :=
  hf.poly_mul (by fun_prop) 2 0 (by simp [cas_le])
end

lemma phase_integrable {g : X → ℂ} (hg : Integrable g) {θ : X → ℝ} (h : Continuous θ) :
    Integrable fun x => Complex.exp ((θ x : ℂ) * Complex.I) * g x :=
  hg.bdd_mul (c := 1) (Continuous.aestronglyMeasurable (by fun_prop)) (ae_of_all _ fun x => by simp)

lemma Ht_amp {f : X → ℝ} (hf : Nice f) (p : X) :
    (2 * π) ^ 3 * Ht f p = (amp f p).re + (amp f p).im ∧
    (2 * π) ^ 3 * Ht f (-p) = (amp f p).re - (amp f p).im := by
  have hi := phase_integrable (g := fun x => (f x : ℂ)) hf.integrable.ofReal (θ := fun x => -dot p x) (by fun_prop)
  --> hi : Integrable (fun x => Complex.exp (↑(-dot p x) * Complex.I) * ↑(f x)) volume
  have h1 : _ = (amp f p).re := integral_re hi
  --> h1 : ∫ (x : X), RCLike.re (Complex.exp (↑(-dot p x) * Complex.I) * ↑(f x)) = (amp f p).re
  have h2 : _ = (amp f p).im := integral_im hi
  --> h2 : ∫ (x : X), RCLike.im (Complex.exp (↑(-dot p x) * Complex.I) * ↑(f x)) = (amp f p).im
  rw [← h1, ← h2, ← integral_add hi.re hi.im, ← integral_sub hi.re hi.im]
  --> ⊢ (2 * π) ^ 3 * Ht f p = ∫ (a : X), RCLike.re (Complex.exp (↑(-dot p a) * Complex.I) * ↑(f a)) + RCLike.im (Complex.exp (↑(-dot p a) * Complex.I) * ↑(f a)) ∧ (2 * π) ^ 3 * Ht f (-p) = ∫ (a : X), RCLike.re (Complex.exp (↑(-dot p a) * Complex.I) * ↑(f a)) - RCLike.im (Complex.exp (↑(-dot p a) * Complex.I) * ↑(f a))
  unfold Ht
  --> ⊢ (2 * π) ^ 3 * (((2 * π) ^ 3)⁻¹ * ∫ (x : X), cas (dot p x) * f x) = … ∧ (2 * π) ^ 3 * (((2 * π) ^ 3)⁻¹ * ∫ (x : X), cas (dot (-p) x) * f x) = …
  constructor <;> rw [mul_inv_cancel_left₀ (by positivity)] <;> congr 1 <;> ext x <;>
    simp only [RCLike.re_to_complex, RCLike.im_to_complex, Complex.re_mul_ofReal, Complex.im_mul_ofReal,
      Complex.exp_ofReal_mul_I_re, Complex.exp_ofReal_mul_I_im, cas, dot_neg, cos_neg, sin_neg] <;> ring

lemma amp_eq {f : X → ℝ} (hf : Nice f) (p : X) : amp f p =
    (((2 * π) ^ 3 * (Ht f p + Ht f (-p)) / 2 : ℝ) : ℂ) + (((2 * π) ^ 3 * (Ht f p - Ht f (-p)) / 2 : ℝ) : ℂ) * Complex.I := by
  obtain ⟨h1, h2⟩ := Ht_amp hf p
  --> h1 : (2 * π) ^ 3 * Ht f p = (amp f p).re + (amp f p).im
  --> h2 : (2 * π) ^ 3 * Ht f (-p) = (amp f p).re - (amp f p).im
  rw [← Complex.re_add_im (amp f p)]
  --> ⊢ ↑(amp f p).re + ↑(amp f p).im * Complex.I = …
  congr 3 <;> linarith

lemma integral_toLp (g : WithLp 2 X → ℂ) : ∫ v, g v = ∫ x : X, g (WithLp.toLp 2 x) :=
  ((WithLp.volume_preserving_toLp Space Space).integral_comp (MeasurableEquiv.toLp 2 X).measurableEmbedding g).symm

open FourierTransform in
lemma fourier_amp (f : X → ℝ) (w : WithLp 2 X) :
    𝓕 (fun v : WithLp 2 X => (f v.ofLp : ℂ)) w = amp f ((2 * π) • w.ofLp) := by
  rw [Real.fourier_eq', integral_toLp, amp]
  --> ⊢ ∫ (x : X), Complex.exp (↑(-2 * π * inner ℝ (WithLp.toLp 2 x) w) * Complex.I) • ↑(f (WithLp.toLp 2 x).ofLp) = ∫ (x : X), Complex.exp (↑(-dot ((2 * π) • w.ofLp) x) * Complex.I) * ↑(f x)
  congr 1; ext x
  --> x : X
  --> ⊢ Complex.exp (↑(-2 * π * inner ℝ (WithLp.toLp 2 x) w) * Complex.I) • ↑(f (WithLp.toLp 2 x).ofLp) = Complex.exp (↑(-dot ((2 * π) • w.ofLp) x) * Complex.I) * ↑(f x)
  rw [smul_eq_mul, dot_smul, dot_comm]
  --> ⊢ … * ↑(f (WithLp.toLp 2 x).ofLp) = Complex.exp (↑(-(2 * π * dot x w.ofLp)) * Complex.I) * ↑(f x)
  congr 4
  --> ⊢ -2 * π * inner ℝ (WithLp.toLp 2 x) w = -(2 * π * dot x w.ofLp)
  simp [dot]

open FourierTransform in
lemma Good.inv {f : X → ℝ} (hf : Good f) (x : X) : Ht (Ht f) x = f x := by
  have hF := hf.2
  --> hF : Nice (Ht f)
  have ha : Integrable (amp f) := by
    rw [funext (amp_eq hf.1)]
    --> ⊢ Integrable (fun x => ↑((2 * π) ^ 3 * (Ht f x + Ht f (-x)) / 2) + ↑((2 * π) ^ 3 * (Ht f x - Ht f (-x)) / 2) * Complex.I) volume
    exact (((hF.integrable.add hF.comp_neg.integrable).const_mul _).div_const 2).ofReal.add
      ((((hF.integrable.sub hF.comp_neg.integrable).const_mul _).div_const 2).ofReal.mul_const _)
  have mp := WithLp.volume_preserving_ofLp Space Space
  --> mp : MeasurePreserving WithLp.ofLp volume volume
  have hc := hf.1.1
  --> hc : Continuous f
  have h := Integrable.fourierInv_fourier_eq (f := fun v : WithLp 2 X => (f v.ofLp : ℂ))
    (mp.integrable_comp_of_integrable (g := fun x => (f x : ℂ)) hf.1.integrable.ofReal)
    (by rw [funext (fourier_amp f)]
        --> ⊢ Integrable (fun x => amp f ((2 * π) • x.ofLp)) volume
        exact mp.integrable_comp_of_integrable (ha.comp_smul (R := 2 * π) (by positivity)))
    (v := WithLp.toLp 2 x) (Continuous.continuousAt (by fun_prop))
  --> h : 𝓕⁻ (𝓕 fun v => ↑(f v.ofLp)) (WithLp.toLp 2 x) = ↑(f (WithLp.toLp 2 x).ofLp)
  rw [Real.fourierInv_eq', integral_toLp] at h
  --> h : ∫ (x_1 : X), Complex.exp (↑(2 * π * inner ℝ (WithLp.toLp 2 x_1) (WithLp.toLp 2 x)) * Complex.I) • 𝓕 (fun v => ↑(f v.ofLp)) (WithLp.toLp 2 x_1) = ↑(f (WithLp.toLp 2 x).ofLp)
  simp only [fourier_amp] at h
  --> h : ∫ (x_1 : X), … • amp f ((2 * π) • x_1) = ↑(f x)
  have h2 := Measure.integral_comp_smul_of_nonneg (volume : Measure X)
    (fun p => Complex.exp ((dot p x : ℂ) * Complex.I) * amp f p) (2 * π) (hR := by positivity)
  --> h2 : ∫ (x_1 : X), Complex.exp (↑(dot ((2 * π) • x_1) x) * Complex.I) * amp f ((2 * π) • x_1) = ((2 * π) ^ Module.finrank ℝ X)⁻¹ • ∫ (x_1 : X), Complex.exp (↑(dot x_1 x) * Complex.I) * amp f x_1
  have h3 : (f x : ℂ) = ((2 * π) ^ 6)⁻¹ • ∫ p, Complex.exp ((dot p x : ℂ) * Complex.I) * amp f p := by
    rw [show Module.finrank ℝ X = 6 by simp] at h2
    --> h2 : … = ((2 * π) ^ 6)⁻¹ • …
    rw [← h, ← h2]
    --> ⊢ ∫ (x_1 : X), Complex.exp (↑(2 * π * inner ℝ (WithLp.toLp 2 x_1) (WithLp.toLp 2 x)) * Complex.I) • amp f ((2 * π) • x_1) = ∫ (x_1 : X), Complex.exp (↑(dot ((2 * π) • x_1) x) * Complex.I) * amp f ((2 * π) • x_1)
    congr 1; ext p
    --> p : X
    --> ⊢ Complex.exp (↑(2 * π * inner ℝ (WithLp.toLp 2 p) (WithLp.toLp 2 x)) * Complex.I) • amp f ((2 * π) • p) = Complex.exp (↑(dot ((2 * π) • p) x) * Complex.I) * amp f ((2 * π) • p)
    rw [dot_smul]; /-> ⊢ … = Complex.exp (↑(2 * π * dot p x) * Complex.I) * amp f ((2 * π) • p) -/ rfl
  have h4 := congrArg Complex.re h3
  --> h4 : (↑(f x)).re = (((2 * π) ^ 6)⁻¹ • ∫ (p : X), Complex.exp (↑(dot p x) * Complex.I) * amp f p).re
  rw [Complex.smul_re, ← RCLike.re_to_complex (x := integral _ _), ← integral_re (phase_integrable ha (by fun_prop))] at h4
  --> h4 : (↑(f x)).re = ((2 * π) ^ 6)⁻¹ • ∫ (x_1 : X), RCLike.re (Complex.exp (↑(dot x_1 x) * Complex.I) * amp f x_1)
  have hn : Nice fun p => cas (dot x p) * Ht f p := hF.cas_mul (by fun_prop)
  have h5 : ∀ p, RCLike.re (Complex.exp ((dot p x : ℂ) * Complex.I) * amp f p) =
      (2 * π) ^ 3 / 2 * (cas (dot x p) * Ht f p + cas (dot x (-p)) * Ht f (-p)) := fun p => by
    --> p : X
    --> ⊢ RCLike.re (Complex.exp (↑(dot p x) * Complex.I) * amp f p) = (2 * π) ^ 3 / 2 * (cas (dot x p) * Ht f p + cas (dot x (-p)) * Ht f (-p))
    obtain ⟨h1, h2⟩ := Ht_amp hf.1 p
    --> h1 : (2 * π) ^ 3 * Ht f p = (amp f p).re + (amp f p).im
    --> h2 : (2 * π) ^ 3 * Ht f (-p) = (amp f p).re - (amp f p).im
    simp only [RCLike.re_to_complex, Complex.mul_re, Complex.exp_ofReal_mul_I_re, Complex.exp_ofReal_mul_I_im,
      cas, dot_neg', cos_neg, sin_neg, dot_comm p x]
    --> ⊢ cos (dot x p) * (amp f p).re - sin (dot x p) * (amp f p).im = (2 * π) ^ 3 / 2 * ((cos (dot x p) - sin (dot x p)) * Ht f p + (cos (dot x p) - -sin (dot x p)) * Ht f (-p))
    linear_combination (-(cos (dot x p) - sin (dot x p)) / 2) * h1 - (cos (dot x p) + sin (dot x p)) / 2 * h2
  simp only [h5, Complex.ofReal_re] at h4
  --> h4 : f x = ((2 * π) ^ 6)⁻¹ • ∫ (x_1 : X), (2 * π) ^ 3 / 2 * (cas (dot x x_1) * Ht f x_1 + cas (dot x (-x_1)) * Ht f (-x_1))
  rw [integral_const_mul, integral_add hn.integrable hn.comp_neg.integrable,
    integral_neg_eq_self (fun p => cas (dot x p) * Ht f p)] at h4
  --> h4 : f x = ((2 * π) ^ 6)⁻¹ • ((2 * π) ^ 3 / 2 * (∫ (a : X), cas (dot x a) * Ht f a ∂volume + ∫ (x_1 : X), cas (dot x x_1) * Ht f x_1 ∂volume))
  rw [h4, Ht, smul_eq_mul]
  --> ⊢ ((2 * π) ^ 3)⁻¹ * ∫ (x_1 : X), cas (dot x x_1) * Ht f x_1 = ((2 * π) ^ 6)⁻¹ * ((2 * π) ^ 3 / 2 * (∫ (a : X), cas (dot x a) * Ht f a ∂volume + ∫ (x_1 : X), cas (dot x x_1) * Ht f x_1 ∂volume))
  field_simp; /-> ⊢ 2 * ∫ (x_1 : X), cas (dot x x_1) * Ht f x_1 = (∫ (x_1 : X), cas (dot x x_1) * Ht f x_1) * (1 + 1) -/ ring

lemma parseval {f g : X → ℝ} (hf : Good f) (hg : Nice g) : ∫ p, Ht f p * Ht g p = ∫ x, f x * g x := by
  have hn := ((hf.2.prod hg).cas_mul dot_cont2).const_mul ((2 * π) ^ 3)⁻¹
  --> hn : Nice fun x => ((2 * π) ^ 3)⁻¹ * (cas (dot x.1 x.2) * (Ht f x.1 * g x.2))
  have : ((volume : Measure X).prod (volume : Measure X)).IsAddHaarMeasure := Measure.prod.instIsAddHaarMeasure _ _
  have hi : Integrable (Function.uncurry fun p x => ((2 * π) ^ 3)⁻¹ * (cas (dot p x) * (Ht f p * g x))) (volume.prod volume) := by
    unfold Function.uncurry; /-> ⊢ Integrable (fun a => (fun p x => …) a.1 a.2) (volume.prod volume) -/ exact hn.integrable
  refine Eq.trans ?_ ((integral_integral_swap hi).trans ?_)
  --> ⊢ ∫ (p : X), Ht f p * Ht g p = ∫ (x : X) (y : X), ((2 * π) ^ 3)⁻¹ * (cas (dot x y) * (Ht f x * g y))
  · congr 1; ext p
    --> p : X  ⊢ Ht f p * Ht g p = ∫ (y : X), ((2 * π) ^ 3)⁻¹ * (cas (dot p y) * (Ht f p * g y))
    rw [Ht.eq_1 g, ← integral_const_mul, ← integral_const_mul]
    --> ⊢ ∫ (a : X), Ht f p * (((2 * π) ^ 3)⁻¹ * (cas (dot p a) * g a)) = …
    congr 1; ext x; /-> x : X  ⊢ Ht f p * (((2 * π) ^ 3)⁻¹ * (cas (dot p x) * g x)) = ((2 * π) ^ 3)⁻¹ * (cas (dot p x) * (Ht f p * g x)) -/ ring
  --> ⊢ ∫ (y : X) (x : X), ((2 * π) ^ 3)⁻¹ * (cas (dot x y) * (Ht f x * g y)) = ∫ (x : X), f x * g x
  · congr 1; ext x
    --> x : X  ⊢ ∫ (x_1 : X), ((2 * π) ^ 3)⁻¹ * (cas (dot x_1 x) * (Ht f x_1 * g x)) = f x * g x
    rw [← hf.inv x, Ht.eq_1 (Ht f), ← integral_const_mul, ← integral_mul_const]
    --> ⊢ … = ∫ (a : X), ((2 * π) ^ 3)⁻¹ * (cas (dot x a) * Ht f a) * g x
    congr 1; ext p; rw [dot_comm]; /-> p : X  ⊢ ((2 * π) ^ 3)⁻¹ * (cas (dot x p) * (Ht f p * g x)) = ((2 * π) ^ 3)⁻¹ * (cas (dot x p) * Ht f p) * g x -/ ring

lemma plancherel {f g : X → ℝ} (hf : Good f) (hg : Nice g) : Bf W0 (Ht f) (Ht g) = Bf W0 f g := by
  simpa [Bf] using parseval hf hg

lemma Ht_add {f g : X → ℝ} (hf : Nice f) (hg : Nice g) : Ht (fun x => f x + g x) = fun p => Ht f p + Ht g p := by
  ext p
  --> p : X  ⊢ Ht (fun x => f x + g x) p = Ht f p + Ht g p
  simp only [Ht, mul_add]
  --> ⊢ ((2 * π) ^ 3)⁻¹ * ∫ (x : X), cas (dot p x) * f x + cas (dot p x) * g x = (((2 * π) ^ 3)⁻¹ * ∫ (x : X), cas (dot p x) * f x) + ((2 * π) ^ 3)⁻¹ * ∫ (x : X), cas (dot p x) * g x
  rw [integral_add (hf.cas_mul (by fun_prop)).integrable (hg.cas_mul (by fun_prop)).integrable, mul_add]

lemma Ht_smul (f : X → ℝ) (c : ℝ) : Ht (fun x => c * f x) = fun p => c * Ht f p := by
  ext p
  --> p : X  ⊢ Ht (fun x => c * f x) p = c * Ht f p
  simp only [Ht, mul_left_comm _ c, integral_const_mul]

lemma Good.add {f g : X → ℝ} (hf : Good f) (hg : Good g) : Good fun x => f x + g x :=
  ⟨hf.1.add hg.1, by rw [Ht_add hf.1 hg.1]; /-> ⊢ Nice fun p => Ht f p + Ht g p -/ exact hf.2.add hg.2⟩

lemma Good.smul {f : X → ℝ} (hf : Good f) (c : ℝ) : Good fun x => c * f x :=
  ⟨hf.1.const_mul c, by rw [Ht_smul]; /-> ⊢ Nice fun p => c * Ht f p -/ exact hf.2.const_mul c⟩

lemma Ht_comb {n : ℕ} {g : ℕ → X → ℝ} (hg : ∀ i < n, Nice (g i)) (c : ℕ → ℝ) :
    Ht (comb n c g) = comb n c fun i => Ht (g i) := by
  induction n with
  --> hg : ∀ i < 0, Nice (g i)  ⊢ Ht (comb 0 c g) = comb 0 c fun i => Ht (g i)
  | zero => ext p; /-> p : X  ⊢ Ht (comb 0 c g) p = comb 0 c (fun i => Ht (g i)) p -/ simp [comb, Ht]
  | succ n ih =>
    --> ih : (∀ i < n, Nice (g i)) → Ht (comb n c g) = comb n c fun i => Ht (g i)
    --> hg : ∀ i < n + 1, Nice (g i)  ⊢ Ht (comb (n + 1) c g) = comb (n + 1) c fun i => Ht (g i)
    have h : ∀ i < n, Nice (g i) := fun i hi => hg i (by omega)
    have e : ∀ g, comb (n + 1) c g = fun x => comb n c g x + c n * g n x := fun g => by
      --> ih : (∀ i < n, Nice (g✝ i)) → Ht (comb n c g✝) = comb n c fun i => Ht (g✝ i)
      --> hg : ∀ i < n + 1, Nice (g✝ i);  h : ∀ i < n, Nice (g✝ i)
      --> ⊢ comb (n + 1) c g = fun x => comb n c g x + c n * g n x
      ext x; /-> x : X  ⊢ comb (n + 1) c g x = comb n c g x + c n * g n x -/ simp only [comb, Finset.sum_range_succ]
    rw [e, e, Ht_add (nice_comb h c) ((hg n (by omega)).const_mul _), ih h, Ht_smul]

lemma good_comb {n : ℕ} {g : ℕ → X → ℝ} (hg : ∀ i < n, Good (g i)) (c : ℕ → ℝ) : Good (comb n c g) :=
  ⟨nice_comb (fun i h => (hg i h).1) c, by
    --> ⊢ Nice (Ht (comb n c g))
    rw [Ht_comb fun i h => (hg i h).1]; /-> ⊢ Nice (comb n c fun i => Ht (g i)) -/ exact nice_comb (fun i h => (hg i h).2) c⟩

lemma Ht_swap (f : X → ℝ) : Ht (fun x => f x.swap) = fun p => Ht f p.swap := by
  ext p
  --> p : X  ⊢ Ht (fun x => f (Prod.swap x)) p = Ht f (Prod.swap p)
  unfold Ht
  --> ⊢ ((2 * π) ^ 3)⁻¹ * ∫ (x : X), cas (dot p x) * (fun x => f (Prod.swap x)) x = ((2 * π) ^ 3)⁻¹ * ∫ (x : X), cas (dot (Prod.swap p) x) * f x
  rw [← integral_swapX]
  --> ⊢ ((2 * π) ^ 3)⁻¹ * ∫ (x : X), cas (dot p (Prod.swap x)) * (fun x => f (Prod.swap x)) (Prod.swap x) = …
  simp [dot, add_comm]

lemma Good.swap {f : X → ℝ} (hf : Good f) : Good fun x => f x.swap :=
  ⟨hf.1.swap, by rw [Ht_swap]; /-> ⊢ Nice fun p => Ht f (Prod.swap p) -/ exact hf.2.swap⟩

lemma Ht_cos {f : X → ℝ} (hf : Nice f) (k p : X) :
    Ht (fun x => cos (dot k x) * f x) p = (Ht f (p + k) + Ht f (p - k)) / 2 := by
  unfold Ht
  --> ⊢ ((2 * π) ^ 3)⁻¹ * ∫ (x : X), cas (dot p x) * (fun x => cos (dot k x) * f x) x = ((((2 * π) ^ 3)⁻¹ * ∫ (x : X), cas (dot (p + k) x) * f x) + ((2 * π) ^ 3)⁻¹ * ∫ (x : X), cas (dot (p - k) x) * f x) / 2
  rw [← mul_add, ← integral_add (hf.cas_mul (by fun_prop)).integrable (hf.cas_mul (by fun_prop)).integrable,
    mul_div_assoc, ← integral_div]
  --> ⊢ … = ((2 * π) ^ 3)⁻¹ * ∫ (a : X), (cas (dot (p + k) a) * f a + cas (dot (p - k) a) * f a) / 2 ∂volume
  congr 2; ext x
  --> x : X
  --> ⊢ cas (dot p x) * (fun x => cos (dot k x) * f x) x = (cas (dot (p + k) x) * f x + cas (dot (p - k) x) * f x) / 2
  simp only [cas, dot_add, dot_sub, cos_add, cos_sub, sin_add, sin_sub]; /-> ⊢ (cos (dot p x) - sin (dot p x)) * (cos (dot k x) * f x) = ((cos (dot p x) * cos (dot k x) - sin (dot p x) * sin (dot k x) - (sin (dot p x) * cos (dot k x) + cos (dot p x) * sin (dot k x))) * f x + (cos (dot p x) * cos (dot k x) + sin (dot p x) * sin (dot k x) - (sin (dot p x) * cos (dot k x) - cos (dot p x) * sin (dot k x))) * f x) / 2 -/ ring

lemma Nice.bdd_mul {E Y : Type} [NormedAddCommGroup E] [NormedAddCommGroup Y] {f : E → ℝ} {g : Y → ℝ}
    (hg : Nice g) (hf : Nice f) {φ : E → Y} (hφ : Continuous φ) : Nice fun x => g (φ x) * f x := by
  obtain ⟨C, hC⟩ := hg.2 0
  --> C : ℝ;  hC : ∀ (x : Y), (1 + ‖x‖) ^ 0 * |g x| ≤ C
  exact hf.poly_mul (hg.1.comp hφ) C 0 (fun x => by simpa using hC (φ x))

lemma autocorr {f : X → ℝ} (hf : Good f) (k : X) :
    ∫ p, Ht f (p + k) * Ht f p = ∫ x, cos (dot k x) * (f x * f x) := by
  have h := parseval hf (hf.1.cos_mul (θ := dot k) (by fun_prop))
  --> h : ∫ (p : X), Ht f p * Ht (fun x => cos (dot k x) * f x) p = ∫ (x : X), f x * (cos (dot k x) * f x)
  have e : ∀ p, Ht f p * ((Ht f (p + k) + Ht f (p - k)) / 2) = (Ht f (p + k) * Ht f p + Ht f (p - k) * Ht f p) / 2 :=
    fun p => by ring
  simp only [Ht_cos hf.1, e, mul_left_comm (f _)] at h
  --> h : ∫ (p : X), (Ht f (p + k) * Ht f p + Ht f (p - k) * Ht f p) / 2 = ∫ (x : X), cos (dot k x) * (f x * f x)
  rw [← h, integral_div, integral_add (hf.2.bdd_mul hf.2 (by fun_prop)).integrable (hf.2.bdd_mul hf.2 (by fun_prop)).integrable,
    ← integral_add_right_eq_self (fun p => Ht f (p - k) * Ht f p) k]
  --> ⊢ ∫ (p : X), Ht f (p + k) * Ht f p = (∫ (a : X), Ht f (a + k) * Ht f a ∂volume + ∫ (x : X), Ht f (x + k - k) * Ht f (x + k) ∂volume) / 2
  simp [mul_comm]

lemma schwartz_decay {E : Type} [NormedAddCommGroup E] [NormedSpace ℝ E] (g : SchwartzMap E ℂ) :
    Nice (fun x => (g x).re) ∧ Nice (fun x => (g x).im) := by
  have h : ∀ n : ℕ, ∃ C, ∀ x, (1 + ‖x‖) ^ n * ‖g x‖ ≤ C := fun n => ⟨_, fun x => by
    --> n : ℕ;  x : E  ⊢ (1 + ‖x‖) ^ n * ‖g x‖ ≤ ?m.47 n
    have := SchwartzMap.one_add_le_sup_seminorm_apply (𝕜 := ℝ) (m := (n, 0)) (k := n) (n := 0) le_rfl le_rfl g x
    --> this : (1 + ‖x‖) ^ n * ‖iteratedFDeriv ℝ 0 (⇑g) x‖ ≤ 2 ^ (n, 0).1 * ((Finset.Iic (n, 0)).sup fun m => SchwartzMap.seminorm ℝ m.1 m.2) g
    rw [norm_iteratedFDeriv_zero] at this
    --> this : (1 + ‖x‖) ^ n * ‖g x‖ ≤ 2 ^ (n, 0).1 * ((Finset.Iic (n, 0)).sup fun m => SchwartzMap.seminorm ℝ m.1 m.2) g
    exact this⟩
  constructor <;> refine ⟨by fun_prop, fun n => (h n).imp fun C hC x => le_trans ?_ (hC x)⟩ <;> gcongr
  --> n : ℕ;  C : ℝ;  hC : ∀ (x : E), (1 + ‖x‖) ^ n * ‖g x‖ ≤ C;  x : E  ⊢ |(fun x => (g x).re) x| ≤ ‖g x‖
  exacts [Complex.abs_re_le_norm _, Complex.abs_im_le_norm _]

open FourierTransform in
lemma good_smooth {f : X → ℝ} (h1 : ContDiff ℝ (⊤ : ℕ∞) f) (h2 : HasCompactSupport f) : Good f := by
  let e := WithLp.prodContinuousLinearEquiv 2 ℝ Space Space
  have c1 : HasCompactSupport fun v : WithLp 2 X => (f v.ofLp : ℂ) :=
    (h2.comp_homeomorph e.toHomeomorph).comp_left (g := Complex.ofReal) rfl
  let g := c1.toSchwartzMap (Complex.ofRealCLM.contDiff.comp (h1.comp e.contDiff))
  have hn : ∀ y : X, ‖y‖ ≤ ‖WithLp.toLp 2 y‖ := fun y =>
    max_le (WithLp.norm_fst_le _ (WithLp.toLp 2 y)) (WithLp.norm_snd_le _ (WithLp.toLp 2 y))
  have hf : Nice f := (schwartz_decay g).1.comp (φ := WithLp.toLp 2) (by fun_prop) 1 le_rfl (by simpa only [one_mul])
  refine ⟨hf, ?_⟩
  --> ⊢ Nice (Ht f)
  obtain ⟨a, b⟩ := schwartz_decay (𝓕 g)
  --> a : Nice fun x => ((𝓕 g) x).re;  b : Nice fun x => ((𝓕 g) x).im
  have := ((a.add b).comp (φ := fun p : X => (2 * π)⁻¹ • WithLp.toLp 2 p) (by fun_prop) (2 * π) (by linarith [pi_gt_three])
    (fun y => by
      --> y : X  ⊢ ‖y‖ ≤ 2 * π * ‖(2 * π)⁻¹ • WithLp.toLp 2 y‖
      rw [norm_smul, Real.norm_of_nonneg (by positivity), mul_inv_cancel_left₀ (by positivity)]
      --> ⊢ ‖y‖ ≤ ‖WithLp.toLp 2 y‖
      exact hn y)).const_mul ((2 * π) ^ 3)⁻¹
  --> this : Nice fun x => ((2 * π) ^ 3)⁻¹ * (((𝓕 g) ((2 * π)⁻¹ • WithLp.toLp 2 x)).re + ((𝓕 g) ((2 * π)⁻¹ • WithLp.toLp 2 x)).im)
  convert this using 2 with p
  --> p : X
  --> ⊢ Ht f p = ((2 * π) ^ 3)⁻¹ * (((𝓕 g) ((2 * π)⁻¹ • WithLp.toLp 2 p)).re + ((𝓕 g) ((2 * π)⁻¹ • WithLp.toLp 2 p)).im)
  have e : (𝓕 g) ((2 * π)⁻¹ • WithLp.toLp 2 p) = amp f p := by
    refine (fourier_amp f _).trans ?_
    --> ⊢ amp f ((2 * π) • ((2 * π)⁻¹ • WithLp.toLp 2 p).ofLp) = amp f p
    rw [WithLp.ofLp_smul, smul_inv_smul₀ (by positivity)]
  rw [e, ← (Ht_amp hf p).1, inv_mul_cancel_left₀ (by positivity)]

/-- The energy, with the repulsion scaled by `l`. -/
def En (l : ℝ) (f : X → ℝ) : ℝ :=
  Bf WT1 (Ht f) (Ht f) + Bf WT2 (Ht f) (Ht f) - charge * (Bf WU1 f f + Bf WU2 f f) + l * Bf WU3 f f

lemma integral_two {E : Type} [NormedAddCommGroup E] [NormedSpace ℝ E] (g : X → E) :
    ∫ x : Fin 2 → Space, g (x 0, x 1) = ∫ x, g x :=
  (volume_preserving_finTwoArrow Space).integral_comp' g

lemma problem_eq {f : X → ℝ} (hf : Good f) :
    (∫ x : Fin 2 → Space, f (x 0, x 1) ^ 2) = Bf W0 f f ∧
    kinetic (fun x : Fin 2 → Space => f (x 0, x 1)) + ∫ x : Fin 2 → Space, potential x * f (x 0, x 1) ^ 2 = En 1 f := by
  have n1 := hf.1.mul hf.1
  --> n1 : Nice fun x => f x * f x
  have n2 := hf.2.mul hf.2
  --> n2 : Nice fun x => Ht f x * Ht f x
  have hp : ∫ x : Fin 2 → Space, potential x * f (x 0, x 1) ^ 2 = Bf WU3 f f - charge * (Bf WU1 f f + Bf WU2 f f) := by
    unfold Bf
    --> ⊢ … = (∫ (x : X), WU3 x * (f x * f x)) - charge * ((∫ (x : X), WU1 x * (f x * f x)) + ∫ (x : X), WU2 x * (f x * f x))
    rw [← integral_add (wt_inv.fst _ n1) (wt_inv.snd _ n1), ← integral_const_mul,
      ← integral_sub (wt_inv.sub _ n1) (by exact ((wt_inv.fst _ n1).add (wt_inv.snd _ n1)).const_mul _), ← integral_two]
    --> ⊢ … = ∫ (x : Fin 2 → Space), (fun x => ‖x.1 - x.2‖⁻¹) (x 0, x 1) * (f (x 0, x 1) * f (x 0, x 1)) - charge * ((fun x => ‖x.1‖⁻¹) (x 0, x 1) * (f (x 0, x 1) * f (x 0, x 1)) + (fun x => ‖x.2‖⁻¹) (x 0, x 1) * (f (x 0, x 1) * f (x 0, x 1)))
    congr 1; ext x
    --> x : Fin 2 → Space  ⊢ potential x * f (x 0, x 1) ^ 2 = …
    have a : Finset.Iio (0 : Fin 2) = ∅ := by decide
    have b : Finset.Iio (1 : Fin 2) = {0} := by decide
    simp only [potential, Fin.sum_univ_two, a, b, Finset.sum_empty, Finset.sum_singleton, norm_sub_rev (x 1)]
    --> ⊢ (0 - charge / ‖x 0‖ + (1 / ‖x 0 - x 1‖ - charge / ‖x 1‖)) * f (x 0, x 1) ^ 2 = ‖x 0 - x 1‖⁻¹ * (f (x 0, x 1) * f (x 0, x 1)) - charge * (‖x 0‖⁻¹ * (f (x 0, x 1) * f (x 0, x 1)) + ‖x 1‖⁻¹ * (f (x 0, x 1) * f (x 0, x 1)))
    ring
  have ha : ∀ p : Fin 2 → Space, amplitude (fun x => f (x 0, x 1)) p = amp f (p 0, p 1) := fun p => by
    --> p : Fin 2 → Space  ⊢ amplitude (fun x => f (x 0, x 1)) p = amp f (p 0, p 1)
    rw [amp, ← integral_two, amplitude]
    --> ⊢ ∫ (x : Fin 2 → Space), Complex.exp (-Complex.I * ↑(∑ i, ∑ k, (p i).ofLp k * (x i).ofLp k)) * ↑(f (x 0, x 1)) = ∫ (x : Fin 2 → Space), Complex.exp (↑(-dot (p 0, p 1) (x 0, x 1)) * Complex.I) * ↑(f (x 0, x 1))
    congr 1; ext x
    --> x : Fin 2 → Space
    --> ⊢ Complex.exp (-Complex.I * ↑(∑ i, ∑ k, (p i).ofLp k * (x i).ofLp k)) * ↑(f (x 0, x 1)) = Complex.exp (↑(-dot (p 0, p 1) (x 0, x 1)) * Complex.I) * ↑(f (x 0, x 1))
    congr 2
    --> ⊢ -Complex.I * ↑(∑ i, ∑ k, (p i).ofLp k * (x i).ofLp k) = ↑(-dot (p 0, p 1) (x 0, x 1)) * Complex.I
    simp only [dot, Fin.sum_univ_two, PiLp.inner_apply, Fin.sum_univ_three, RCLike.inner_apply, conj_trivial]
    --> ⊢ -Complex.I * ↑((p 0).ofLp 0 * (x 0).ofLp 0 + (p 0).ofLp 1 * (x 0).ofLp 1 + (p 0).ofLp 2 * (x 0).ofLp 2 + ((p 1).ofLp 0 * (x 1).ofLp 0 + (p 1).ofLp 1 * (x 1).ofLp 1 + (p 1).ofLp 2 * (x 1).ofLp 2)) = ↑(-((x 0).ofLp 0 * (p 0).ofLp 0 + (x 0).ofLp 1 * (p 0).ofLp 1 + (x 0).ofLp 2 * (p 0).ofLp 2 + ((x 1).ofLp 0 * (p 1).ofLp 0 + (x 1).ofLp 1 * (p 1).ofLp 1 + (x 1).ofLp 2 * (p 1).ofLp 2))) * Complex.I
    push_cast; ring
  let g : X → ℝ := fun p => Tr ‖p.1‖ * (Ht f p * Ht f p) + Tr ‖p.2‖ * (Ht f p * Ht f p)
  have hg : Integrable g := (wt_T.fst _ n2).add (wt_T.snd _ n2)
  have hk : kinetic (fun x : Fin 2 → Space => f (x 0, x 1)) = ∫ p, (g p + g (-p)) / 2 := by
    rw [← integral_two, kinetic, ← integral_div]
    --> ⊢ ∫ (a : Fin 2 → Space), (∑ i, dispersion (a i)) * ‖amplitude (fun x => f (x 0, x 1)) a‖ ^ 2 / (2 * π) ^ (3 * 2) = ∫ (x : Fin 2 → Space), (g (x 0, x 1) + g (-(x 0, x 1))) / 2
    congr 1; ext p
    --> p : Fin 2 → Space
    --> ⊢ (∑ i, dispersion (p i)) * ‖amplitude (fun x => f (x 0, x 1)) p‖ ^ 2 / (2 * π) ^ (3 * 2) = (g (p 0, p 1) + g (-(p 0, p 1))) / 2
    rw [ha, amp_eq hf.1, Complex.sq_norm, Complex.normSq_add_mul_I]
    --> ⊢ (∑ i, dispersion (p i)) * (((2 * π) ^ 3 * (Ht f (p 0, p 1) + Ht f (-(p 0, p 1))) / 2) ^ 2 + ((2 * π) ^ 3 * (Ht f (p 0, p 1) - Ht f (-(p 0, p 1))) / 2) ^ 2) / (2 * π) ^ (3 * 2) = …
    simp only [g, Fin.sum_univ_two, disp_eq, Prod.fst_neg, Prod.snd_neg, norm_neg]
    --> ⊢ (Tr ‖p 0‖ + Tr ‖p 1‖) * … / (2 * π) ^ (3 * 2) = (Tr ‖p 0‖ * (Ht f (p 0, p 1) * Ht f (p 0, p 1)) + Tr ‖p 1‖ * (Ht f (p 0, p 1) * Ht f (p 0, p 1)) + (Tr ‖p 0‖ * (Ht f (-(p 0, p 1)) * Ht f (-(p 0, p 1))) + Tr ‖p 1‖ * (Ht f (-(p 0, p 1)) * Ht f (-(p 0, p 1))))) / 2
    field_simp; /-> ⊢ (Tr ‖p 0‖ + Tr ‖p 1‖) * 2 ^ 5 * π ^ 6 * (… ^ 2 + … ^ 2) = (Tr ‖p 0‖ + Tr ‖p 1‖) * (2 * π) ^ (3 * 2) * (Ht f (p 0, p 1) ^ 2 + Ht f (-(p 0, p 1)) ^ 2) -/ ring
  rw [integral_div, integral_add hg hg.comp_neg, integral_neg_eq_self, integral_add (wt_T.fst _ n2) (wt_T.snd _ n2)] at hk
  --> hk : (kinetic fun x => f (x 0, x 1)) = (∫ (a : X), (fun x => Tr ‖x.1‖) a * (Ht f a * Ht f a) ∂volume + ∫ (a : X), (fun x => Tr ‖x.2‖) a * (Ht f a * Ht f a) ∂volume + (∫ (a : X), (fun x => Tr ‖x.1‖) a * (Ht f a * Ht f a) ∂volume + ∫ (a : X), (fun x => Tr ‖x.2‖) a * (Ht f a * Ht f a) ∂volume)) / 2
  constructor
  --> ⊢ ∫ (x : Fin 2 → Space), f (x 0, x 1) ^ 2 = Bf W0 f f
  · rw [Bf, ← integral_two]; /-> ⊢ ∫ (x : Fin 2 → Space), f (x 0, x 1) ^ 2 = ∫ (x : Fin 2 → Space), W0 (x 0, x 1) * (f (x 0, x 1) * f (x 0, x 1)) -/ simp [sq]
  --> ⊢ (kinetic fun x => f (x 0, x 1)) + ∫ (x : Fin 2 → Space), potential x * f (x 0, x 1) ^ 2 = En 1 f
  · rw [hk, hp]; unfold En Bf; ring

/-! ## Correlated Gaussians -/
def vol (s : ℝ) : ℝ := √(π / s) ^ 3

lemma vol_pos {s : ℝ} (h : 0 < s) : 0 < vol s := by unfold vol; positivity

lemma nice_of_exp {E : Type} [NormedAddCommGroup E] {q : E → ℝ} (hq : Continuous q) {s : ℝ} (hs : 0 < s)
    (h : ∀ x, s * ‖x‖ ^ 2 ≤ q x) : Nice fun x => rexp (-q x) := by
  refine ⟨by fun_prop, fun n => ⟨rexp (n ^ 2 / s), fun x => ?_⟩⟩
  --> n : ℕ;  x : E  ⊢ (1 + ‖x‖) ^ n * |(fun x => rexp (-q x)) x| ≤ rexp (↑n ^ 2 / s)
  calc _ ≤ rexp ‖x‖ ^ n * rexp (-q x) := by rw [abs_exp]; gcongr; /-> ⊢ 1 + ‖x‖ ≤ rexp ‖x‖ -/ linarith [add_one_le_exp ‖x‖]
    _ ≤ _ := by
      rw [← exp_nat_mul, ← exp_add, exp_le_exp, le_div_iff₀ hs]
      --> ⊢ (↑n * ‖x‖ + -q x) * s ≤ ↑n ^ 2
      nlinarith [mul_le_mul_of_nonneg_left (h x) hs.le, sq_nonneg (s * ‖x‖ - n / 2), sq_nonneg (n : ℝ)]

lemma gauss_phase {s : ℝ} (hs : 0 < s) (k : Space) (θ : ℝ) :
    ∫ x : Space, cos (θ + inner ℝ k x) * rexp (-(s * ‖x‖ ^ 2)) = cos θ * (vol s * rexp (-(‖k‖ ^ 2 / (4 * s)))) := by
  have hb : 0 < (s : ℂ).re := hs
  have h := GaussianFourier.integral_cexp_neg_mul_sq_norm_add hb Complex.I k
  --> h : ∫ (v : Space), Complex.exp (-↑s * ↑‖v‖ ^ 2 + Complex.I * ↑(inner ℝ k v)) = (↑π / ↑s) ^ (↑(Module.finrank ℝ Space) / 2) * Complex.exp (Complex.I ^ 2 * ↑‖k‖ ^ 2 / (4 * ↑s))
  have hi := (GaussianFourier.integrable_cexp_neg_mul_sq_norm_add hb Complex.I k).const_mul (Complex.exp (θ * Complex.I))
  --> hi : Integrable (fun x => Complex.exp (↑θ * Complex.I) * Complex.exp (-↑s * ↑‖x‖ ^ 2 + Complex.I * ↑(inner ℝ k x))) volume
  have e : ((π : ℂ) / s) ^ ((Module.finrank ℝ Space : ℂ) / 2) * Complex.exp (Complex.I ^ 2 * (‖k‖ : ℂ) ^ 2 / (4 * s)) =
      ((vol s * rexp (-(‖k‖ ^ 2 / (4 * s))) : ℝ) : ℂ) := by
    rw [vol, sqrt_eq_rpow, ← rpow_natCast, ← rpow_mul (by positivity), Complex.ofReal_mul, Complex.ofReal_cpow (by positivity)]
    --> ⊢ … = ↑(π / s) ^ ↑(1 / 2 * ↑3) * ↑(rexp (-(‖k‖ ^ 2 / (4 * s))))
    push_cast
    --> ⊢ … = (↑π / ↑s) ^ (1 / 2 * 3) * Complex.exp (-(↑‖k‖ ^ 2 / (4 * ↑s)))
    congr 2
    --> ⊢ ↑(Module.finrank ℝ Space) / 2 = 1 / 2 * 3
    · simp; /-> ⊢ 3 / 2 = 2⁻¹ * 3 -/ ring
    --> ⊢ Complex.I ^ 2 * ↑‖k‖ ^ 2 / (4 * ↑s) = -(↑‖k‖ ^ 2 / (4 * ↑s))
    · simp [neg_div]
  have h2 := integral_re hi
  --> h2 : ∫ (x : Space), RCLike.re (Complex.exp (↑θ * Complex.I) * Complex.exp (-↑s * ↑‖x‖ ^ 2 + Complex.I * ↑(inner ℝ k x))) = RCLike.re (∫ (x : Space), Complex.exp (↑θ * Complex.I) * Complex.exp (-↑s * ↑‖x‖ ^ 2 + Complex.I * ↑(inner ℝ k x)))
  rw [integral_const_mul, h, e] at h2
  --> h2 : … = RCLike.re (Complex.exp (↑θ * Complex.I) * ↑(vol s * rexp (-(‖k‖ ^ 2 / (4 * s)))))
  simp only [RCLike.re_to_complex, Complex.re_mul_ofReal, Complex.exp_ofReal_mul_I_re] at h2
  --> h2 : ∫ (x : Space), ….re = cos θ * …
  rw [← h2]
  --> ⊢ … = ∫ (x : Space), (Complex.exp (↑θ * Complex.I) * Complex.exp (-↑s * ↑‖x‖ ^ 2 + Complex.I * ↑(inner ℝ k x))).re
  congr 1; ext x
  --> x : Space
  --> ⊢ cos (θ + inner ℝ k x) * rexp (-(s * ‖x‖ ^ 2)) = (Complex.exp (↑θ * Complex.I) * Complex.exp (-↑s * ↑‖x‖ ^ 2 + Complex.I * ↑(inner ℝ k x))).re
  rw [← Complex.exp_add, Complex.exp_re, mul_comm]
  --> ⊢ rexp (-(s * ‖x‖ ^ 2)) * cos (θ + inner ℝ k x) = rexp (↑θ * Complex.I + …).re * cos (↑θ * Complex.I + (-↑s * ↑‖x‖ ^ 2 + Complex.I * ↑(inner ℝ k x))).im
  simp [← Complex.ofReal_pow]

lemma gauss_cas {s : ℝ} (hs : 0 < s) (k : Space) (θ : ℝ) :
    ∫ x : Space, cas (θ + inner ℝ k x) * rexp (-(s * ‖x‖ ^ 2)) = cas θ * (vol s * rexp (-(‖k‖ ^ 2 / (4 * s)))) := by
  have e : ∀ t, cas t = √2 * cos (π / 4 + t) := fun t => by
    --> t : ℝ  ⊢ cas t = √2 * cos (π / 4 + t)
    have := Real.mul_self_sqrt zero_le_two
    --> this : √2 * √2 = 2
    rw [cas, cos_add, cos_pi_div_four, sin_pi_div_four]
    --> ⊢ cos t - sin t = √2 * (√2 / 2 * cos t - √2 / 2 * sin t)
    linear_combination (sin t - cos t) / 2 * this
  simp only [e, ← add_assoc, mul_assoc]
  --> ⊢ ∫ (x : Space), √2 * (cos (π / 4 + θ + inner ℝ k x) * rexp (-(s * ‖x‖ ^ 2))) = √2 * (cos (π / 4 + θ) * …)
  rw [integral_const_mul, gauss_phase hs]

lemma gauss_int {s : ℝ} (hs : 0 < s) : ∫ x : Space, rexp (-(s * ‖x‖ ^ 2)) = vol s := by
  simpa using gauss_phase hs 0 0

def gq (a b c : ℝ) (x : X) : ℝ := rexp (-(a * ‖x.1‖ ^ 2 + b * ‖x.2‖ ^ 2 - 2 * c * inner ℝ x.1 x.2))

lemma square_gq (a c : ℝ) {b : ℝ} (hb : 0 < b) (x y : Space) :
    a * ‖x‖ ^ 2 + b * ‖y‖ ^ 2 - 2 * c * inner ℝ x y = (a * b - c ^ 2) / b * ‖x‖ ^ 2 + b * ‖y - (c / b) • x‖ ^ 2 := by
  rw [norm_sub_sq_real, norm_smul, mul_pow, Real.norm_eq_abs, sq_abs, inner_smul_right, real_inner_comm]
  --> ⊢ a * ‖x‖ ^ 2 + b * ‖y‖ ^ 2 - 2 * c * inner ℝ y x = (a * b - c ^ 2) / b * ‖x‖ ^ 2 + b * (‖y‖ ^ 2 - 2 * (c / b * inner ℝ y x) + (c / b) ^ 2 * ‖x‖ ^ 2)
  field_simp; /-> ⊢ b * (a * ‖x‖ ^ 2 + b * ‖y‖ ^ 2 - 2 * c * inner ℝ y x) = ‖x‖ ^ 2 * (a * b - c ^ 2) + (b * (b * ‖y‖ ^ 2 - 2 * c * inner ℝ y x) + ‖x‖ ^ 2 * c ^ 2) -/ ring

lemma gq_swap (a b c : ℝ) (x : X) : gq a b c x.swap = gq b a c x := by
  simp only [gq, Prod.fst_swap, Prod.snd_swap, real_inner_comm, add_comm]

lemma gq_mul (a b c a' b' c' : ℝ) (x : X) : gq a b c x * gq a' b' c' x = gq (a + a') (b + b') (c + c') x := by
  unfold gq; rw [← exp_add]; congr 1; /-> ⊢ -(a * ‖x.1‖ ^ 2 + b * ‖x.2‖ ^ 2 - 2 * c * inner ℝ x.1 x.2) + -(a' * ‖x.1‖ ^ 2 + b' * ‖x.2‖ ^ 2 - 2 * c' * inner ℝ x.1 x.2) = -((a + a') * ‖x.1‖ ^ 2 + (b + b') * ‖x.2‖ ^ 2 - 2 * (c + c') * inner ℝ x.1 x.2) -/ ring

lemma gq_nice {a b c : ℝ} (hb : 0 < b) (hd : 0 < a * b - c ^ 2) : Nice (gq a b c) := by
  have ha : 0 < a := by by_contra h; /-> h : ¬0 < a  ⊢ False -/ nlinarith [sq_nonneg c]
  refine nice_of_exp (by fun_prop) (s := min ((a * b - c ^ 2) / b) ((a * b - c ^ 2) / a)) (by positivity) fun x => ?_
  --> x : X
  --> ⊢ min ((a * b - c ^ 2) / b) ((a * b - c ^ 2) / a) * ‖x‖ ^ 2 ≤ a * ‖x.1‖ ^ 2 + b * ‖x.2‖ ^ 2 - 2 * c * inner ℝ x.1 x.2
  rcases max_choice ‖x.1‖ ‖x.2‖ with h | h <;> rw [Prod.norm_def, h]
  --> h : max ‖x.1‖ ‖x.2‖ = ‖x.1‖  ⊢ … * ‖x.1‖ ^ 2 ≤ …
  · rw [square_gq a c hb]
    --> ⊢ … ≤ (a * b - c ^ 2) / b * ‖x.1‖ ^ 2 + b * ‖x.2 - (c / b) • x.1‖ ^ 2
    exact le_add_of_le_of_nonneg (by gcongr; exact min_le_left _ _) (by positivity)
  --> h : max ‖x.1‖ ‖x.2‖ = ‖x.2‖  ⊢ … * ‖x.2‖ ^ 2 ≤ …
  · rw [add_comm, real_inner_comm, square_gq b c ha, mul_comm b a]
    --> ⊢ … ≤ (a * b - c ^ 2) / a * ‖x.2‖ ^ 2 + a * ‖x.1 - (c / a) • x.2‖ ^ 2
    exact le_add_of_le_of_nonneg (by gcongr; exact min_le_right _ _) (by positivity)

lemma gq_shift (a c : ℝ) {b : ℝ} (hb : 0 < b) (x y : Space) :
    gq a b c (x, y + (c / b) • x) = rexp (-((a * b - c ^ 2) / b * ‖x‖ ^ 2)) * rexp (-(b * ‖y‖ ^ 2)) := by
  rw [gq, square_gq a c hb, ← exp_add]; /-> ⊢ rexp (-((a * b - c ^ 2) / b * ‖(x, y + (c / b) • x).1‖ ^ 2 + b * ‖(x, y + (c / b) • x).2 - (c / b) • (x, y + (c / b) • x).1‖ ^ 2)) = rexp (-((a * b - c ^ 2) / b * ‖x‖ ^ 2) + -(b * ‖y‖ ^ 2)) -/ simp [add_comm]

lemma gq_Ht {a b c : ℝ} (hb : 0 < b) (hd : 0 < a * b - c ^ 2) : ∃ C, Ht (gq a b c) =
    fun p => C * gq (b / (4 * (a * b - c ^ 2))) (a / (4 * (a * b - c ^ 2))) (-c / (4 * (a * b - c ^ 2))) p := by
  refine ⟨((2 * π) ^ 3)⁻¹ * (vol b * vol ((a * b - c ^ 2) / b)), funext fun p => ?_⟩
  --> p : X  ⊢ Ht (gq a b c) p = ((2 * π) ^ 3)⁻¹ * (vol b * vol ((a * b - c ^ 2) / b)) * …
  have h1 : ∀ x, ∫ y, cas (dot p (x, y)) * gq a b c (x, y) = (vol b * rexp (-(‖p.2‖ ^ 2 / (4 * b)))) *
      (cas (0 + inner ℝ (p.1 + (c / b) • p.2) x) * rexp (-((a * b - c ^ 2) / b * ‖x‖ ^ 2))) := fun x => by
    --> x : Space
    --> ⊢ ∫ (y : Space), cas (dot p (x, y)) * gq a b c (x, y) = vol b * rexp (-(‖p.2‖ ^ 2 / (4 * b))) * (cas (0 + inner ℝ (p.1 + (c / b) • p.2) x) * rexp (-((a * b - c ^ 2) / b * ‖x‖ ^ 2)))
    rw [← integral_add_right_eq_self _ ((c / b) • x)]
    --> ⊢ ∫ (x_1 : Space), cas (dot p (x, x_1 + (c / b) • x)) * gq a b c (x, x_1 + (c / b) • x) ∂volume = …
    have e : ∀ y, dot p (x, y + (c / b) • x) = inner ℝ (p.1 + (c / b) • p.2) x + inner ℝ p.2 y := fun y => by
      --> y : Space  ⊢ dot p (x, y + (c / b) • x) = inner ℝ (p.1 + (c / b) • p.2) x + inner ℝ p.2 y
      simp only [dot, inner_add_left, inner_add_right, real_inner_smul_left, real_inner_smul_right]; /-> ⊢ inner ℝ p.1 x + (inner ℝ p.2 y + c / b * inner ℝ p.2 x) = inner ℝ p.1 x + c / b * inner ℝ p.2 x + inner ℝ p.2 y -/ ring
    simp only [gq_shift a c hb, e, mul_left_comm (cas _), zero_add]
    --> ⊢ ∫ (x_1 : Space), … * (cas (inner ℝ (p.1 + (c / b) • p.2) x + inner ℝ p.2 x_1) * rexp (-(b * ‖x_1‖ ^ 2))) ∂volume = vol b * rexp (-(‖p.2‖ ^ 2 / (4 * b))) * (cas (inner ℝ (p.1 + (c / b) • p.2) x) * rexp (-((a * b - c ^ 2) / b * ‖x‖ ^ 2)))
    rw [integral_const_mul, gauss_cas hb]; /-> ⊢ … * (… * (vol b * rexp (-(‖p.2‖ ^ 2 / (4 * b))))) = vol b * rexp (-(‖p.2‖ ^ 2 / (4 * b))) * (cas (inner ℝ (p.1 + (c / b) • p.2) x) * …) -/ ring
  rw [Ht, Measure.volume_eq_prod, integral_prod _ ((gq_nice hb hd).cas_mul (by fun_prop)).integrable]
  --> ⊢ ((2 * π) ^ 3)⁻¹ * ∫ (x : Space), ∫ (y : Space), cas (dot p (x, y)) * gq a b c (x, y) ∂volume ∂volume = …
  simp only [h1]
  --> ⊢ ((2 * π) ^ 3)⁻¹ * ∫ (x : Space), vol b * rexp (-(‖p.2‖ ^ 2 / (4 * b))) * (cas (0 + inner ℝ (p.1 + (c / b) • p.2) x) * rexp (-((a * b - c ^ 2) / b * ‖x‖ ^ 2))) ∂volume = …
  rw [integral_const_mul, gauss_cas (by positivity), show cas 0 = 1 by simp [cas], one_mul, mul_mul_mul_comm (vol b),
    ← exp_add, ← mul_assoc, gq]
  --> ⊢ … * rexp (-(‖p.2‖ ^ 2 / (4 * b)) + -(‖p.1 + (c / b) • p.2‖ ^ 2 / (4 * ((a * b - c ^ 2) / b)))) = ((2 * π) ^ 3)⁻¹ * (vol b * vol ((a * b - c ^ 2) / b)) * rexp (-(b / (4 * (a * b - c ^ 2)) * ‖p.1‖ ^ 2 + a / (4 * (a * b - c ^ 2)) * ‖p.2‖ ^ 2 - 2 * (-c / (4 * (a * b - c ^ 2))) * inner ℝ p.1 p.2))
  congr 2
  --> ⊢ -(‖p.2‖ ^ 2 / (4 * b)) + … = -…
  rw [norm_add_sq_real, norm_smul, mul_pow, Real.norm_eq_abs, sq_abs, inner_smul_right]
  --> ⊢ -(‖p.2‖ ^ 2 / (4 * b)) + -((‖p.1‖ ^ 2 + 2 * (c / b * inner ℝ p.1 p.2) + (c / b) ^ 2 * ‖p.2‖ ^ 2) / (4 * ((a * b - c ^ 2) / b))) = …
  generalize h : a * b - c ^ 2 = d at hd
  --> d : ℝ;  h : a * b - c ^ 2 = d;  hd : 0 < d
  --> ⊢ -(‖p.2‖ ^ 2 / (4 * b)) + -(… / (4 * (d / b))) = -(b / (4 * d) * ‖p.1‖ ^ 2 + a / (4 * d) * ‖p.2‖ ^ 2 - 2 * (-c / (4 * d)) * inner ℝ p.1 p.2)
  field_simp
  --> ⊢ -(‖p.2‖ ^ 2 * d) + -(b * (b * ‖p.1‖ ^ 2 + 2 * c * inner ℝ p.1 p.2) + ‖p.2‖ ^ 2 * c ^ 2) = -(b * (b * ‖p.1‖ ^ 2 + ‖p.2‖ ^ 2 * a - -(2 * c * inner ℝ p.1 p.2)))
  rw [← h]; /-> ⊢ -(‖p.2‖ ^ 2 * (a * b - c ^ 2)) + … = … -/ ring

lemma gq_good {a b c : ℝ} (hb : 0 < b) (hd : 0 < a * b - c ^ 2) : Good (gq a b c) := by
  have ha : 0 < a := by by_contra h; nlinarith [sq_nonneg c]
  obtain ⟨C, hC⟩ := gq_Ht hb hd
  --> C : ℝ
  --> hC : Ht (gq a b c) = fun p => C * gq (b / (4 * (a * b - c ^ 2))) (a / (4 * (a * b - c ^ 2))) (-c / (4 * (a * b - c ^ 2))) p
  refine ⟨gq_nice hb hd, ?_⟩
  --> ⊢ Nice (Ht (gq a b c))
  rw [hC]
  --> ⊢ Nice fun p => C * gq (b / (4 * (a * b - c ^ 2))) (a / (4 * (a * b - c ^ 2))) (-c / (4 * (a * b - c ^ 2))) p
  refine (gq_nice (by positivity) ?_).const_mul C
  --> ⊢ 0 < b / (4 * (a * b - c ^ 2)) * (a / (4 * (a * b - c ^ 2))) - (-c / (4 * (a * b - c ^ 2))) ^ 2
  rw [div_mul_div_comm, div_pow, ← sq, ← sub_div, neg_sq, mul_comm b]
  --> ⊢ 0 < (a * b - c ^ 2) / (4 * (a * b - c ^ 2)) ^ 2
  positivity

/-- The average of a radial function in a Gaussian density. -/
def avg (w : ℝ → ℝ) (s : ℝ) : ℝ := (∫ x : Space, w ‖x‖ * rexp (-(s * ‖x‖ ^ 2))) / vol s

lemma gq_marg (w : Space → ℝ) (a c : ℝ) {b : ℝ} (hb : 0 < b) :
    ∫ x, w x.1 * gq a b c x = (∫ x, w x * rexp (-((a * b - c ^ 2) / b * ‖x‖ ^ 2))) * vol b := by
  rw [← (shear_mp (c / b)).integral_comp', ← gauss_int hb, ← integral_prod_mul]
  --> ⊢ ∫ (x : X), w ((shear (c / b)) x).1 * gq a b c ((shear (c / b)) x) = ∫ (z : Space × Space), w z.1 * rexp (-((a * b - c ^ 2) / b * ‖z.1‖ ^ 2)) * rexp (-(b * ‖z.2‖ ^ 2)) ∂volume.prod volume
  simp only [shear_apply, gq_shift a c hb, mul_assoc]; /-> ⊢ ∫ (x : X), w x.1 * (rexp (-((a * b - c ^ 2) / b * ‖x.1‖ ^ 2)) * rexp (-(b * ‖x.2‖ ^ 2))) = ∫ (z : Space × Space), w z.1 * (… * rexp (-(b * ‖z.2‖ ^ 2))) ∂volume.prod volume -/ rfl

lemma gq_int {a b c : ℝ} (hb : 0 < b) (hd : 0 < a * b - c ^ 2) :
    ∫ x, gq a b c x = vol ((a * b - c ^ 2) / b) * vol b := by
  simpa only [one_mul, gauss_int (div_pos hd hb)] using gq_marg (fun _ => 1) a c hb

lemma gq_avg (w : ℝ → ℝ) {a b c : ℝ} (hb : 0 < b) (hd : 0 < a * b - c ^ 2) :
    ∫ x, w ‖x.1‖ * gq a b c x = (∫ x, gq a b c x) * avg w ((a * b - c ^ 2) / b) := by
  have := vol_pos (div_pos hd hb)
  --> this : 0 < vol ((a * b - c ^ 2) / b)
  rw [gq_marg (fun x => w ‖x‖) a c hb, gq_int hb hd, avg]
  --> ⊢ (∫ (x : Space), w ‖x‖ * rexp (-((a * b - c ^ 2) / b * ‖x‖ ^ 2))) * vol b = vol ((a * b - c ^ 2) / b) * vol b * ((∫ (x : Space), w ‖x‖ * rexp (-((a * b - c ^ 2) / b * ‖x‖ ^ 2))) / vol ((a * b - c ^ 2) / b))
  generalize (a * b - c ^ 2) / b = s at *
  --> s : ℝ;  this : 0 < vol s
  --> ⊢ (∫ (x : Space), w ‖x‖ * rexp (-(s * ‖x‖ ^ 2))) * vol b = vol s * vol b * ((∫ (x : Space), w ‖x‖ * rexp (-(s * ‖x‖ ^ 2))) / vol s)
  field_simp

/-- The exponents of `r₁²`, `r₂²` and `r₁₂²`. -/
structure Ex where
  a : ℝ
  b : ℝ
  c : ℝ

def Ex.ok (e : Ex) : Prop := 0 < e.a ∧ 0 < e.b ∧ 0 ≤ e.c
def Ex.det (e : Ex) : ℝ := e.a * e.b + e.c * (e.a + e.b)
def Ex.add (e f : Ex) : Ex := ⟨e.a + f.a, e.b + f.b, e.c + f.c⟩
def Ex.sw (e : Ex) : Ex := ⟨e.b, e.a, e.c⟩
def Ex.g (e : Ex) : X → ℝ := gq (e.a + e.c) (e.b + e.c) e.c
def Ex.S (e : Ex) : ℝ := (e.det * √e.det)⁻¹
def Ex.tau (e f : Ex) : ℝ := (e.add f).det / (4 * (f.det * (e.a + e.c) + e.det * (f.a + f.c)))

section
variable {e f : Ex}
lemma Ex.ok.det (h : e.ok) : 0 < e.det := by obtain ⟨_, _, _⟩ := h; unfold Ex.det; /-> left✝¹ : 0 < e.a;  left✝ : 0 < e.b;  right✝ : 0 ≤ e.c  ⊢ 0 < e.a * e.b + e.c * (e.a + e.b) -/ positivity
lemma Ex.ok.add (h : e.ok) (k : f.ok) : (e.add f).ok := ⟨add_pos h.1 k.1, add_pos h.2.1 k.2.1, add_nonneg h.2.2 k.2.2⟩
lemma Ex.ok.sw (h : e.ok) : e.sw.ok := ⟨h.2.1, h.1, h.2.2⟩
lemma Ex.ok.bc (h : e.ok) : 0 < e.b + e.c := by linarith [h.2.1, h.2.2]
lemma Ex.ok.ac (h : e.ok) : 0 < e.a + e.c := h.sw.bc
lemma Ex.det_eq (e : Ex) : (e.a + e.c) * (e.b + e.c) - e.c ^ 2 = e.det := by unfold Ex.det; /-> ⊢ (e.a + e.c) * (e.b + e.c) - e.c ^ 2 = e.a * e.b + e.c * (e.a + e.b) -/ ring
lemma Ex.ok.det' (h : e.ok) : 0 < (e.a + e.c) * (e.b + e.c) - e.c ^ 2 := e.det_eq ▸ h.det
lemma Ex.ok.good (h : e.ok) : Good e.g := gq_good h.bc h.det'
lemma Ex.det_sw (e : Ex) : e.sw.det = e.det := by simp only [Ex.det, Ex.sw]; /-> ⊢ e.b * e.a + e.c * (e.b + e.a) = e.a * e.b + e.c * (e.a + e.b) -/ ring
lemma Ex.S_sw (e : Ex) : e.sw.S = e.S := by simp only [Ex.S, Ex.det_sw]
lemma Ex.add_sw (e f : Ex) : e.sw.add f.sw = (e.add f).sw := rfl
lemma Ex.g_sw (e : Ex) : e.sw.g = fun x => e.g x.swap := funext fun x => (gq_swap _ _ _ x).symm
lemma Ex.g_mul (e f : Ex) (x : X) : e.g x * f.g x = (e.add f).g x := by
  simp only [Ex.g, gq_mul, Ex.add]; /-> ⊢ gq (e.a + e.c + (f.a + f.c)) (e.b + e.c + (f.b + f.c)) (e.c + f.c) x = gq (e.a + f.a + (e.c + f.c)) (e.b + f.b + (e.c + f.c)) (e.c + f.c) x -/ congr 1 <;> ring

lemma vol_mul {d b : ℝ} (hd : 0 < d) (hb : 0 < b) : vol (d / b) * vol b = π ^ 3 * (d * √d)⁻¹ := by
  rw [vol, vol, ← mul_pow, ← sqrt_mul (by positivity), show π / (d / b) * (π / b) = π ^ 2 / d by field_simp,
    sqrt_div (by positivity), sqrt_sq pi_pos.le, div_pow, pow_succ √d, sq_sqrt hd.le, div_eq_mul_inv]

lemma elem0 (h : e.ok) (k : f.ok) : Bf W0 e.g f.g = π ^ 3 * (e.add f).S := by
  have o := h.add k
  --> o : (e.add f).ok
  simp only [Bf, Ex.g_mul, one_mul]
  --> ⊢ ∫ (x : X), (e.add f).g x = π ^ 3 * (e.add f).S
  rw [Ex.g, gq_int o.bc o.det', Ex.det_eq, vol_mul o.det o.bc, Ex.S]

lemma elem1 (w : ℝ → ℝ) (h : e.ok) (k : f.ok) : Bf (fun x => w ‖x.1‖) e.g f.g =
    π ^ 3 * (e.add f).S * avg w ((e.add f).det / ((e.add f).b + (e.add f).c)) := by
  have o := h.add k
  --> o : (e.add f).ok
  rw [← elem0 h k]
  --> ⊢ Bf (fun x => w ‖x.1‖) e.g f.g = Bf W0 e.g f.g * avg w ((e.add f).det / ((e.add f).b + (e.add f).c))
  simp only [Bf, Ex.g_mul, one_mul]
  --> ⊢ ∫ (x : X), w ‖x.1‖ * (e.add f).g x = (∫ (x : X), (e.add f).g x) * …
  rw [Ex.g, gq_avg w o.bc o.det', Ex.det_eq]

lemma Bf_swap (W u v : X → ℝ) : Bf W (fun x => u x.swap) (fun x => v x.swap) = Bf (fun x => W x.swap) u v := by
  rw [Bf, ← integral_swapX]; /-> ⊢ ∫ (x : X), W (Prod.swap x) * (u (Prod.swap x).swap * v (Prod.swap x).swap) = Bf (fun x => W (Prod.swap x)) u v -/ rfl

lemma elem2 (w : ℝ → ℝ) (h : e.ok) (k : f.ok) : Bf (fun x => w ‖x.2‖) e.g f.g =
    π ^ 3 * (e.add f).S * avg w ((e.add f).det / ((e.add f).a + (e.add f).c)) := by
  have := elem1 w h.sw k.sw
  --> this : Bf (fun x => w ‖x.1‖) e.sw.g f.sw.g = π ^ 3 * (e.sw.add f.sw).S * avg w ((e.sw.add f.sw).det / ((e.sw.add f.sw).b + (e.sw.add f.sw).c))
  rwa [Ex.g_sw, Ex.g_sw, Bf_swap, Ex.add_sw, Ex.S_sw, Ex.det_sw] at this

lemma elem3 (w : ℝ → ℝ) (h : e.ok) (k : f.ok) : Bf (fun x => w ‖x.1 - x.2‖) e.g f.g =
    π ^ 3 * (e.add f).S * avg w ((e.add f).det / ((e.add f).a + (e.add f).b)) := by
  have o := h.add k
  --> o : (e.add f).ok
  simp only [Bf, Ex.g_mul]
  --> ⊢ ∫ (x : X), w ‖x.1 - x.2‖ * (e.add f).g x = …
  generalize e.add f = s at o
  --> s : Ex;  o : s.ok  ⊢ ∫ (x : X), w ‖x.1 - x.2‖ * s.g x = π ^ 3 * s.S * avg w (s.det / (s.a + s.b))
  have hb := add_pos o.1 o.2.1
  --> hb : 0 < s.a + s.b
  have hd : (s.a + s.c) * (s.a + s.b) - (-s.a) ^ 2 = s.det := by unfold Ex.det; /-> ⊢ (s.a + s.c) * (s.a + s.b) - (-s.a) ^ 2 = s.a * s.b + s.c * (s.a + s.b) -/ ring
  have := gq_avg w hb (hd ▸ o.det)
  --> this : ∫ (x : X), w ‖x.1‖ * gq (s.a + s.c) (s.a + s.b) (-s.a) x = (∫ (x : X), gq (s.a + s.c) (s.a + s.b) (-s.a) x) * avg w (((s.a + s.c) * (s.a + s.b) - (-s.a) ^ 2) / (s.a + s.b))
  rw [gq_int hb (hd ▸ o.det), hd, vol_mul o.det hb] at this
  --> this : … = π ^ 3 * (s.det * √s.det)⁻¹ * avg w (s.det / (s.a + s.b))
  rw [← rel_mp.integral_comp', Ex.S, ← this]
  --> ⊢ ∫ (x : X), w ‖(rel x).1 - (rel x).2‖ * s.g (rel x) = ∫ (x : X), w ‖x.1‖ * gq (s.a + s.c) (s.a + s.b) (-s.a) x
  congr 1; ext x
  --> x : X  ⊢ w ‖(rel x).1 - (rel x).2‖ * s.g (rel x) = w ‖x.1‖ * gq (s.a + s.c) (s.a + s.b) (-s.a) x
  simp only [rel_apply, add_sub_cancel_right, Ex.g, gq, norm_add_sq_real, inner_add_left, real_inner_self_eq_norm_sq]
  --> ⊢ w ‖x.1‖ * rexp (-((s.a + s.c) * (‖x.1‖ ^ 2 + 2 * inner ℝ x.1 x.2 + ‖x.2‖ ^ 2) + (s.b + s.c) * ‖x.2‖ ^ 2 - 2 * s.c * (inner ℝ x.1 x.2 + ‖x.2‖ ^ 2))) = w ‖x.1‖ * rexp (-((s.a + s.c) * ‖x.1‖ ^ 2 + (s.a + s.b) * ‖x.2‖ ^ 2 - 2 * -s.a * inner ℝ x.1 x.2))
  congr 2; /-> ⊢ -((s.a + s.c) * (‖x.1‖ ^ 2 + 2 * inner ℝ x.1 x.2 + ‖x.2‖ ^ 2) + (s.b + s.c) * ‖x.2‖ ^ 2 - 2 * s.c * (inner ℝ x.1 x.2 + ‖x.2‖ ^ 2)) = -((s.a + s.c) * ‖x.1‖ ^ 2 + (s.a + s.b) * ‖x.2‖ ^ 2 - 2 * -s.a * inner ℝ x.1 x.2) -/ ring

lemma Ex.ok.tau (h : e.ok) (k : f.ok) : 0 < e.tau f := by
  have := h.det; have := k.det; have := h.ac; have := k.ac; have := (h.add k).det
  --> this✝³ : 0 < e.det;  this✝² : 0 < f.det;  this✝¹ : 0 < e.a + e.c;  this✝ : 0 < f.a + f.c
  --> this : 0 < (e.add f).det
  unfold Ex.tau; /-> ⊢ 0 < (e.add f).det / (4 * (f.det * (e.a + e.c) + e.det * (f.a + f.c))) -/ positivity

lemma elemP1 (w : ℝ → ℝ) (h : e.ok) (k : f.ok) :
    Bf (fun x => w ‖x.1‖) (Ht e.g) (Ht f.g) = π ^ 3 * (e.add f).S * avg w (e.tau f) := by
  rw [← elem0 h k, ← plancherel h.good k.good.1]
  --> ⊢ Bf (fun x => w ‖x.1‖) (Ht e.g) (Ht f.g) = Bf W0 (Ht e.g) (Ht f.g) * avg w (e.tau f)
  obtain ⟨C, hC⟩ := gq_Ht h.bc h.det'
  --> C : ℝ
  --> hC : Ht (gq (e.a + e.c) (e.b + e.c) e.c) = fun p => C * gq ((e.b + e.c) / (4 * ((e.a + e.c) * (e.b + e.c) - e.c ^ 2))) ((e.a + e.c) / (4 * ((e.a + e.c) * (e.b + e.c) - e.c ^ 2))) (-e.c / (4 * ((e.a + e.c) * (e.b + e.c) - e.c ^ 2))) p
  obtain ⟨D, hD⟩ := gq_Ht k.bc k.det'
  --> D : ℝ
  --> hD : Ht (gq (f.a + f.c) (f.b + f.c) f.c) = fun p => D * gq ((f.b + f.c) / (4 * ((f.a + f.c) * (f.b + f.c) - f.c ^ 2))) ((f.a + f.c) / (4 * ((f.a + f.c) * (f.b + f.c) - f.c ^ 2))) (-f.c / (4 * ((f.a + f.c) * (f.b + f.c) - f.c ^ 2))) p
  simp only [Ex.g, hC, hD, Ex.det_eq, Bf, mul_mul_mul_comm C _ D, gq_mul, one_mul, mul_left_comm (w _), integral_const_mul]
  --> ⊢ C * D * ∫ (a : X), w ‖a.1‖ * gq ((e.b + e.c) / (4 * e.det) + (f.b + f.c) / (4 * f.det)) ((e.a + e.c) / (4 * e.det) + (f.a + f.c) / (4 * f.det)) (-e.c / (4 * e.det) + -f.c / (4 * f.det)) a = (C * D * ∫ (a : X), gq ((e.b + e.c) / (4 * e.det) + (f.b + f.c) / (4 * f.det)) ((e.a + e.c) / (4 * e.det) + (f.a + f.c) / (4 * f.det)) (-e.c / (4 * e.det) + -f.c / (4 * f.det)) a) * avg w (e.tau f)
  have := h.det; have := k.det; have := h.ac; have := k.ac
  --> this✝² : 0 < e.det;  this✝¹ : 0 < f.det;  this✝ : 0 < e.a + e.c;  this : 0 < f.a + f.c
  have hb : 0 < (e.a + e.c) / (4 * e.det) + (f.a + f.c) / (4 * f.det) := by positivity
  have hd : ((e.b + e.c) / (4 * e.det) + (f.b + f.c) / (4 * f.det)) * ((e.a + e.c) / (4 * e.det) + (f.a + f.c) / (4 * f.det))
      - (-e.c / (4 * e.det) + -f.c / (4 * f.det)) ^ 2 = e.tau f * ((e.a + e.c) / (4 * e.det) + (f.a + f.c) / (4 * f.det)) := by
    unfold Ex.tau; field_simp
    --> ⊢ ((e.b + e.c) * f.det + e.det * (f.b + f.c)) * (f.det * (e.a + e.c) + e.det * (f.a + f.c)) - (-(e.c * f.det) + -(e.det * f.c)) ^ 2 = e.det * f.det * (e.add f).det
    simp only [Ex.det, Ex.add]; ring
  rw [gq_avg w hb (by rw [hd]; exact mul_pos (h.tau k) hb), hd, mul_div_cancel_right₀ _ hb.ne']
  --> ⊢ C * D * ((∫ (x : X), gq … … … x) * avg w (e.tau f)) = …
  ring

lemma elemP2 (w : ℝ → ℝ) (h : e.ok) (k : f.ok) :
    Bf (fun x => w ‖x.2‖) (Ht e.g) (Ht f.g) = π ^ 3 * (e.add f).S * avg w (e.sw.tau f.sw) := by
  have := elemP1 w h.sw k.sw
  --> this : Bf (fun x => w ‖x.1‖) (Ht e.sw.g) (Ht f.sw.g) = π ^ 3 * (e.sw.add f.sw).S * avg w (e.sw.tau f.sw)
  rwa [Ex.g_sw, Ex.g_sw, Ht_swap, Ht_swap, Bf_swap, Ex.add_sw, Ex.S_sw] at this
end

lemma avg_eq (w : ℝ → ℝ) {s : ℝ} (hs : 0 < s) :
    avg w s = 4 / √π * (s * √s) * ∫ r in Ioi (0 : ℝ), r ^ 2 * w r * rexp (-(s * r ^ 2)) := by
  rw [avg, radial fun r => w r * rexp (-(s * r ^ 2)), vol, pow_succ √_, sq_sqrt (by positivity), sqrt_div pi_pos.le]
  --> ⊢ (4 * π * ∫ (r : ℝ) in Ioi 0, r ^ 2 * (w r * rexp (-(s * r ^ 2)))) / (π / s * (√π / √s)) = …
  simp only [mul_assoc (_ ^ 2)]
  --> ⊢ … = 4 / √π * (s * √s) * ∫ (r : ℝ) in Ioi 0, r ^ 2 * (w r * rexp (-(s * r ^ 2)))
  generalize (∫ r in Ioi (0 : ℝ), r ^ 2 * (w r * rexp (-(s * r ^ 2)))) = I
  --> I : ℝ  ⊢ 4 * π * I / (π / s * (√π / √s)) = 4 / √π * (s * √s) * I
  field_simp

lemma gauss_moment (n : ℕ) {s : ℝ} (hs : 0 < s) :
    ∫ r in Ioi (0 : ℝ), r ^ n * rexp (-(s * r ^ 2)) = Gamma ((n + 1) / 2) / (2 * √s ^ (n + 1)) := by
  have := integral_rpow_mul_exp_neg_mul_rpow two_pos (q := n) (by linarith [n.cast_nonneg (α := ℝ)]) hs
  --> this : ∫ (x : ℝ) in Ioi 0, x ^ ↑n * rexp (-s * x ^ 2) = s ^ (-(↑n + 1) / 2) * (1 / 2) * Gamma ((↑n + 1) / 2)
  simp only [rpow_natCast, rpow_two, neg_mul] at this
  --> this : ∫ (x : ℝ) in Ioi 0, x ^ n * rexp (-(s * x ^ 2)) = s ^ (-(↑n + 1) / 2) * (1 / 2) * Gamma ((↑n + 1) / 2)
  rw [this, sqrt_eq_rpow, ← rpow_natCast, ← rpow_mul hs.le, neg_div, rpow_neg hs.le]
  --> ⊢ (s ^ ((↑n + 1) / 2))⁻¹ * (1 / 2) * Gamma ((↑n + 1) / 2) = Gamma ((↑n + 1) / 2) / (2 * s ^ (1 / 2 * ↑(n + 1)))
  push_cast
  --> ⊢ (s ^ ((↑n + 1) / 2))⁻¹ * (1 / 2) * Gamma ((↑n + 1) / 2) = Gamma ((↑n + 1) / 2) / (2 * s ^ (1 / 2 * (↑n + 1)))
  field_simp

lemma avg_inv {s : ℝ} (hs : 0 < s) : avg (fun r => r⁻¹) s = 2 / √π * √s := by
  have e : ∀ r : ℝ, r ^ 2 * r⁻¹ = r ^ 1 := fun r => by rw [sq, mul_self_mul_inv, pow_one]
  simp only [avg_eq _ hs, e, gauss_moment 1 hs]
  --> ⊢ 4 / √π * (s * √s) * (Gamma ((↑1 + 1) / 2) / (2 * √s ^ (1 + 1))) = 2 / √π * √s
  norm_num [sq_sqrt hs.le]
  --> ⊢ 4 / √π * (s * √s) * (s⁻¹ * (1 / 2)) = 2 / √π * √s
  field_simp; /-> ⊢ 4 = 2 ^ 2 -/ ring

lemma avg_id {s : ℝ} (hs : 0 < s) : avg (fun r => r) s = 2 / √π / √s := by
  simp only [avg_eq _ hs, ← pow_succ, gauss_moment 3 hs]
  --> ⊢ 4 / √π * (s * √s) * (Gamma ((↑3 + 1) / 2) / (2 * √s ^ (3 + 1))) = 2 / √π / √s
  norm_num
  --> ⊢ 4 / √π * (s * √s) * ((√s ^ 4)⁻¹ * (1 / 2)) = 2 / √π / √s
  field_simp
  --> ⊢ 4 * s = √s ^ 2 * 2 ^ 2
  rw [sq_sqrt hs.le]; /-> ⊢ 4 * s = s * 2 ^ 2 -/ ring

/-! ## The Coulomb potential in momentum space -/
lemma mix {α β : Type} [MeasurableSpace α] [MeasurableSpace β] (μ : Measure α) (ν : Measure β) [SFinite μ] [SFinite ν]
    (k : α → β → ℝ) {K φ : α → ℝ} (hk : Measurable fun z : α × β => k z.1 z.2) (hφ : AEStronglyMeasurable φ μ)
    (h0 : ∀ a b, 0 ≤ k a b) (h : ∀ᵐ a ∂μ, K a ≠ 0 ∧ ∫ b, k a b ∂ν = K a) (hi : Integrable (fun a => K a * φ a) μ) :
    ∫ a, K a * φ a ∂μ = ∫ b, ∫ a, k a b * φ a ∂μ ∂ν := by
  rw [← integral_integral_swap]
  --> ⊢ ∫ (a : α), K a * φ a ∂μ = ∫ (x : α), ∫ (y : β), k x y * φ x ∂ν ∂μ
  · exact integral_congr_ae (h.mono fun a ha => by simp only [integral_mul_const, ha.2])
  --> ⊢ Integrable (Function.uncurry fun a b => k a b * φ a) (μ.prod ν)
  refine (integrable_prod_iff (hk.aestronglyMeasurable.mul hφ.comp_fst)).2 ⟨h.mono fun a ha => ?_, hi.norm.congr (h.mono fun a ha => ?_)⟩
  --> a : α;  ha : K a ≠ 0 ∧ ∫ (b : β), k a b ∂ν = K a
  --> ⊢ Integrable (fun y => ((fun z => k z.1 z.2) * fun z => φ z.1) (a, y)) ν
  · exact (Integrable.of_integral_ne_zero (ha.2 ▸ ha.1)).mul_const (φ a)
  --> a : α;  ha : K a ≠ 0 ∧ ∫ (b : β), k a b ∂ν = K a
  --> ⊢ (fun a => ‖K a * φ a‖) a = (fun x => ∫ (y : β), ‖((fun z => k z.1 z.2) * fun z => φ z.1) (x, y)‖ ∂ν) a
  · simp only [Pi.mul_apply, norm_mul, Real.norm_of_nonneg (h0 _ _), integral_mul_const, ← ha.2,
      Real.norm_of_nonneg (integral_nonneg (h0 a))]

lemma heat_int {r : ℝ} (hr : 0 < r) : ∫ t in Ioi (0 : ℝ), vol t * rexp (-(r ^ 2 / (4 * t))) = 2 * π ^ 2 * r⁻¹ := by
  rw [← integral_comp_rpow_Ioi _ (p := -2) (by norm_num),
    setIntegral_congr_fun measurableSet_Ioi (g := fun s => 2 * √π ^ 3 * rexp (-(r / 2) ^ 2 * s ^ 2))]
  --> ⊢ ∫ (x : ℝ) in Ioi 0, 2 * √π ^ 3 * rexp (-(r / 2) ^ 2 * x ^ 2) ∂volume = 2 * π ^ 2 * r⁻¹
  · rw [integral_const_mul, integral_gaussian_Ioi, sqrt_div pi_pos.le, sqrt_sq (by positivity)]
    --> ⊢ 2 * √π ^ 3 * (√π / (r / 2) / 2) = 2 * π ^ 2 * r⁻¹
    conv_rhs => rw [← sq_sqrt pi_pos.le]
    --> ⊢ 2 * √π ^ 3 * (√π / (r / 2) / 2) = 2 * (√π ^ 2) ^ 2 * r⁻¹
    field_simp
  --> ⊢ EqOn (fun x => (|(-2)| * x ^ (-2 - 1)) • (vol (x ^ (-2)) * rexp (-(r ^ 2 / (4 * x ^ (-2)))))) (fun s => 2 * √π ^ 3 * rexp (-(r / 2) ^ 2 * s ^ 2)) (Ioi 0)
  · intro s (hs : 0 < s)
    --> s : ℝ;  hs : 0 < s
    --> ⊢ (fun x => (|(-2)| * x ^ (-2 - 1)) • (vol (x ^ (-2)) * rexp (-(r ^ 2 / (4 * x ^ (-2)))))) s = (fun s => 2 * √π ^ 3 * rexp (-(r / 2) ^ 2 * s ^ 2)) s
    have e1 : s ^ (-2 : ℝ) = (s ^ 2)⁻¹ := by rw [rpow_neg hs.le, rpow_two]
    have e2 : s ^ (-2 - 1 : ℝ) = (s ^ 2)⁻¹ / s := by rw [rpow_sub_one hs.ne', e1]
    simp only [e1, e2, vol, div_inv_eq_mul, sqrt_mul pi_pos.le, sqrt_sq hs.le, smul_eq_mul, ← mul_assoc, abs_neg, abs_two]
    --> ⊢ 2 * ((s ^ 2)⁻¹ / s) * (√π * s) ^ 3 * rexp (-(r ^ 2 / (4 * (s ^ 2)⁻¹))) = …
    congr 1
    --> ⊢ 2 * ((s ^ 2)⁻¹ / s) * (√π * s) ^ 3 = 2 * √π ^ 3
    · field_simp
    --> ⊢ rexp (-(r ^ 2 / (4 * (s ^ 2)⁻¹))) = rexp (-(r / 2) ^ 2 * s ^ 2)
    · congr 1; field_simp; /-> ⊢ -2 ^ 2 = -4 -/ ring

lemma coulomb_ft {ρ : X → ℝ} (hρ : Nice ρ)
    (hi : Integrable fun k : Space => (‖k‖ ^ 2)⁻¹ * ∫ x : X, cos (inner ℝ x.1 k) * ρ x) :
    ∫ k : Space, (‖k‖ ^ 2)⁻¹ * ∫ x : X, cos (inner ℝ x.1 k) * ρ x = ∫ x : X, 2 * π ^ 2 * ‖x.1‖⁻¹ * ρ x := by
  have hc := hρ.1
  --> hc : Continuous ρ
  rw [mix volume (volume.restrict (Ioi (0 : ℝ))) (fun (k : Space) t => rexp (-(t * ‖k‖ ^ 2))) (by fun_prop) _
    (fun _ _ => (exp_pos _).le) _ hi,
    mix volume (volume.restrict (Ioi (0 : ℝ))) (fun (x : X) t => vol t * rexp (-(‖x.1‖ ^ 2 / (4 * t))))
      (K := fun x => 2 * π ^ 2 * ‖x.1‖⁻¹)
      (by unfold vol; fun_prop) hc.aestronglyMeasurable (fun _ _ => by unfold vol; /-> x✝¹ : X;  x✝ : ℝ  ⊢ 0 ≤ √(π / x✝) ^ 3 * rexp (-(‖x✝¹.1‖ ^ 2 / (4 * x✝))) -/ positivity)]
  --> ⊢ ∫ (b : ℝ) in Ioi 0, ∫ (a : Space), rexp (-(b * ‖a‖ ^ 2)) * ∫ (x : X), cos (inner ℝ x.1 a) * ρ x = ∫ (b : ℝ) in Ioi 0, ∫ (a : X), vol b * rexp (-(‖a.1‖ ^ 2 / (4 * b))) * ρ a
  · refine setIntegral_congr_fun measurableSet_Ioi fun t (ht : 0 < t) => ?_
    --> t : ℝ;  ht : 0 < t
    --> ⊢ ∫ (a : Space), rexp (-(t * ‖a‖ ^ 2)) * … = ∫ (a : X), vol t * rexp (-(‖a.1‖ ^ 2 / (4 * t))) * ρ a
    simp only [← integral_const_mul, mul_left_comm (rexp _)]
    --> ⊢ ∫ (a : Space) (a_1 : X), cos (inner ℝ a_1.1 a) * (rexp (-(t * ‖a‖ ^ 2)) * ρ a_1) = …
    rw [integral_integral_swap]
    --> ⊢ ∫ (y : X) (x : Space), cos (inner ℝ y.1 x) * (rexp (-(t * ‖x‖ ^ 2)) * ρ y) = …
    · congr 1; ext x
      --> x : X
      --> ⊢ ∫ (x_1 : Space), cos (inner ℝ x.1 x_1) * (rexp (-(t * ‖x_1‖ ^ 2)) * ρ x) = vol t * rexp (-(‖x.1‖ ^ 2 / (4 * t))) * ρ x
      have := gauss_phase ht x.1 0
      --> this : ∫ (x_1 : Space), cos (0 + inner ℝ x.1 x_1) * rexp (-(t * ‖x_1‖ ^ 2)) = cos 0 * (vol t * rexp (-(‖x.1‖ ^ 2 / (4 * t))))
      simp only [zero_add, cos_zero, one_mul] at this
      --> this : ∫ (x_1 : Space), cos (inner ℝ x.1 x_1) * rexp (-(t * ‖x_1‖ ^ 2)) = vol t * rexp (-(‖x.1‖ ^ 2 / (4 * t)))
      simp only [← mul_assoc, integral_mul_const, this]
    --> ⊢ Integrable (Function.uncurry fun a a_1 => …) (volume.prod volume)
    · have n1 := nice_of_exp (q := fun k : Space => t * ‖k‖ ^ 2) (by fun_prop) ht fun _ => le_rfl
      --> n1 : Nice fun x => rexp (-(t * ‖x‖ ^ 2))
      have c : Continuous fun z : Space × X => inner ℝ z.2.1 z.1 := by fun_prop
      have n2 := (n1.prod hρ).cos_mul c
      --> n2 : Nice fun x => cos (inner ℝ x.2.1 x.1) * (rexp (-(t * ‖x.1‖ ^ 2)) * ρ x.2)
      have : ((volume : Measure Space).prod (volume : Measure X)).IsAddHaarMeasure := Measure.prod.instIsAddHaarMeasure _ _
      unfold Function.uncurry; /-> ⊢ Integrable (fun a => (fun a a_1 => …) a.1 a.2) (volume.prod volume) -/ exact n2.integrable
  --> ⊢ ∀ᵐ (a : X), 2 * π ^ 2 * ‖a.1‖⁻¹ ≠ 0 ∧ ∫ (b : ℝ) in Ioi 0, vol b * rexp (-(‖a.1‖ ^ 2 / (4 * b))) = 2 * π ^ 2 * ‖a.1‖⁻¹
  · filter_upwards [ae_fst] with x hx
    --> x : X;  hx : x.1 ≠ 0
    --> ⊢ 2 * π ^ 2 * ‖x.1‖⁻¹ ≠ 0 ∧ ∫ (b : ℝ) in Ioi 0, vol b * rexp (-(‖x.1‖ ^ 2 / (4 * b))) = 2 * π ^ 2 * ‖x.1‖⁻¹
    exact ⟨by positivity, heat_int (norm_pos_iff.2 hx)⟩
  --> ⊢ Integrable (fun a => 2 * π ^ 2 * ‖a.1‖⁻¹ * ρ a) volume
  · exact (((hasI (wt_inv.fst _ hρ)).mul (2 * π ^ 2)).congr fun _ => by ring).1
  --> ⊢ AEStronglyMeasurable (fun a => ∫ (x : X), cos (inner ℝ x.1 a) * ρ x) volume
  · exact (StronglyMeasurable.integral_prod_right (f := fun (k : Space) (x : X) => cos (inner ℝ x.1 k) * ρ x)
      (Continuous.stronglyMeasurable (by fun_prop))).aestronglyMeasurable
  --> ⊢ ∀ᵐ (a : Space), (‖a‖ ^ 2)⁻¹ ≠ 0 ∧ ∫ (b : ℝ) in Ioi 0, rexp (-(b * ‖a‖ ^ 2)) = (‖a‖ ^ 2)⁻¹
  · filter_upwards [ae_ne_pt 0] with k hk
    --> k : Space;  hk : k ≠ 0  ⊢ (‖k‖ ^ 2)⁻¹ ≠ 0 ∧ ∫ (b : ℝ) in Ioi 0, rexp (-(b * ‖k‖ ^ 2)) = (‖k‖ ^ 2)⁻¹
    refine ⟨by positivity, ?_⟩
    --> ⊢ ∫ (b : ℝ) in Ioi 0, rexp (-(b * ‖k‖ ^ 2)) = (‖k‖ ^ 2)⁻¹
    have := integral_exp_mul_Ioi (a := -‖k‖ ^ 2) (neg_neg_of_pos (by positivity)) 0
    --> this : ∫ (x : ℝ) in Ioi 0, rexp (-‖k‖ ^ 2 * x) = -rexp (-‖k‖ ^ 2 * 0) / -‖k‖ ^ 2
    simpa [mul_comm] using this

def Cou (G : Space → ℝ) : ℝ := ∫ z : X, (‖z.1 - z.2‖ ^ 2)⁻¹ * (G z.1 * G z.2)

lemma coulomb_slices {f : X → ℝ} (hf : Good f) : Integrable (fun y => Cou fun p => Ht f (p, y)) ∧
    ∫ y, Cou (fun p => Ht f (p, y)) = 2 * π ^ 2 * Bf WU1 f f := by
  have hn : Nice fun z : Space × X => Ht f (z.2 + (z.1, 0)) * Ht f z.2 :=
    (hf.2.prod hf.2).comp (φ := fun z : Space × X => (z.2 + (z.1, 0), z.2)) (by fun_prop) 2 one_le_two fun z => by
      --> z : Space × X  ⊢ ‖z‖ ≤ 2 * ‖(z.2 + (z.1, 0), z.2)‖
      have h : ‖z.1‖ ≤ ‖z.2 + (z.1, 0)‖ + ‖z.2‖ := by
        have := norm_sub_le (z.2 + (z.1, 0)) z.2
        --> this : ‖z.2 + (z.1, 0) - z.2‖ ≤ ‖z.2 + (z.1, 0)‖ + ‖z.2‖
        rw [add_sub_cancel_left] at this
        --> this : ‖(z.1, 0)‖ ≤ ‖z.2 + (z.1, 0)‖ + ‖z.2‖
        exact (norm_fst_le (z.1, (0 : Space))).trans this
      have h1 := norm_fst_le (z.2 + (z.1, 0), z.2)
      --> h1 : ‖(z.2 + (z.1, 0), z.2).1‖ ≤ ‖(z.2 + (z.1, 0), z.2)‖
      have h2 := norm_snd_le (z.2 + (z.1, 0), z.2)
      --> h2 : ‖(z.2 + (z.1, 0), z.2).2‖ ≤ ‖(z.2 + (z.1, 0), z.2)‖
      apply max_le <;> linarith [norm_nonneg z.2]
  have hi := wt_inv2.integrable_prod volume hn
  --> hi : Integrable (fun x => (‖x.1‖ ^ 2)⁻¹ * (Ht f (x.2 + (x.1, 0)) * Ht f x.2)) (volume.prod volume)
  have e1 : ∀ k : Space, ∫ p : X, (‖k‖ ^ 2)⁻¹ * (Ht f (p + (k, 0)) * Ht f p) =
      (‖k‖ ^ 2)⁻¹ * ∫ x : X, cos (inner ℝ x.1 k) * (f x * f x) := fun k => by
    --> k : Space
    --> ⊢ ∫ (p : X), (‖k‖ ^ 2)⁻¹ * (Ht f (p + (k, 0)) * Ht f p) = (‖k‖ ^ 2)⁻¹ * ∫ (x : X), cos (inner ℝ x.1 k) * (f x * f x)
    rw [integral_const_mul, autocorr hf]; /-> ⊢ (‖k‖ ^ 2)⁻¹ * ∫ (x : X), cos (dot (k, 0) x) * (f x * f x) = … -/ simp only [dot, inner_zero_left, add_zero, real_inner_comm k]
  have h1 := hi.integral_prod_left
  --> h1 : Integrable (fun x => ∫ (y : X), (‖(x, y).1‖ ^ 2)⁻¹ * (Ht f ((x, y).2 + ((x, y).1, 0)) * Ht f (x, y).2)) volume
  have h2 := integral_prod _ hi
  --> h2 : ∫ (z : Space × X), (‖z.1‖ ^ 2)⁻¹ * (Ht f (z.2 + (z.1, 0)) * Ht f z.2) ∂volume.prod volume = ∫ (x : Space) (y : X), (‖(x, y).1‖ ^ 2)⁻¹ * (Ht f ((x, y).2 + ((x, y).1, 0)) * Ht f (x, y).2)
  simp only [e1] at h1 h2
  --> h1 : Integrable (fun x => (‖x‖ ^ 2)⁻¹ * ∫ (x_1 : X), cos (inner ℝ x_1.1 x) * (f x_1 * f x_1)) volume
  --> h2 : … = ∫ (x : Space), (‖x‖ ^ 2)⁻¹ * ∫ (x_1 : X), cos (inner ℝ x_1.1 x) * (f x_1 * f x_1)
  rw [coulomb_ft (hf.1.mul hf.1) h1] at h2
  --> h2 : … = ∫ (x : X), 2 * π ^ 2 * ‖x.1‖⁻¹ * (f x * f x)
  have mp := measurePreserving_prodAssoc (volume : Measure Space) (volume : Measure Space) (volume : Measure Space)
  --> mp : MeasurePreserving (⇑MeasurableEquiv.prodAssoc) ((volume.prod volume).prod volume) (volume.prod (volume.prod volume))
  have hj : Integrable (fun z : X × Space => (‖z.1.1‖ ^ 2)⁻¹ * (Ht f ((z.1.2, z.2) + (z.1.1, 0)) * Ht f (z.1.2, z.2)))
      (volume.prod volume) := mp.integrable_comp_of_integrable hi
  have e2 : ∀ y, Cou (fun p => Ht f (p, y)) = ∫ z : X, (‖z.1‖ ^ 2)⁻¹ * (Ht f ((z.2, y) + (z.1, 0)) * Ht f (z.2, y)) := fun y => by
    --> y : Space
    --> ⊢ (Cou fun p => Ht f (p, y)) = ∫ (z : X), (‖z.1‖ ^ 2)⁻¹ * (Ht f ((z.2, y) + (z.1, 0)) * Ht f (z.2, y))
    rw [Cou, ← rel_mp.integral_comp']
    --> ⊢ ∫ (x : X), (‖(rel x).1 - (rel x).2‖ ^ 2)⁻¹ * (Ht f ((rel x).1, y) * Ht f ((rel x).2, y)) = …
    simp only [rel_apply, add_sub_cancel_right]
    --> ⊢ ∫ (x : X), (‖x.1‖ ^ 2)⁻¹ * (Ht f (x.1 + x.2, y) * Ht f (x.2, y)) = …
    simp only [Prod.mk_add_mk, add_zero, add_comm]
  simp only [e2]
  --> ⊢ Integrable (fun y => ∫ (z : X), (‖z.1‖ ^ 2)⁻¹ * (Ht f ((z.2, y) + (z.1, 0)) * Ht f (z.2, y))) volume ∧ ∫ (y : Space) (z : X), (‖z.1‖ ^ 2)⁻¹ * (Ht f ((z.2, y) + (z.1, 0)) * Ht f (z.2, y)) = 2 * π ^ 2 * Bf WU1 f f
  refine ⟨hj.integral_prod_right, (integral_prod_symm _ hj).symm.trans (Eq.trans ?_ (h2.trans ?_))⟩
  --> ⊢ ∫ (z : X × Space), (‖z.1.1‖ ^ 2)⁻¹ * (Ht f ((z.1.2, z.2) + (z.1.1, 0)) * Ht f (z.1.2, z.2)) ∂volume.prod volume = ∫ (z : Space × X), (‖z.1‖ ^ 2)⁻¹ * (Ht f (z.2 + (z.1, 0)) * Ht f z.2) ∂volume.prod volume
  · exact mp.integral_comp' (fun z : Space × X => (‖z.1‖ ^ 2)⁻¹ * (Ht f (z.2 + (z.1, 0)) * Ht f z.2))
  --> ⊢ ∫ (x : X), 2 * π ^ 2 * ‖x.1‖⁻¹ * (f x * f x) = 2 * π ^ 2 * Bf WU1 f f
  · simp only [Bf, ← integral_const_mul, mul_assoc]

/-- The Yukawa function. -/
def Yk (k p : ℝ) : ℝ := (k ^ 2 + p ^ 2)⁻¹

lemma arctan_top {k : ℝ} (hk : 0 < k) : Tendsto (fun r => arctan (r / k)) atTop (𝓝 (π / 2)) :=
  (tendsto_nhds_of_tendsto_nhdsWithin tendsto_arctan_atTop).comp (tendsto_id.atTop_div_const hk)

lemma yukawa_dot {k m : ℝ} (hk : 0 < k) (hm : 0 < m) : ∫ q : Space, Yk k ‖q‖ * Yk m ‖q‖ = 2 * π ^ 2 / (k + m) := by
  rw [radial fun r => Yk k r * Yk m r]
  --> ⊢ 4 * π * ∫ (r : ℝ) in Ioi 0, r ^ 2 * (Yk k r * Yk m r) = 2 * π ^ 2 / (k + m)
  unfold Yk
  --> ⊢ 4 * π * ∫ (r : ℝ) in Ioi 0, r ^ 2 * ((k ^ 2 + r ^ 2)⁻¹ * (m ^ 2 + r ^ 2)⁻¹) = 2 * π ^ 2 / (k + m)
  rcases eq_or_ne k m with rfl | h
  --> hm : 0 < k
  --> ⊢ 4 * π * ∫ (r : ℝ) in Ioi 0, r ^ 2 * ((k ^ 2 + r ^ 2)⁻¹ * (k ^ 2 + r ^ 2)⁻¹) = 2 * π ^ 2 / (k + k)
  · have t : Tendsto (fun r : ℝ => r / (k ^ 2 + r ^ 2)) atTop (𝓝 0) := by
      refine squeeze_zero' ?_ ?_ tendsto_inv_atTop_zero <;> filter_upwards [eventually_gt_atTop 0] with r hr
      --> r : ℝ;  hr : 0 < r  ⊢ 0 ≤ r / (k ^ 2 + r ^ 2)
      · positivity
      --> r : ℝ;  hr : 0 < r  ⊢ r / (k ^ 2 + r ^ 2) ≤ r⁻¹
      · field_simp; /-> ⊢ r ^ 2 ≤ k ^ 2 + r ^ 2 -/ nlinarith
    rw [integral_Ioi_of_hasDerivAt_of_nonneg' (fun r _ => ?_) (fun r _ => by positivity)
      ((((arctan_top hk).div_const k).sub t).div_const 2)]
    --> ⊢ 4 * π * ((π / 2 / k - 0) / 2 - (arctan (0 / k) / k - 0 / (k ^ 2 + 0 ^ 2)) / 2) = 2 * π ^ 2 / (k + k)
    · simp; field_simp; /-> ⊢ 4 * (1 + 1) = 2 ^ 3 -/ ring
    --> r : ℝ;  x✝ : r ∈ Ici 0
    --> ⊢ HasDerivAt (fun a => (arctan (a / k) / k - a / (k ^ 2 + a ^ 2)) / 2) (r ^ 2 * …) r
    · refine ((((((hasDerivAt_id' r).div_const k).arctan).div_const k).fun_sub ((hasDerivAt_id' r).fun_div
        ((hasDerivAt_pow 2 r).const_add (k ^ 2)) (by positivity))).div_const 2).congr_deriv ?_
      --> ⊢ (1 / (1 + (r / k) ^ 2) * (1 / k) / k - (1 * (k ^ 2 + r ^ 2) - r * (↑2 * r ^ (2 - 1))) / (k ^ 2 + r ^ 2) ^ 2) / 2 = r ^ 2 * …
      norm_num; field_simp; /-> ⊢ k ^ 2 + r ^ 2 - (k ^ 2 + r ^ 2 - r ^ 2 * 2) = r ^ 2 * 2 -/ ring
  --> h : k ≠ m
  · have h' := sub_ne_zero.2 h
    --> h' : k - m ≠ 0
    rw [integral_Ioi_of_hasDerivAt_of_nonneg' (fun r _ => ?_) (fun r _ => by positivity)
      ((((arctan_top hk).const_mul k).sub ((arctan_top hm).const_mul m)).div_const ((k - m) * (k + m)))]
    --> ⊢ 4 * π * ((k * (π / 2) - m * (π / 2)) / ((k - m) * (k + m)) - (k * arctan (0 / k) - m * arctan (0 / m)) / ((k - m) * (k + m))) = 2 * π ^ 2 / (k + m)
    · simp; field_simp; ring
    --> r : ℝ;  x✝ : r ∈ Ici 0
    --> ⊢ HasDerivAt (fun a => (k * arctan (a / k) - m * arctan (a / m)) / ((k - m) * (k + m))) (r ^ 2 * …) r
    · refine ((((((hasDerivAt_id' r).div_const k).arctan).const_mul k).fun_sub
        ((((hasDerivAt_id' r).div_const m).arctan).const_mul m)).div_const _).congr_deriv ?_
      --> ⊢ (k * (1 / (1 + (r / k) ^ 2) * (1 / k)) - m * (1 / (1 + (r / m) ^ 2) * (1 / m))) / ((k - m) * (k + m)) = r ^ 2 * …
      field_simp; /-> ⊢ k ^ 2 * (m ^ 2 + r ^ 2) - (k ^ 2 + r ^ 2) * m ^ 2 = r ^ 2 * (k - m) * (k + m) -/ ring

lemma feynman {A B : ℝ} (hA : 0 < A) (hB : 0 < B) : ∫ s in Ioi (0 : ℝ), ((B + s * A) ^ 2)⁻¹ = A⁻¹ * B⁻¹ := by
  have t : Tendsto (fun s : ℝ => (B + s * A)⁻¹) atTop (𝓝 0) :=
    (tendsto_atTop_add_const_left _ B (tendsto_id.atTop_mul_const hA)).inv_tendsto_atTop
  rw [integral_Ioi_of_hasDerivAt_of_nonneg' (fun r (hr : 0 ≤ r) => ?_) (fun r _ => by positivity) (t.const_mul (-A⁻¹))]
  --> ⊢ -A⁻¹ * 0 - -A⁻¹ * (B + 0 * A)⁻¹ = A⁻¹ * B⁻¹
  · simp
  --> r : ℝ;  hr : 0 ≤ r  ⊢ HasDerivAt (fun x => -A⁻¹ * (B + x * A)⁻¹) ((B + r * A) ^ 2)⁻¹ r
  · refine (((((hasDerivAt_id' r).mul_const A).const_add B).fun_inv (by positivity)).const_mul _).congr_deriv ?_
    --> ⊢ -A⁻¹ * (-(1 * A) / (B + r * A) ^ 2) = ((B + r * A) ^ 2)⁻¹
    field_simp

lemma yukawa_conv {k : ℝ} (hk : 0 < k) {p : Space} (hp : p ≠ 0) :
    ∫ q, (‖p - q‖ ^ 2)⁻¹ * Yk k ‖q‖ = 2 * π ^ 2 * (arctan (‖p‖ / k) / ‖p‖) := by
  have hp' := norm_pos_iff.2 hp
  --> hp' : 0 < ‖p‖
  let K : ℝ → ℝ := fun s => π ^ 2 / ((1 + s) * √(k ^ 2 + s * (k ^ 2 + ‖p‖ ^ 2)))
  have t : Tendsto (fun s : ℝ => 2 * π ^ 2 / ‖p‖ * arctan (√(k ^ 2 + s * (k ^ 2 + ‖p‖ ^ 2)) / ‖p‖)) atTop _ :=
    ((arctan_top hp').comp (tendsto_sqrt_atTop.comp (tendsto_atTop_add_const_left _ (k ^ 2)
      (tendsto_id.atTop_mul_const (r := k ^ 2 + ‖p‖ ^ 2) (by positivity))))).const_mul _
  --> t : Tendsto (fun s => 2 * π ^ 2 / ‖p‖ * arctan (√(k ^ 2 + s * (k ^ 2 + ‖p‖ ^ 2)) / ‖p‖)) atTop (𝓝 (2 * π ^ 2 / ‖p‖ * (π / 2)))
  have d : ∀ s ∈ Ici (0 : ℝ), HasDerivAt (fun s : ℝ => 2 * π ^ 2 / ‖p‖ * arctan (√(k ^ 2 + s * (k ^ 2 + ‖p‖ ^ 2)) / ‖p‖)) (K s * 1) s := by
    intro s (hs : 0 ≤ s)
    --> s : ℝ;  hs : 0 ≤ s
    refine ((((((hasDerivAt_id' s).mul_const _).const_add _).sqrt (by positivity)).div_const _).arctan.const_mul _).congr_deriv ?_
    --> ⊢ 2 * π ^ 2 / ‖p‖ * (1 / (1 + … ^ 2) * (1 * (k ^ 2 + ‖p‖ ^ 2) / (2 * √(k ^ 2 + s * (k ^ 2 + ‖p‖ ^ 2))) / ‖p‖)) = K s * 1
    simp only [K]
    --> ⊢ … = π ^ 2 / ((1 + s) * √(k ^ 2 + s * (k ^ 2 + ‖p‖ ^ 2))) * 1
    rw [div_pow, sq_sqrt (by positivity)]
    --> ⊢ 2 * π ^ 2 / ‖p‖ * (1 / (1 + (k ^ 2 + s * (k ^ 2 + ‖p‖ ^ 2)) / ‖p‖ ^ 2) * …) = …
    field_simp; /-> ⊢ (k ^ 2 + ‖p‖ ^ 2) * (1 + s) = ‖p‖ ^ 2 + (k ^ 2 + s * (k ^ 2 + ‖p‖ ^ 2)) -/ ring
  have n : ∀ s ∈ Ioi (0 : ℝ), 0 ≤ K s * 1 := fun s (hs : 0 < s) => by positivity
  have h := mix (volume.restrict (Ioi (0 : ℝ))) volume (fun s (q : Space) => ((k ^ 2 + ‖q‖ ^ 2 + s * ‖p - q‖ ^ 2) ^ 2)⁻¹)
    (K := K) (φ := fun _ => 1) (by fun_prop) aestronglyMeasurable_const (fun _ _ => by positivity) ?_
    (integrableOn_Ioi_deriv_of_nonneg' d n t)
  --> h : ∫ (a : ℝ) in Ioi 0, K a * 1 = ∫ (b : Space), ∫ (a : ℝ) in Ioi 0, ((k ^ 2 + ‖b‖ ^ 2 + a * ‖p - b‖ ^ 2) ^ 2)⁻¹ * 1
  · rw [integral_Ioi_of_hasDerivAt_of_nonneg' d n t] at h
    --> h : 2 * π ^ 2 / ‖p‖ * (π / 2) - 2 * π ^ 2 / ‖p‖ * arctan (√(k ^ 2 + 0 * (k ^ 2 + ‖p‖ ^ 2)) / ‖p‖) = …
    refine Eq.trans (integral_congr_ae ?_) (h.symm.trans ?_)
    --> ⊢ (fun q => (‖p - q‖ ^ 2)⁻¹ * Yk k ‖q‖) =ᵐ[volume] fun a => ∫ (a_1 : ℝ) in Ioi 0, ((k ^ 2 + ‖a‖ ^ 2 + a_1 * ‖p - a‖ ^ 2) ^ 2)⁻¹ * 1
    · filter_upwards [ae_ne_pt p] with q hq
      --> q : Space;  hq : q ≠ p
      --> ⊢ (‖p - q‖ ^ 2)⁻¹ * Yk k ‖q‖ = ∫ (a : ℝ) in Ioi 0, ((k ^ 2 + ‖q‖ ^ 2 + a * ‖p - q‖ ^ 2) ^ 2)⁻¹ * 1
      have := sub_ne_zero.2 hq.symm
      --> this : p - q ≠ 0
      simp only [mul_one]
      --> ⊢ (‖p - q‖ ^ 2)⁻¹ * Yk k ‖q‖ = ∫ (a : ℝ) in Ioi 0, ((k ^ 2 + ‖q‖ ^ 2 + a * ‖p - q‖ ^ 2) ^ 2)⁻¹
      rw [feynman (by positivity) (by positivity), Yk]
    --> ⊢ 2 * π ^ 2 / ‖p‖ * (π / 2) - 2 * π ^ 2 / ‖p‖ * arctan (√(k ^ 2 + 0 * (k ^ 2 + ‖p‖ ^ 2)) / ‖p‖) = …
    · rw [← inv_div k, arctan_inv_of_pos (by positivity), zero_mul, add_zero, sqrt_sq hk.le]; /-> ⊢ 2 * π ^ 2 / ‖p‖ * (π / 2) - 2 * π ^ 2 / ‖p‖ * arctan (k / ‖p‖) = 2 * π ^ 2 * ((π / 2 - arctan (k / ‖p‖)) / ‖p‖) -/ ring
  --> ⊢ ∀ᵐ (a : ℝ) ∂volume.restrict (Ioi 0), K a ≠ 0 ∧ ∫ (b : Space), ((k ^ 2 + ‖b‖ ^ 2 + a * ‖p - b‖ ^ 2) ^ 2)⁻¹ = K a
  · filter_upwards [ae_restrict_mem measurableSet_Ioi] with s (hs : 0 < s)
    --> s : ℝ;  hs : 0 < s  ⊢ K s ≠ 0 ∧ ∫ (b : Space), ((k ^ 2 + ‖b‖ ^ 2 + s * ‖p - b‖ ^ 2) ^ 2)⁻¹ = K s
    refine ⟨by positivity, ?_⟩
    --> ⊢ ∫ (b : Space), ((k ^ 2 + ‖b‖ ^ 2 + s * ‖p - b‖ ^ 2) ^ 2)⁻¹ = K s
    have hm : 0 < √(k ^ 2 + s * (k ^ 2 + ‖p‖ ^ 2)) / (1 + s) := by positivity
    have h := congrArg (· / (1 + s) ^ 2) (yukawa_dot hm hm)
    --> h : (∫ (q : Space), Yk (√(k ^ 2 + s * (k ^ 2 + ‖p‖ ^ 2)) / (1 + s)) ‖q‖ * Yk (√(k ^ 2 + s * (k ^ 2 + ‖p‖ ^ 2)) / (1 + s)) ‖q‖) / (1 + s) ^ 2 = 2 * π ^ 2 / (√(k ^ 2 + s * (k ^ 2 + ‖p‖ ^ 2)) / (1 + s) + √(k ^ 2 + s * (k ^ 2 + ‖p‖ ^ 2)) / (1 + s)) / (1 + s) ^ 2
    simp only [← integral_div] at h
    --> h : ∫ (a : Space), Yk … ‖a‖ * Yk … ‖a‖ / (1 + s) ^ 2 = …
    rw [← integral_add_right_eq_self _ ((s / (1 + s)) • p)]
    --> ⊢ ∫ (x : Space), ((k ^ 2 + ‖x + (s / (1 + s)) • p‖ ^ 2 + s * ‖p - (x + (s / (1 + s)) • p)‖ ^ 2) ^ 2)⁻¹ ∂volume = K s
    refine Eq.trans ?_ (h.trans ?_)
    --> ⊢ … = ∫ (a : Space), Yk (√(k ^ 2 + s * (k ^ 2 + ‖p‖ ^ 2)) / (1 + s)) ‖a‖ * Yk (√(k ^ 2 + s * (k ^ 2 + ‖p‖ ^ 2)) / (1 + s)) ‖a‖ / (1 + s) ^ 2
    · congr 1; ext q
      --> q : Space
      --> ⊢ ((k ^ 2 + ‖q + (s / (1 + s)) • p‖ ^ 2 + s * ‖p - (q + (s / (1 + s)) • p)‖ ^ 2) ^ 2)⁻¹ = Yk … ‖q‖ * Yk … ‖q‖ / (1 + s) ^ 2
      have e : k ^ 2 + ‖q + (s / (1 + s)) • p‖ ^ 2 + s * ‖p - (q + (s / (1 + s)) • p)‖ ^ 2 =
          (1 + s) * ((√(k ^ 2 + s * (k ^ 2 + ‖p‖ ^ 2)) / (1 + s)) ^ 2 + ‖q‖ ^ 2) := by
        rw [div_pow, sq_sqrt (by positivity)]
        --> ⊢ … = (1 + s) * ((k ^ 2 + s * (k ^ 2 + ‖p‖ ^ 2)) / (1 + s) ^ 2 + ‖q‖ ^ 2)
        simp only [norm_sub_sq_real, norm_add_sq_real, inner_add_right, inner_smul_right, norm_smul, mul_pow,
          Real.norm_eq_abs, sq_abs, real_inner_self_eq_norm_sq, real_inner_comm p q]
        --> ⊢ k ^ 2 + (‖q‖ ^ 2 + 2 * (s / (1 + s) * inner ℝ p q) + (s / (1 + s)) ^ 2 * ‖p‖ ^ 2) + s * (‖p‖ ^ 2 - 2 * (inner ℝ p q + s / (1 + s) * ‖p‖ ^ 2) + (‖q‖ ^ 2 + 2 * (s / (1 + s) * inner ℝ p q) + (s / (1 + s)) ^ 2 * ‖p‖ ^ 2)) = …
        field_simp; /-> ⊢ k ^ 2 * (1 + s) ^ 2 + ((1 + s) * (‖q‖ ^ 2 * (1 + s) + 2 * s * inner ℝ p q) + s ^ 2 * ‖p‖ ^ 2) + s * ((1 + s) * ((1 + s) * ‖p‖ ^ 2 - 2 * ((1 + s) * inner ℝ p q + s * ‖p‖ ^ 2)) + ((1 + s) * (‖q‖ ^ 2 * (1 + s) + 2 * s * inner ℝ p q) + s ^ 2 * ‖p‖ ^ 2)) = (1 + s) * (k ^ 2 + s * (k ^ 2 + ‖p‖ ^ 2) + ‖q‖ ^ 2 * (1 + s) ^ 2) -/ ring
      rw [e, Yk, mul_pow, mul_inv, ← inv_pow, ← inv_pow, div_eq_mul_inv _ (_ ^ 2), ← inv_pow]; /-> ⊢ (1 + s)⁻¹ ^ 2 * (… ^ 2 + ‖q‖ ^ 2)⁻¹ ^ 2 = (… ^ 2 + ‖q‖ ^ 2)⁻¹ * ((√(k ^ 2 + s * (k ^ 2 + ‖p‖ ^ 2)) / (1 + s)) ^ 2 + ‖q‖ ^ 2)⁻¹ * (1 + s)⁻¹ ^ 2 -/ ring
    --> ⊢ 2 * π ^ 2 / (√(k ^ 2 + s * (k ^ 2 + ‖p‖ ^ 2)) / (1 + s) + √(k ^ 2 + s * (k ^ 2 + ‖p‖ ^ 2)) / (1 + s)) / (1 + s) ^ 2 = K s
    · simp only [K]; field_simp; /-> ⊢ 2 = 1 + 1 -/ ring

/-! ## A spectral gap, from a Schur test in momentum space -/
lemma int_mul {α : Type} [MeasurableSpace α] {μ : Measure α} {f g : α → ℝ} (mf : Measurable f) (mg : Measurable g)
    (hf : Integrable (fun x => f x * f x) μ) (hg : Integrable (fun x => g x * g x) μ) : Integrable (fun x => f x * g x) μ :=
  (hf.add hg).mono' (mf.mul mg).aestronglyMeasurable (ae_of_all _ fun x => by
    --> ⊢ ‖f x * g x‖ ≤ ((fun x => f x * f x) + fun x => g x * g x) x
    rw [Real.norm_eq_abs, abs_le, Pi.add_apply]
    --> ⊢ -(f x * f x + g x * g x) ≤ f x * g x ∧ f x * g x ≤ f x * f x + g x * g x
    constructor <;> nlinarith [sq_nonneg (f x + g x), sq_nonneg (f x - g x)])

/-- The energy of one electron around the charge `z`, in momentum space. -/
def Q1 (z : ℝ) (G : Space → ℝ) : ℝ := (∫ p, Tr ‖p‖ * (G p * G p)) - z / (2 * π ^ 2) * Cou G

def Weight (h : Space → ℝ) : Prop := Continuous h ∧ ∃ ε, 0 < ε ∧ ∀ p, ε * Yk 1 ‖p‖ ≤ h p

/-- `h` is a supersolution for the Coulomb kernel, less a kernel that takes it to `2 π² m`. -/
def Super (h m : Space → ℝ) (z e : ℝ) : Prop := ∀ p ≠ 0, ∃ v, HasI volume (fun q => (‖p - q‖ ^ 2)⁻¹ * h q) v ∧
  v - 2 * π ^ 2 * m p ≤ 2 * π ^ 2 / z * (Tr ‖p‖ - e) * h p

section
variable {h u G : Space → ℝ} {z e : ℝ}
lemma Weight.pos (S : Weight h) (p : Space) : 0 < h p := by
  obtain ⟨ε, h0, h1⟩ := S.2
  --> ε : ℝ;  h0 : 0 < ε;  h1 : ∀ (p : Space), ε * Yk 1 ‖p‖ ≤ h p
  exact lt_of_lt_of_le (by unfold Yk; positivity) (h1 p)

lemma schur (S : Weight h) (hz : 0 < z) (hG : Nice G) {k φ : X → ℝ} (km : Measurable k) (k0 : ∀ᵐ x, 0 ≤ k x) (ks : ∀ x, k x.swap = k x)
    (row : ∀ p ≠ 0, ∃ v, HasI volume (fun q => k (p, q) * h q) v ∧ v ≤ 2 * π ^ 2 / z * (Tr ‖p‖ - e) * h p)
    (iC : HasI volume φ (Cou G)) (hφ : ∀ᵐ x, φ x ≤ k x * |G x.1 * G x.2|) : e * ∫ p, G p * G p ≤ Q1 z G := by
  have hc := S.1; have gc := hG.1
  --> hc : Continuous h;  gc : Continuous G
  have iN : HasI volume _ _ := hasI (hG.mul hG).integrable
  --> iN : HasI volume (fun x => G x * G x) (∫ (x : Space), G x * G x)
  have iT := ((hasI (wt_T.integrable (hG.mul hG))).sub (iN.mul e)).mul (2 * π ^ 2 / z)
  --> iT : HasI volume (fun x => 2 * π ^ 2 / z * (Tr ‖x‖ * (G x * G x) - e * (G x * G x))) (2 * π ^ 2 / z * ((∫ (x : Space), Tr ‖x‖ * (G x * G x)) - e * ∫ (x : Space), G x * G x))
  let A : X → ℝ := fun x => k x * h x.2 * ((h x.1)⁻¹ * (G x.1 * G x.1))
  have A0 : ∀ᵐ p, ∀ᵐ q, 0 ≤ A (p, q) := Measure.ae_ae_of_ae_prod (p := fun x => 0 ≤ A x) (k0.mono fun x _ => by
    --> x : X;  x✝ : 0 ≤ k x  ⊢ 0 ≤ A x
    have := S.pos x.1; have := S.pos x.2; have := mul_self_nonneg (G x.1); /-> this✝¹ : 0 < h x.1;  this✝ : 0 < h x.2;  this : 0 ≤ G x.1 * G x.1 -/ positivity)
  have Am : AEStronglyMeasurable A (volume.prod volume) := Measurable.aestronglyMeasurable (by fun_prop)
  have Ale : ∀ᵐ p, Integrable (fun q => A (p, q)) ∧ ∫ q, A (p, q) ≤ 2 * π ^ 2 / z * (Tr ‖p‖ * (G p * G p) - e * (G p * G p)) := by
    filter_upwards [ae_ne_pt 0] with p hp
    --> p : Space;  hp : p ≠ 0
    have := S.pos p; have := mul_self_nonneg (G p)
    --> this✝ : 0 < h p;  this : 0 ≤ G p * G p
    obtain ⟨v, a, b⟩ := row p hp
    --> v : ℝ;  a : HasI volume (fun q => k (p, q) * h q) v;  b : v ≤ 2 * π ^ 2 / z * (Tr ‖p‖ - e) * h p
    simp only [A]
    --> ⊢ Integrable (fun q => k (p, q) * h q * ((h p)⁻¹ * (G p * G p))) volume ∧ ∫ (q : Space), k (p, q) * h q * ((h p)⁻¹ * (G p * G p)) ≤ …
    rw [integral_mul_const, a.2]
    --> ⊢ … ∧ v * ((h p)⁻¹ * (G p * G p)) ≤ …
    refine ⟨a.1.mul_const _, (mul_le_mul_of_nonneg_right b (by positivity)).trans_eq ?_⟩
    --> ⊢ 2 * π ^ 2 / z * (Tr ‖p‖ - e) * h p * ((h p)⁻¹ * (G p * G p)) = …
    field_simp
  have Ai : Integrable A (volume.prod volume) := by
    refine (integrable_prod_iff Am).2 ⟨Ale.mono fun _ a => a.1, iT.1.mono' Am.norm.integral_prod_right' ?_⟩
    --> ⊢ ∀ᵐ (a : Space), ‖∫ (y : Space), ‖A (a, y)‖‖ ≤ 2 * π ^ 2 / z * (Tr ‖a‖ * (G a * G a) - e * (G a * G a))
    filter_upwards [A0, Ale] with p a b
    --> p : Space;  a : ∀ᵐ (q : Space), 0 ≤ A (p, q)
    --> b : Integrable (fun q => A (p, q)) volume ∧ ∫ (q : Space), A (p, q) ≤ 2 * π ^ 2 / z * (Tr ‖p‖ * (G p * G p) - e * (G p * G p))
    --> ⊢ ‖∫ (y : Space), ‖A (p, y)‖‖ ≤ 2 * π ^ 2 / z * (Tr ‖p‖ * (G p * G p) - e * (G p * G p))
    rw [integral_congr_ae (a.mono fun _ => Real.norm_of_nonneg), Real.norm_of_nonneg (integral_nonneg_of_ae a)]
    --> ⊢ ∫ (x : Space), A (p, x) ≤ 2 * π ^ 2 / z * (Tr ‖p‖ * (G p * G p) - e * (G p * G p))
    exact b.2
  have h1 := (hasI Ai.integral_prod_left).le iT (Ale.mono fun _ a => a.2)
  --> h1 : ∫ (x : Space) (y : Space), A (x, y) ≤ 2 * π ^ 2 / z * ((∫ (x : Space), Tr ‖x‖ * (G x * G x)) - e * ∫ (x : Space), G x * G x)
  have iA : HasI volume A _ := ⟨Ai, integral_prod _ Ai⟩
  --> iA : HasI volume A (∫ (x : Space) (y : Space), A (x, y))
  have h2 := (iC.mul 2).le (iA.add iA.swap) (by
    --> ⊢ ∀ᵐ (x : X), 2 * φ x ≤ A x + A (Prod.swap x)
    filter_upwards [k0, hφ] with x k0 hx
    --> x : X;  k0 : 0 ≤ k x;  hx : φ x ≤ k x * |G x.1 * G x.2|
    have a := S.pos x.1; have b := S.pos x.2
    --> a : 0 < h x.1;  b : 0 < h x.2
    have k := mul_nonneg k0 (show 0 ≤ (|G x.1| * h x.2 - |G x.2| * h x.1) ^ 2 / (h x.1 * h x.2) by positivity)
    --> km : Measurable k✝;  k0✝ : ∀ᵐ (x : X), 0 ≤ k✝ x;  ks : ∀ (x : X), k✝ (Prod.swap x) = k✝ x
    --> row : ∀ (p : Space), p ≠ 0 → ∃ v, HasI volume (fun q => k✝ (p, q) * h q) v ∧ v ≤ 2 * π ^ 2 / z * (Tr ‖p‖ - e) * h p
    --> hφ : ∀ᵐ (x : X), φ x ≤ k✝ x * |G x.1 * G x.2|;  k0 : 0 ≤ k✝ x;  hx : φ x ≤ k✝ x * |G x.1 * G x.2|
    --> k : 0 ≤ k✝ x * ((|G x.1| * h x.2 - |G x.2| * h x.1) ^ 2 / (h x.1 * h x.2))
    rw [show (|G x.1| * h x.2 - |G x.2| * h x.1) ^ 2 / (h x.1 * h x.2) =
      h x.2 * (h x.1)⁻¹ * |G x.1| ^ 2 + h x.1 * (h x.2)⁻¹ * |G x.2| ^ 2 - 2 * |G x.1| * |G x.2| by field_simp; ring, sq_abs, sq_abs] at k
    --> k : 0 ≤ k✝ x * (h x.2 * (h x.1)⁻¹ * G x.1 ^ 2 + h x.1 * (h x.2)⁻¹ * G x.2 ^ 2 - 2 * |G x.1| * |G x.2|)
    rw [abs_mul] at hx
    --> hx : φ x ≤ k✝ x * (|G x.1| * |G x.2|)
    simp only [A, Prod.fst_swap, Prod.snd_swap, ks]
    --> ⊢ 2 * φ x ≤ k✝ x * h x.2 * ((h x.1)⁻¹ * (G x.1 * G x.1)) + k✝ x * h x.1 * ((h x.2)⁻¹ * (G x.2 * G x.2))
    linarith)
  --> h2 : 2 * Cou G ≤ (∫ (x : Space) (y : Space), A (x, y)) + ∫ (x : Space) (y : Space), A (x, y)
  have h3 : z / (2 * π ^ 2) * Cou G ≤ (∫ p, Tr ‖p‖ * (G p * G p)) - e * ∫ p, G p * G p := by
    rw [← inv_div, inv_mul_le_iff₀ (by positivity)]; /-> ⊢ Cou G ≤ 2 * π ^ 2 / z * ((∫ (p : Space), Tr ‖p‖ * (G p * G p)) - e * ∫ (p : Space), G p * G p) -/ linarith
  unfold Q1; /-> ⊢ e * ∫ (p : Space), G p * G p ≤ (∫ (p : Space), Tr ‖p‖ * (G p * G p)) - z / (2 * π ^ 2) * Cou G -/ linarith

lemma cou_has (hG : Nice G) : HasI volume (fun x : X => (‖x.1 - x.2‖ ^ 2)⁻¹ * (G x.1 * G x.2)) (Cou G) :=
  hasI (wt_inv2.sub _ (hG.prod hG))

lemma cou_plus (hG : Nice G) : HasI volume (fun x : X => (‖x.1 + x.2‖ ^ 2)⁻¹ * (G x.1 * G (-x.2))) (Cou G) := by
  let e : X ≃ᵐ X := (MeasurableEquiv.refl Space).prodCongr (MeasurableEquiv.neg Space)
  have mp : MeasurePreserving e volume volume := (MeasurePreserving.id volume).prod (Measure.measurePreserving_neg volume)
  refine HasI.congr ⟨mp.integrable_comp_of_integrable (cou_has hG).1,
    mp.integral_comp' fun x : X => (‖x.1 - x.2‖ ^ 2)⁻¹ * (G x.1 * G x.2)⟩ fun x => ?_
  --> x : X
  --> ⊢ ((fun x => (‖x.1 - x.2‖ ^ 2)⁻¹ * (G x.1 * G x.2)) ∘ ⇑e) x = (‖x.1 + x.2‖ ^ 2)⁻¹ * (G x.1 * G (-x.2))
  rw [← sub_neg_eq_add]; /-> ⊢ ((fun x => (‖x.1 - x.2‖ ^ 2)⁻¹ * (G x.1 * G x.2)) ∘ ⇑e) x = (‖x.1 - -x.2‖ ^ 2)⁻¹ * (G x.1 * G (-x.2)) -/ rfl

lemma row_plus {p : Space} {v : ℝ} (ev : ∀ q, h (-q) = h q) (a : HasI volume (fun q => (‖p - q‖ ^ 2)⁻¹ * h q) v) :
    HasI volume (fun q => (‖p + q‖ ^ 2)⁻¹ * h q) v :=
  HasI.congr ⟨a.1.comp_neg, (integral_neg_eq_self (fun q => (‖p - q‖ ^ 2)⁻¹ * h q) volume).trans a.2⟩ fun q => by simp only [sub_neg_eq_add, ev]

lemma ae_both : ∀ᵐ x : X, 0 < ‖x.1 - x.2‖ ^ 2 ∧ 0 < ‖x.1 + x.2‖ ^ 2 := by
  filter_upwards [ae_sub, rel_mp.quasiMeasurePreserving.ae ae_fst] with x a b
  --> x : X;  a : x.1 - x.2 ≠ 0;  b : (rel x).1 ≠ 0
  have b : x.1 + x.2 ≠ 0 := by rwa [rel_apply] at b
  exact ⟨by positivity, by positivity⟩

lemma test_all (S : Weight h) (hz : 0 < z) (T : Super h (fun _ => 0) z e) (hG : Nice G) : e * ∫ p, G p * G p ≤ Q1 z G :=
  schur S hz hG (k := fun x => (‖x.1 - x.2‖ ^ 2)⁻¹) (by fun_prop) (ae_of_all _ fun _ => by positivity) (fun x => by simp [norm_sub_rev])
    (fun p hp => by simpa only [mul_zero, sub_zero] using T p hp) (cou_has hG)
    (ae_of_all _ fun x => mul_le_mul_of_nonneg_left (le_abs_self _) (by positivity))

lemma test_even (S : Weight h) (ev : ∀ q, h (-q) = h q) (hz : 0 < z) {I J : ℝ} (T : Super h (fun p => u p * I) z e) (uw : Wt u)
    (u0 : ∀ p, 0 ≤ u p) (ker : ∀ p q, u p * u q * (‖p‖ ^ 2 + ‖q‖ ^ 2) ≤ 1) (iJ : HasI volume (fun q => u q * h q) J)
    (hI : 2 * π ^ 2 * I ≤ J) (hG : Nice G) (par : ∀ q, G (-q) = G q) (orth : ∫ p, u p * G p = 0) : e * ∫ p, G p * G p ≤ Q1 z G := by
  have um := uw.1
  --> um : Measurable u
  let k : X → ℝ := fun x => ((‖x.1 - x.2‖ ^ 2)⁻¹ + (‖x.1 + x.2‖ ^ 2)⁻¹) / 2 - u x.1 * u x.2
  have k0 : ∀ᵐ x, 0 ≤ k x := ae_both.mono fun x ⟨a, b⟩ => by
    --> x : X;  x✝ : 0 < ‖x.1 - x.2‖ ^ 2 ∧ 0 < ‖x.1 + x.2‖ ^ 2;  a : 0 < ‖x.1 - x.2‖ ^ 2
    --> b : 0 < ‖x.1 + x.2‖ ^ 2  ⊢ 0 ≤ k x
    have c := ker x.1 x.2
    --> c : u x.1 * u x.2 * (‖x.1‖ ^ 2 + ‖x.2‖ ^ 2) ≤ 1
    rw [show ‖x.1‖ ^ 2 + ‖x.2‖ ^ 2 = (‖x.1 - x.2‖ ^ 2 + ‖x.1 + x.2‖ ^ 2) / 2 by rw [norm_sub_sq_real, norm_add_sq_real]; ring] at c
    --> c : u x.1 * u x.2 * ((‖x.1 - x.2‖ ^ 2 + ‖x.1 + x.2‖ ^ 2) / 2) ≤ 1
    simp only [k]
    --> ⊢ 0 ≤ ((‖x.1 - x.2‖ ^ 2)⁻¹ + (‖x.1 + x.2‖ ^ 2)⁻¹) / 2 - u x.1 * u x.2
    generalize ‖x.1 - x.2‖ ^ 2 = s, ‖x.1 + x.2‖ ^ 2 = t at *
    --> s t : ℝ;  x✝ : 0 < s ∧ 0 < t;  a : 0 < s;  b : 0 < t;  c : u x.1 * u x.2 * ((s + t) / 2) ≤ 1
    --> ⊢ 0 ≤ (s⁻¹ + t⁻¹) / 2 - u x.1 * u x.2
    refine sub_nonneg.2 (((le_div_iff₀ (by positivity)).2 c).trans ?_)
    --> ⊢ 1 / ((s + t) / 2) ≤ (s⁻¹ + t⁻¹) / 2
    field_simp; /-> ⊢ s * t * 2 ^ 2 ≤ (s + t) * (t + s) -/ nlinarith [sq_nonneg (s - t)]
  have iu : HasI volume _ 0 := ⟨uw.integrable hG, orth⟩
  --> iu : HasI volume (fun x => u x * G x) 0
  have iC := ((((cou_has hG).add (cou_plus hG)).mul (1 / 2)).sub (iu.prod iu)).congr (g := fun x => k x * (G x.1 * G x.2))
    fun x => by simp only [k, par]; /-> x : X  ⊢ 1 / 2 * ((‖x.1 - x.2‖ ^ 2)⁻¹ * (G x.1 * G x.2) + (‖x.1 + x.2‖ ^ 2)⁻¹ * (G x.1 * G x.2)) - u x.1 * G x.1 * (u x.2 * G x.2) = (((‖x.1 - x.2‖ ^ 2)⁻¹ + (‖x.1 + x.2‖ ^ 2)⁻¹) / 2 - u x.1 * u x.2) * (G x.1 * G x.2) -/ ring
  --> iC : HasI volume (fun x => k x * (G x.1 * G x.2)) (1 / 2 * (Cou G + Cou G) - 0 * 0)
  rw [show 1 / 2 * (Cou G + Cou G) - 0 * 0 = Cou G by ring] at iC
  --> iC : HasI volume (fun x => k x * (G x.1 * G x.2)) (Cou G)
  refine schur S hz hG (by fun_prop) k0 (fun x => by simp only [k, Prod.fst_swap, Prod.snd_swap, norm_sub_rev x.2, add_comm x.2, mul_comm])
    (fun p hp => ?_) iC (k0.mono fun x a => mul_le_mul_of_nonneg_left (le_abs_self _) a)
  --> p : Space;  hp : p ≠ 0
  --> ⊢ ∃ v, HasI volume (fun q => k (p, q) * h q) v ∧ v ≤ 2 * π ^ 2 / z * (Tr ‖p‖ - e) * h p
  obtain ⟨v, a, b⟩ := T p hp
  --> v : ℝ;  a : HasI volume (fun q => (‖p - q‖ ^ 2)⁻¹ * h q) v
  --> b : v - 2 * π ^ 2 * (fun p => u p * I) p ≤ 2 * π ^ 2 / z * (Tr ‖p‖ - e) * h p
  exact ⟨_, (((a.add (row_plus ev a)).mul (1 / 2)).sub (iJ.mul (u p))).congr fun q => by simp only [k]; /-> q : Space  ⊢ 1 / 2 * ((‖p - q‖ ^ 2)⁻¹ * h q + (‖p + q‖ ^ 2)⁻¹ * h q) - u p * (u q * h q) = (((‖p - q‖ ^ 2)⁻¹ + (‖p + q‖ ^ 2)⁻¹) / 2 - u p * u q) * h q -/ ring,
    by linarith [mul_le_mul_of_nonneg_left hI (u0 p)]⟩

lemma polar : ∃ (A : (Space → ℝ) → ℝ) (R : (ℝ → ℝ) → ℝ), ∀ g f, ∫ q : Space, g (‖q‖⁻¹ • q) * f ‖q‖ = A g * R f := by
  refine ⟨fun g => ∫ s, g s.1 ∂(volume : Measure Space).toSphere,
    fun f => ∫ r, f r.1 ∂Measure.volumeIoiPow (Module.finrank ℝ Space - 1), fun g f => ?_⟩
  --> g : Space → ℝ;  f : ℝ → ℝ
  --> ⊢ … = (fun g => ∫ (s : ↑(Metric.sphere 0 1)), g ↑s ∂volume.toSphere) g * (fun f => ∫ (r : ↑(Ioi 0)), f ↑r ∂Measure.volumeIoiPow (Module.finrank ℝ Space - 1)) f
  rw [← integral_prod_mul, ← (volume : Measure Space).measurePreserving_homeomorphUnitSphereProd.integral_comp (Homeomorph.measurableEmbedding _)]
  --> ⊢ … = ∫ (x : ↑{0}ᶜ), g ↑((homeomorphUnitSphereProd Space) x).1 * f ↑((homeomorphUnitSphereProd Space) x).2 ∂Measure.comap Subtype.val volume
  have := integral_subtype_comap (μ := volume) (measurableSet_singleton (0 : Space)).compl fun q => g (‖q‖⁻¹ • q) * f ‖q‖
  --> this : ∫ (x : ↑{0}ᶜ), g (‖↑x‖⁻¹ • ↑x) * f ‖↑x‖ ∂Measure.comap Subtype.val volume = ∫ (x : Space) in {0}ᶜ, g (‖x‖⁻¹ • x) * f ‖x‖
  rw [restrict_compl_singleton] at this
  --> this : … = ∫ (x : Space), g (‖x‖⁻¹ • x) * f ‖x‖
  rw [← this]; /-> ⊢ ∫ (x : ↑{0}ᶜ), g (‖↑x‖⁻¹ • ↑x) * f ‖↑x‖ ∂Measure.comap Subtype.val volume = … -/ simp

lemma mean_abs {f : ℝ → ℝ} {J : ℝ} (iJ : HasI volume (fun q : Space => f ‖q‖) J) {a : Space} (ha : ‖a‖ = 1) :
    HasI volume (fun q : Space => |inner ℝ a q| / ‖q‖ * f ‖q‖) (J / 2) := by
  refine ⟨iJ.1.bdd_mul (c := 1) (Measurable.aestronglyMeasurable (by fun_prop)) (ae_of_all _ fun q => ?_), ?_⟩
  --> q : Space  ⊢ ‖|inner ℝ a q| / ‖q‖‖ ≤ 1
  · rw [Real.norm_of_nonneg (by positivity)]
    --> ⊢ |inner ℝ a q| / ‖q‖ ≤ 1
    exact div_le_one_of_le₀ (by simpa [ha] using abs_real_inner_le_norm a q) (by positivity)
  --> ⊢ ∫ (x : Space), (fun q => |inner ℝ a q| / ‖q‖ * f ‖q‖) x = J / 2
  obtain ⟨A, R, P⟩ := polar
  --> A : (Space → ℝ) → ℝ;  R : (ℝ → ℝ) → ℝ
  --> P : ∀ (g : Space → ℝ) (f : ℝ → ℝ), ∫ (q : Space), g (‖q‖⁻¹ • q) * f ‖q‖ = A g * R f
  have p1 := P fun _ => 1
  --> p1 : ∀ (f : ℝ → ℝ), ∫ (q : Space), 1 * f ‖q‖ = (A fun x => 1) * R f
  have p2 := P fun q => |inner ℝ a q|
  --> p2 : ∀ (f : ℝ → ℝ), ∫ (q : Space), |inner ℝ a (‖q‖⁻¹ • q)| * f ‖q‖ = (A fun q => |inner ℝ a q|) * R f
  simp only [one_mul, inner_smul_right, inv_mul_eq_div, abs_div, abs_norm] at p1 p2
  --> p1 : ∀ (f : ℝ → ℝ), ∫ (q : Space), f ‖q‖ = (A fun x => 1) * R f
  --> p2 : ∀ (f : ℝ → ℝ), ∫ (q : Space), |inner ℝ a q| / ‖q‖ * f ‖q‖ = (A fun q => |inner ℝ a q|) * R f
  have g1 : ∫ q : Space, ‖q‖ * rexp (-‖q‖ ^ 2) = 2 * π := by
    have := gauss_moment 3 one_pos
    --> this : ∫ (r : ℝ) in Ioi 0, r ^ 3 * rexp (-(1 * r ^ 2)) = Gamma ((↑3 + 1) / 2) / (2 * √1 ^ (3 + 1))
    norm_num at this
    --> this : ∫ (r : ℝ) in Ioi 0, r ^ 3 * rexp (-r ^ 2) = 1 / 2
    simp only [radial fun r => r * rexp (-r ^ 2), ← mul_assoc, ← pow_succ, this]; /-> ⊢ 4 * π * (1 / 2) = 2 * π -/ ring
  have g2 : ∫ q : Space, |inner ℝ a q| / ‖q‖ * (‖q‖ * rexp (-‖q‖ ^ 2)) = π := by
    have r := Submodule.reflection_sub (v := (EuclideanSpace.single 0 1 : Space)) (w := a) (by simp [ha])
    --> r : (ℝ ∙ (EuclideanSpace.single 0 1 - a))ᗮ.reflection (EuclideanSpace.single 0 1) = a
    generalize (ℝ ∙ (EuclideanSpace.single 0 1 - a))ᗮ.reflection = U at r
    --> U : EuclideanSpace ℝ (Fin 3) ≃ₗᵢ[ℝ] EuclideanSpace ℝ (Fin 3);  r : U (EuclideanSpace.single 0 1) = a
    have m := gauss_moment 1 one_pos
    --> m : ∫ (r : ℝ) in Ioi 0, r ^ 1 * rexp (-(1 * r ^ 2)) = Gamma ((↑1 + 1) / 2) / (2 * √1 ^ (1 + 1))
    have n := integral_comp_abs (f := fun t => t * rexp (-t ^ 2))
    --> n : ∫ (x : ℝ), |x| * rexp (-|x| ^ 2) = 2 * ∫ (x : ℝ) in Ioi 0, x * rexp (-x ^ 2)
    have o := integral_gaussian 1
    --> o : ∫ (x : ℝ), rexp (-1 * x ^ 2) = √(π / 1)
    norm_num at m n o
    --> m : ∫ (r : ℝ) in Ioi 0, r * rexp (-r ^ 2) = 1 / 2
    --> n : ∫ (x : ℝ), |x| * rexp (-x ^ 2) = 2 * ∫ (x : ℝ) in Ioi 0, x * rexp (-x ^ 2)
    --> o : ∫ (x : ℝ), rexp (-x ^ 2) = √π
    rw [← U.measurePreserving.integral_comp U.toHomeomorph.measurableEmbedding, ← r,
      ← (PiLp.volume_preserving_toLp (Fin 3)).integral_comp (MeasurableEquiv.toLp 2 _).measurableEmbedding]
    --> ⊢ ∫ (x : Fin 3 → ℝ), |inner ℝ (U (EuclideanSpace.single 0 1)) (U (WithLp.toLp 2 x))| / ‖U (WithLp.toLp 2 x)‖ * (‖U (WithLp.toLp 2 x)‖ * rexp (-‖U (WithLp.toLp 2 x)‖ ^ 2)) ∂volume = π
    refine Eq.trans ?_ ((integral_fintype_prod_volume_eq_prod
      (![fun t => |t| * rexp (-t ^ 2), fun t => rexp (-t ^ 2), fun t => rexp (-t ^ 2)] : Fin 3 → ℝ → ℝ)).trans ?_)
    --> ⊢ … = ∫ (x : Fin (Nat.succ 2) → ℝ), ∏ i, ![fun t => |t| * rexp (-t ^ 2), fun t => rexp (-t ^ 2), fun t => rexp (-t ^ 2)] i (x i)
    · congr 1; ext x
      --> x : Fin 3 → ℝ
      --> ⊢ |inner ℝ (U (EuclideanSpace.single 0 1)) (U (WithLp.toLp 2 x))| / ‖U (WithLp.toLp 2 x)‖ * (‖U (WithLp.toLp 2 x)‖ * rexp (-‖U (WithLp.toLp 2 x)‖ ^ 2)) = ∏ i, ![fun t => |t| * rexp (-t ^ 2), fun t => rexp (-t ^ 2), fun t => rexp (-t ^ 2)] i (x i)
      have c : ∀ b q : Space, |inner ℝ b q| / ‖q‖ * ‖q‖ = |inner ℝ b q| := fun b q => by by_cases h : q = 0 <;> simp [h]
      rw [← mul_assoc, c]
      --> ⊢ … * rexp (-‖U (WithLp.toLp 2 x)‖ ^ 2) = …
      simp [EuclideanSpace.inner_single_left, EuclideanSpace.norm_sq_eq, Fin.sum_univ_three, Fin.prod_univ_three, exp_add]; /-> ⊢ |x 0| * (rexp (-x 2 ^ 2) * (rexp (-x 1 ^ 2) * rexp (-x 0 ^ 2))) = |x 0| * rexp (-x 0 ^ 2) * rexp (-x 1 ^ 2) * rexp (-x 2 ^ 2) -/ ring
    --> ⊢ ∏ i, ∫ (x : ℝ), ![fun t => |t| * rexp (-t ^ 2), fun t => rexp (-t ^ 2), fun t => rexp (-t ^ 2)] i x = π
    · simp [Fin.prod_univ_three, n, m, o, pi_pos.le]
  rw [p1 fun r => r * rexp (-r ^ 2)] at g1
  --> g1 : ((A fun x => 1) * R fun r => r * rexp (-r ^ 2)) = 2 * π
  rw [p2 fun r => r * rexp (-r ^ 2)] at g2
  --> g2 : ((A fun q => |inner ℝ a q|) * R fun r => r * rexp (-r ^ 2)) = π
  rw [← iJ.2, p1, p2]
  --> ⊢ (A fun q => |inner ℝ a q|) * R f = (A fun x => 1) * R f / 2
  apply mul_left_cancel₀ pi_pos.ne'
  --> ⊢ π * ((A fun q => |inner ℝ a q|) * R f) = π * ((A fun x => 1) * R f / 2)
  linear_combination A (fun _ => 1) * R f / 2 * g2 - A (fun q => |inner ℝ a q|) * R f / 2 * g1

lemma test_odd {h m : ℝ → ℝ} (S : Weight fun p => h ‖p‖) (hz : 0 < z) (T : Super (fun p => h ‖p‖) (fun p => 2 / 3 * m ‖p‖) z e)
    (iJ : ∀ r, 0 < r → HasI volume (fun q : Space => Yk r ‖q‖ * h ‖q‖) (2 * π ^ 2 * m r))
    (hG : Nice G) (par : ∀ q, G (-q) = -G q) : e * ∫ p, G p * G p ≤ Q1 z G := by
  let k : X → ℝ := fun x => ((‖x.1 - x.2‖ ^ 2)⁻¹ + (‖x.1 + x.2‖ ^ 2)⁻¹) / 2 -
    (8 / 9 - 4 / 9 * (|inner ℝ x.1 x.2| / (‖x.1‖ * ‖x.2‖))) * Yk ‖x.1‖ ‖x.2‖
  have k1 : ∀ᵐ x : X, |((‖x.1 - x.2‖ ^ 2)⁻¹ - (‖x.1 + x.2‖ ^ 2)⁻¹) / 2| ≤ k x := by
    filter_upwards [ae_both, ae_fst, ae_snd] with x ⟨a, b⟩ c d
    --> x : X;  a : 0 < ‖x.1 - x.2‖ ^ 2;  b : 0 < ‖x.1 + x.2‖ ^ 2;  c : x.1 ≠ 0;  d : x.2 ≠ 0
    have key : ∀ t, 0 < t → t ≤ ‖x.1‖ ^ 2 + ‖x.2‖ ^ 2 + 2 * |inner ℝ x.1 x.2| →
        (8 / 9 - 4 / 9 * (|inner ℝ x.1 x.2| / (‖x.1‖ * ‖x.2‖))) * Yk ‖x.1‖ ‖x.2‖ ≤ t⁻¹ := fun t t0 t1 => by
      --> t : ℝ;  t0 : 0 < t;  t1 : t ≤ ‖x.1‖ ^ 2 + ‖x.2‖ ^ 2 + 2 * |inner ℝ x.1 x.2|
      --> ⊢ (8 / 9 - 4 / 9 * (|inner ℝ x.1 x.2| / (‖x.1‖ * ‖x.2‖))) * Yk ‖x.1‖ ‖x.2‖ ≤ t⁻¹
      have c := norm_pos_iff.2 c; have d := norm_pos_iff.2 d
      --> c : 0 < ‖x.1‖;  d : 0 < ‖x.2‖
      obtain ⟨μ, μ0, hμ⟩ : ∃ μ, 0 ≤ μ ∧ |inner ℝ x.1 x.2| = μ * (‖x.1‖ * ‖x.2‖) := ⟨|inner ℝ x.1 x.2| / (‖x.1‖ * ‖x.2‖), by positivity, by field_simp⟩
      rw [hμ, mul_div_cancel_right₀ _ (by positivity), Yk]
      --> ⊢ (8 / 9 - 4 / 9 * μ) * (‖x.1‖ ^ 2 + ‖x.2‖ ^ 2)⁻¹ ≤ t⁻¹
      refine le_trans ?_ (inv_anti₀ t0 (show t ≤ (1 + μ) * (‖x.1‖ ^ 2 + ‖x.2‖ ^ 2) by
        linarith [mul_nonneg μ0 (sq_nonneg (‖x.1‖ - ‖x.2‖))]))
      --> ⊢ (8 / 9 - 4 / 9 * μ) * (‖x.1‖ ^ 2 + ‖x.2‖ ^ 2)⁻¹ ≤ ((1 + μ) * (‖x.1‖ ^ 2 + ‖x.2‖ ^ 2))⁻¹
      rw [mul_inv]
      --> ⊢ (8 / 9 - 4 / 9 * μ) * (‖x.1‖ ^ 2 + ‖x.2‖ ^ 2)⁻¹ ≤ (1 + μ)⁻¹ * (‖x.1‖ ^ 2 + ‖x.2‖ ^ 2)⁻¹
      refine mul_le_mul_of_nonneg_right ?_ (by positivity)
      --> ⊢ 8 / 9 - 4 / 9 * μ ≤ (1 + μ)⁻¹
      rw [← one_div, le_div_iff₀ (by positivity)]
      --> ⊢ (8 / 9 - 4 / 9 * μ) * (1 + μ) ≤ 1
      linarith only [sq_nonneg (μ - 1 / 2)]
    have u1 := key _ a (by rw [norm_sub_sq_real]; /-> ⊢ ‖x.1‖ ^ 2 - 2 * inner ℝ x.1 x.2 + ‖x.2‖ ^ 2 ≤ ‖x.1‖ ^ 2 + ‖x.2‖ ^ 2 + 2 * |inner ℝ x.1 x.2| -/ linarith [neg_abs_le (inner ℝ x.1 x.2)])
    --> u1 : (8 / 9 - 4 / 9 * (|inner ℝ x.1 x.2| / (‖x.1‖ * ‖x.2‖))) * Yk ‖x.1‖ ‖x.2‖ ≤ (‖x.1 - x.2‖ ^ 2)⁻¹
    have u2 := key _ b (by rw [norm_add_sq_real]; /-> ⊢ ‖x.1‖ ^ 2 + 2 * inner ℝ x.1 x.2 + ‖x.2‖ ^ 2 ≤ ‖x.1‖ ^ 2 + ‖x.2‖ ^ 2 + 2 * |inner ℝ x.1 x.2| -/ linarith [le_abs_self (inner ℝ x.1 x.2)])
    --> u2 : (8 / 9 - 4 / 9 * (|inner ℝ x.1 x.2| / (‖x.1‖ * ‖x.2‖))) * Yk ‖x.1‖ ‖x.2‖ ≤ (‖x.1 + x.2‖ ^ 2)⁻¹
    simp only [k]
    --> ⊢ … ≤ ((‖x.1 - x.2‖ ^ 2)⁻¹ + (‖x.1 + x.2‖ ^ 2)⁻¹) / 2 - (8 / 9 - 4 / 9 * (|inner ℝ x.1 x.2| / (‖x.1‖ * ‖x.2‖))) * Yk ‖x.1‖ ‖x.2‖
    exact abs_le.2 ⟨by linarith only [u1], by linarith only [u2]⟩
  have iC := (((cou_has hG).add (cou_plus hG)).mul (1 / 2)).congr
    (g := fun x => ((‖x.1 - x.2‖ ^ 2)⁻¹ - (‖x.1 + x.2‖ ^ 2)⁻¹) / 2 * (G x.1 * G x.2)) fun x => by simp only [par]; /-> x : X  ⊢ 1 / 2 * ((‖x.1 - x.2‖ ^ 2)⁻¹ * (G x.1 * G x.2) + (‖x.1 + x.2‖ ^ 2)⁻¹ * (G x.1 * -G x.2)) = ((‖x.1 - x.2‖ ^ 2)⁻¹ - (‖x.1 + x.2‖ ^ 2)⁻¹) / 2 * (G x.1 * G x.2) -/ ring
  --> iC : HasI volume (fun x => ((‖x.1 - x.2‖ ^ 2)⁻¹ - (‖x.1 + x.2‖ ^ 2)⁻¹) / 2 * (G x.1 * G x.2)) (1 / 2 * (Cou G + Cou G))
  rw [show 1 / 2 * (Cou G + Cou G) = Cou G by ring] at iC
  --> iC : HasI volume (fun x => ((‖x.1 - x.2‖ ^ 2)⁻¹ - (‖x.1 + x.2‖ ^ 2)⁻¹) / 2 * (G x.1 * G x.2)) (Cou G)
  refine schur S hz hG (k := k) (by simp only [k, Yk]; fun_prop) (k1.mono fun _ => (abs_nonneg _).trans)
    (fun x => by simp only [k, Yk, Prod.fst_swap, Prod.snd_swap, norm_sub_rev x.2, add_comm x.2, real_inner_comm x.1]; /-> x : X  ⊢ ((‖x.1 - x.2‖ ^ 2)⁻¹ + (‖x.1 + x.2‖ ^ 2)⁻¹) / 2 - (8 / 9 - 4 / 9 * (|inner ℝ x.1 x.2| / (‖x.2‖ * ‖x.1‖))) * (‖x.2‖ ^ 2 + ‖x.1‖ ^ 2)⁻¹ = ((‖x.1 - x.2‖ ^ 2)⁻¹ + (‖x.1 + x.2‖ ^ 2)⁻¹) / 2 - (8 / 9 - 4 / 9 * (|inner ℝ x.1 x.2| / (‖x.1‖ * ‖x.2‖))) * (‖x.1‖ ^ 2 + ‖x.2‖ ^ 2)⁻¹ -/ ring)
    (fun p hp => ?_) iC (k1.mono fun x a => (le_abs_self _).trans ((abs_mul _ _).trans_le (mul_le_mul_of_nonneg_right a (abs_nonneg _))))
  --> p : Space;  hp : p ≠ 0
  --> ⊢ ∃ v, HasI volume (fun q => k (p, q) * h ‖q‖) v ∧ v ≤ 2 * π ^ 2 / z * (Tr ‖p‖ - e) * h ‖p‖
  obtain ⟨v, a, b⟩ := T p hp
  --> v : ℝ;  a : HasI volume (fun q => (‖p - q‖ ^ 2)⁻¹ * (fun p => h ‖p‖) q) v
  --> b : v - 2 * π ^ 2 * (fun p => 2 / 3 * m ‖p‖) p ≤ 2 * π ^ 2 / z * (Tr ‖p‖ - e) * (fun p => h ‖p‖) p
  have j := iJ _ (norm_pos_iff.2 hp)
  --> j : HasI volume (fun q => Yk ‖p‖ ‖q‖ * h ‖q‖) (2 * π ^ 2 * m ‖p‖)
  have t := mean_abs (f := fun r => Yk ‖p‖ r * h r) j (a := ‖p‖⁻¹ • p) (by simp [norm_smul, hp])
  --> t : HasI volume (fun q => |inner ℝ (‖p‖⁻¹ • p) q| / ‖q‖ * (Yk ‖p‖ ‖q‖ * h ‖q‖)) (2 * π ^ 2 * m ‖p‖ / 2)
  exact ⟨_, (((a.add (row_plus (fun q => by rw [norm_neg]) a)).mul (1 / 2)).sub ((j.mul (8 / 9)).sub (t.mul (4 / 9)))).congr fun q => by
    --> q : Space
    --> ⊢ 1 / 2 * ((‖p - q‖ ^ 2)⁻¹ * (fun p => h ‖p‖) q + (‖p + q‖ ^ 2)⁻¹ * h ‖q‖) - (8 / 9 * (Yk ‖p‖ ‖q‖ * h ‖q‖) - 4 / 9 * (|inner ℝ (‖p‖⁻¹ • p) q| / ‖q‖ * (Yk ‖p‖ ‖q‖ * h ‖q‖))) = k (p, q) * h ‖q‖
    simp only [k, real_inner_smul_left, abs_mul, abs_inv, abs_norm]; ring, by linarith only [b]⟩

lemma Q1_expand {g : Space → ℝ} (hG : Nice G) (hg : Nice g) : ∃ x, ∀ a b : ℝ,
    Q1 z (fun p => a * G p + b * g p) = a ^ 2 * Q1 z G + a * b * x + b ^ 2 * Q1 z g := by
  have t := fun {f g : Space → ℝ} (a : Nice f) (b : Nice g) => hasI (wt_T.integrable (a.mul b))
  --> t : ∀ {f g : Space → ℝ}, Nice f → Nice g → HasI volume (fun x => Tr ‖x‖ * (f x * g x)) (∫ (x : Space), Tr ‖x‖ * (f x * g x))
  have c := fun {f g : Space → ℝ} (a : Nice f) (b : Nice g) => hasI (wt_inv2.sub _ (a.prod b))
  --> c : ∀ {f g : Space → ℝ}, Nice f → Nice g → HasI volume (fun x => (fun x => (‖x.1 - x.2‖ ^ 2)⁻¹) x * (f x.1 * g x.2)) (∫ (x : X), (fun x => (‖x.1 - x.2‖ ^ 2)⁻¹) x * (f x.1 * g x.2) ∂volume)
  obtain ⟨x, hx⟩ : ∃ x, HasI _ _ x := ⟨_, t hG hg⟩
  --> x : ℝ;  hx : HasI volume (fun x => Tr ‖x‖ * (G x * g x)) x
  obtain ⟨y, hy⟩ : ∃ x, HasI _ _ x := ⟨_, (c hG hg).add (c hg hG)⟩
  --> y : ℝ
  --> hy : HasI volume (fun x => (fun x => (‖x.1 - x.2‖ ^ 2)⁻¹) x * (G x.1 * g x.2) + (fun x => (‖x.1 - x.2‖ ^ 2)⁻¹) x * (g x.1 * G x.2)) y
  refine ⟨2 * x - z / (2 * π ^ 2) * y, fun a b => ?_⟩
  --> a b : ℝ
  --> ⊢ (Q1 z fun p => a * G p + b * g p) = a ^ 2 * Q1 z G + a * b * (2 * x - z / (2 * π ^ 2) * y) + b ^ 2 * Q1 z g
  have e1 : ∫ p, Tr ‖p‖ * ((a * G p + b * g p) * (a * G p + b * g p)) = _ :=
    (((((t hG hG).mul (a ^ 2)).add (hx.mul (2 * a * b))).add ((t hg hg).mul (b ^ 2))).congr fun _ => by ring).2
  --> e1 : ∫ (p : Space), Tr ‖p‖ * ((a * G p + b * g p) * (a * G p + b * g p)) = (a ^ 2 * ∫ (x : Space), Tr ‖x‖ * (G x * G x)) + 2 * a * b * x + b ^ 2 * ∫ (x : Space), Tr ‖x‖ * (g x * g x)
  have e2 : Cou (fun p => a * G p + b * g p) = _ :=
    (((((cou_has hG).mul (a ^ 2)).add (hy.mul (a * b))).add ((cou_has hg).mul (b ^ 2))).congr fun _ => by ring).2
  --> e2 : (Cou fun p => a * G p + b * g p) = a ^ 2 * Cou G + a * b * y + b ^ 2 * Cou g
  simp only [Q1, e1, e2]; /-> ⊢ ((a ^ 2 * ∫ (x : Space), Tr ‖x‖ * (G x * G x)) + 2 * a * b * x + b ^ 2 * ∫ (x : Space), Tr ‖x‖ * (g x * g x)) - z / (2 * π ^ 2) * (a ^ 2 * Cou G + a * b * y + b ^ 2 * Cou g) = a ^ 2 * ((∫ (x : Space), Tr ‖x‖ * (G x * G x)) - z / (2 * π ^ 2) * Cou G) + … + b ^ 2 * ((∫ (x : Space), Tr ‖x‖ * (g x * g x)) - z / (2 * π ^ 2) * Cou g) -/ ring

lemma norm_expand {g : Space → ℝ} (hG : Nice G) (hg : Nice g) (a b : ℝ) : ∫ p, (a * G p + b * g p) * (a * G p + b * g p) =
    a ^ 2 * (∫ p, G p * G p) + 2 * a * b * (∫ p, g p * G p) + b ^ 2 * ∫ p, g p * g p :=
  (((((hasI (hG.mul hG).integrable).mul _).add ((hasI (hg.mul hG).integrable).mul _)).add
    ((hasI (hg.mul hg).integrable).mul _)).congr fun _ => by ring).2

lemma parity (uw : Wt u) (ev : ∀ q, u (-q) = u q)
    (even : ∀ G, Nice G → (∀ q, G (-q) = G q) → ∫ p, u p * G p = 0 → e * ∫ p, G p * G p ≤ Q1 z G)
    (odd : ∀ G, Nice G → (∀ q, G (-q) = -G q) → e * ∫ p, G p * G p ≤ Q1 z G)
    (hG : Nice G) (orth : ∫ p, u p * G p = 0) : e * ∫ p, G p * G p ≤ Q1 z G := by
  have hg := hG.comp_neg
  --> hg : Nice fun y => G (-y)
  have q : Q1 z (fun p => G (-p)) = Q1 z G := by
    unfold Q1 Cou
    --> ⊢ (∫ (p : Space), Tr ‖p‖ * ((fun p => G (-p)) p * (fun p => G (-p)) p)) - z / (2 * π ^ 2) * ∫ (z : X), (‖z.1 - z.2‖ ^ 2)⁻¹ * ((fun p => G (-p)) z.1 * (fun p => G (-p)) z.2) = (∫ (p : Space), Tr ‖p‖ * (G p * G p)) - z / (2 * π ^ 2) * ∫ (z : X), (‖z.1 - z.2‖ ^ 2)⁻¹ * (G z.1 * G z.2)
    rw [← integral_neg_eq_self _ (volume : Measure Space), ← integral_neg_eq_self _ (volume : Measure X)]
    --> ⊢ (∫ (x : Space), Tr ‖-x‖ * ((fun p => G (-p)) (-x) * (fun p => G (-p)) (-x))) - z / (2 * π ^ 2) * ∫ (x : X), (‖(-x).1 - (-x).2‖ ^ 2)⁻¹ * ((fun p => G (-p)) (-x).1 * (fun p => G (-p)) (-x).2) = …
    simp only [norm_neg, neg_neg, Prod.fst_neg, Prod.snd_neg, neg_sub_neg, norm_sub_rev (Prod.snd _)]
  have o : ∫ p, u p * G (-p) = 0 := by rw [← integral_neg_eq_self]; /-> ⊢ ∫ (x : Space), u (-x) * G (- -x) = 0 -/ simpa only [neg_neg, ev]
  have a := even _ ((hG.const_mul 1).add (hg.const_mul 1)) (fun _ => by simp only [neg_neg]; /-> x✝ : Space  ⊢ 1 * G (-x✝) + 1 * G x✝ = 1 * G x✝ + 1 * G (-x✝) -/ ring)
    (((HasI.add ⟨uw.integrable hG, orth⟩ ⟨uw.integrable hg, o⟩).congr fun _ => by ring).2.trans (add_zero 0))
  --> a : e * ∫ (p : Space), (1 * G p + 1 * G (-p)) * (1 * G p + 1 * G (-p)) ≤ Q1 z fun x => 1 * G x + 1 * G (-x)
  have b := odd _ ((hG.const_mul 1).add (hg.const_mul (-1))) fun _ => by simp only [neg_neg]; /-> x✝ : Space  ⊢ 1 * G (-x✝) + -1 * G x✝ = -(1 * G x✝ + -1 * G (-x✝)) -/ ring
  --> b : e * ∫ (p : Space), (1 * G p + -1 * G (-p)) * (1 * G p + -1 * G (-p)) ≤ Q1 z fun x => 1 * G x + -1 * G (-x)
  obtain ⟨x, hx⟩ := Q1_expand (z := z) hG hg
  --> x : ℝ
  --> hx : ∀ (a b : ℝ), (Q1 z fun p => a * G p + b * G (-p)) = a ^ 2 * Q1 z G + a * b * x + b ^ 2 * Q1 z fun y => G (-y)
  rw [hx, norm_expand hG hg, q, integral_neg_eq_self fun p => G p * G p] at a b
  --> b : e * (((1 ^ 2 * ∫ (p : Space), G p * G p) + 2 * 1 * -1 * ∫ (p : Space), G (-p) * G p) + (-1) ^ 2 * ∫ (x : Space), G x * G x ∂volume) ≤ 1 ^ 2 * Q1 z G + 1 * -1 * x + (-1) ^ 2 * Q1 z G
  --> a : e * (((1 ^ 2 * ∫ (p : Space), G p * G p) + 2 * 1 * 1 * ∫ (p : Space), G (-p) * G p) + 1 ^ 2 * ∫ (x : Space), G x * G x ∂volume) ≤ 1 ^ 2 * Q1 z G + 1 * 1 * x + 1 ^ 2 * Q1 z G
  linarith

-- A state of almost least energy stands in for the ground state.
lemma two_level {e₀ e₁ : ℝ} (uw : Wt u) (h0 : ∀ G, Nice G → e₀ * ∫ p, G p * G p ≤ Q1 z G)
    (h1 : ∀ G, Nice G → ∫ p, u p * G p = 0 → e₁ * ∫ p, G p * G p ≤ Q1 z G) :
    ∃ g e Δ, Nice g ∧ ∫ p, g p * g p = 1 ∧ 0 ≤ Δ ∧ 1.000003 * e₀ + 0.999997 * e₁ ≤ 2 * e + Δ ∧
      ∀ G, Nice G → (e + Δ) * (∫ p, G p * G p) - Δ * (∫ p, g p * G p) ^ 2 ≤ Q1 z G := by
  have n0 : ∀ G : Space → ℝ, 0 ≤ ∫ p, G p * G p := fun G => integral_nonneg fun _ => mul_self_nonneg _
  have unit : ∀ G, Nice G → 0 < ∫ p, G p * G p → ∃ g, Nice g ∧ ∫ p, g p * g p = 1 ∧ Q1 z g = Q1 z G / ∫ p, G p * G p := fun G hG n => by
    --> G : Space → ℝ;  hG : Nice G;  n : 0 < ∫ (p : Space), G p * G p
    --> ⊢ ∃ g, Nice g ∧ ∫ (p : Space), g p * g p = 1 ∧ Q1 z g = Q1 z G / ∫ (p : Space), G p * G p
    obtain ⟨x, hx⟩ := Q1_expand (z := z) hG hG
    --> x : ℝ
    --> hx : ∀ (a b : ℝ), (Q1 z fun p => a * G p + b * G p) = a ^ 2 * Q1 z G + a * b * x + b ^ 2 * Q1 z G
    refine ⟨_, (hG.const_mul (√(∫ p, G p * G p))⁻¹).add (hG.const_mul 0), ?_, ?_⟩
    --> ⊢ ∫ (p : Space), ((√(∫ (p : Space), G p * G p))⁻¹ * G p + 0 * G p) * ((√(∫ (p : Space), G p * G p))⁻¹ * G p + 0 * G p) = 1
    · rw [norm_expand hG hG, inv_pow, sq_sqrt n.le, inv_mul_cancel₀ n.ne']; /-> ⊢ (1 + 2 * (√(∫ (p : Space), G p * G p))⁻¹ * 0 * ∫ (p : Space), G p * G p) + 0 ^ 2 * ∫ (p : Space), G p * G p = 1 -/ ring
    --> ⊢ (Q1 z fun x => (√(∫ (p : Space), G p * G p))⁻¹ * G x + 0 * G x) = Q1 z G / ∫ (p : Space), G p * G p
    · rw [hx, inv_pow, sq_sqrt n.le]; /-> ⊢ (∫ (p : Space), G p * G p)⁻¹ * Q1 z G + (√(∫ (p : Space), G p * G p))⁻¹ * 0 * x + 0 ^ 2 * Q1 z G = Q1 z G / ∫ (p : Space), G p * G p -/ ring
  let V : Set ℝ := {v | ∃ g, Nice g ∧ ∫ p, g p * g p = 1 ∧ Q1 z g = v}
  have ng := nice_of_exp (q := fun k : Space => 1 * ‖k‖ ^ 2) (by fun_prop) one_pos fun _ => le_rfl
  --> ng : Nice fun x => rexp (-(1 * ‖x‖ ^ 2))
  have ne : V.Nonempty := ⟨_, unit _ ng (by
    --> ⊢ 0 < ∫ (p : Space), rexp (-(1 * ‖p‖ ^ 2)) * rexp (-(1 * ‖p‖ ^ 2))
    rw [integral_pos_iff_support_of_nonneg (fun _ => mul_self_nonneg _) (ng.mul ng).integrable, Function.support_eq_univ fun _ => by positivity]
    --> ⊢ 0 < volume univ
    simp)⟩
  have lb : ∀ v ∈ V, e₀ ≤ v := fun v ⟨g, a, b, c⟩ => by simpa only [b, c, mul_one] using h0 g a
  have l0 := le_csInf ne lb
  --> l0 : e₀ ≤ sInf V
  have low : ∀ G, Nice G → sInf V * ∫ p, G p * G p ≤ Q1 z G := fun G hG => by
    --> G : Space → ℝ;  hG : Nice G  ⊢ sInf V * ∫ (p : Space), G p * G p ≤ Q1 z G
    rcases (n0 G).eq_or_lt with n | n
    --> n : 0 = ∫ (p : Space), G p * G p
    · simpa only [← n, mul_zero] using h0 G hG
    --> n : 0 < ∫ (p : Space), G p * G p
    · exact (le_div_iff₀ n).1 (csInf_le ⟨_, lb⟩ (unit G hG n))
  rcases le_or_gt e₁ (sInf V) with c | c
  --> c : e₁ ≤ sInf V
  · obtain ⟨-, g, a, b, -⟩ := ne
    --> g : Space → ℝ;  a : Nice g;  b : ∫ (p : Space), g p * g p = 1
    exact ⟨g, sInf V, 0, a, b, le_rfl, by linarith, fun G hG => by linarith [low G hG]⟩
  --> c : sInf V < e₁
  obtain ⟨D, D0, rfl⟩ : ∃ D, 0 < D ∧ e₁ = sInf V + D := ⟨e₁ - sInf V, by linarith, by ring⟩
  --> ⊢ ∃ g e Δ, Nice g ∧ ∫ (p : Space), g p * g p = 1 ∧ 0 ≤ Δ ∧ 1.000003 * e₀ + 0.999997 * (sInf V + D) ≤ 2 * e + Δ ∧ …
  obtain ⟨_, ⟨g, hg, g1, rfl⟩, lt⟩ := exists_lt_of_csInf_lt ne (show sInf V < sInf V + 5e-13 * D by linarith)
  --> g : Space → ℝ;  hg : Nice g;  g1 : ∫ (p : Space), g p * g p = 1;  lt : Q1 z g < sInf V + 5e-13 * D
  generalize sInf V = m at *
  --> m : ℝ;  l0 : e₀ ≤ m;  low : ∀ (G : Space → ℝ), Nice G → m * ∫ (p : Space), G p * G p ≤ Q1 z G
  --> h1 : ∀ (G : Space → ℝ), Nice G → ∫ (p : Space), u p * G p = 0 → (m + D) * ∫ (p : Space), G p * G p ≤ Q1 z G
  --> c : m < m + D;  lt : Q1 z g < m + 5e-13 * D
  --> ⊢ ∃ g e Δ, Nice g ∧ ∫ (p : Space), g p * g p = 1 ∧ 0 ≤ Δ ∧ 1.000003 * e₀ + 0.999997 * (m + D) ≤ 2 * e + Δ ∧ …
  have lg : ∫ p, u p * g p ≠ 0 := fun o => by have := h1 g hg o; rw [g1] at this; /-> o : ∫ (p : Space), u p * g p = 0;  this : (m + D) * 1 ≤ Q1 z g  ⊢ False -/ linarith
  refine ⟨g, m - 1e-6 * D, 0.999999 * D, hg, g1, by positivity, by linarith, fun G hG => ?_⟩
  --> G : Space → ℝ;  hG : Nice G
  --> ⊢ ((m - 1e-6 * D + 0.999999 * D) * ∫ (p : Space), G p * G p) - 0.999999 * D * (∫ (p : Space), g p * G p) ^ 2 ≤ Q1 z G
  obtain ⟨t, ht⟩ : ∃ t, (∫ p, u p * G p) + t * ∫ p, u p * g p = 0 := ⟨-(∫ p, u p * G p) / ∫ p, u p * g p, by rw [div_mul_cancel₀ _ lg]; /-> ⊢ (∫ (p : Space), u p * G p) + -∫ (p : Space), u p * G p = 0 -/ ring⟩
  obtain ⟨x, hx⟩ := Q1_expand (z := z) hG hg
  --> x : ℝ
  --> hx : ∀ (a b : ℝ), (Q1 z fun p => a * G p + b * g p) = a ^ 2 * Q1 z G + a * b * x + b ^ 2 * Q1 z g
  have a := h1 _ ((hG.const_mul 1).add (hg.const_mul t))
    ((((hasI (uw.integrable hG)).add ((hasI (uw.integrable hg)).mul t)).congr fun _ => by ring).2.trans ht)
  --> a : (m + D) * ∫ (p : Space), (1 * G p + t * g p) * (1 * G p + t * g p) ≤ Q1 z fun x => 1 * G x + t * g x
  have b := low _ ((hG.const_mul 1e-6).add (hg.const_mul (-0.999999 * t)))
  --> b : m * ∫ (p : Space), (1e-6 * G p + -0.999999 * t * g p) * (1e-6 * G p + -0.999999 * t * g p) ≤ Q1 z fun x => 1e-6 * G x + -0.999999 * t * g x
  have d := n0 fun p => 1 * G p + -(∫ p, g p * G p) * g p
  --> d : 0 ≤ ∫ (p : Space), (1 * G p + (-∫ (p : Space), g p * G p) * g p) * (1 * G p + (-∫ (p : Space), g p * G p) * g p)
  rw [norm_expand hG hg, g1] at a b d
  --> a : (m + D) * (((1 ^ 2 * ∫ (p : Space), G p * G p) + 2 * 1 * t * ∫ (p : Space), g p * G p) + t ^ 2 * 1) ≤ Q1 z fun x => 1 * G x + t * g x
  --> b : m * (((1e-6 ^ 2 * ∫ (p : Space), G p * G p) + 2 * 1e-6 * (-0.999999 * t) * ∫ (p : Space), g p * G p) + (-0.999999 * t) ^ 2 * 1) ≤ …
  --> d : 0 ≤ ((1 ^ 2 * ∫ (p : Space), G p * G p) + (2 * 1 * -∫ (p : Space), g p * G p) * ∫ (p : Space), g p * G p) + (-∫ (p : Space), g p * G p) ^ 2 * 1
  rw [hx] at a b
  --> a : … ≤ 1 ^ 2 * Q1 z G + 1 * t * x + t ^ 2 * Q1 z g
  --> b : … ≤ 1e-6 ^ 2 * Q1 z G + 1e-6 * (-0.999999 * t) * x + (-0.999999 * t) ^ 2 * Q1 z g
  generalize (∫ p, g p * G p) = c at *
  --> c : ℝ;  a : (m + D) * ((1 ^ 2 * ∫ (p : Space), G p * G p) + 2 * 1 * t * c + t ^ 2 * 1) ≤ …
  --> b : m * (… + 2 * 1e-6 * (-0.999999 * t) * c + (-0.999999 * t) ^ 2 * 1) ≤ …
  --> d : 0 ≤ (1 ^ 2 * ∫ (p : Space), G p * G p) + 2 * 1 * -c * c + (-c) ^ 2 * 1
  --> ⊢ ((m - 1e-6 * D + 0.999999 * D) * ∫ (p : Space), G p * G p) - 0.999999 * D * c ^ 2 ≤ Q1 z G
  linarith only [a, b, mul_nonneg D0.le d, mul_le_mul_of_nonneg_left lt.le (sq_nonneg t),
    mul_nonneg D0.le (sq_nonneg t), mul_nonneg D0.le (sq_nonneg (t + c)), mul_nonneg D0.le (sq_nonneg (t + 2 * c))]

lemma cauchy {h G : Space → ℝ} (mh : Measurable h) (h2 : Integrable fun p => h p * h p) (hG : Nice G) :
    (∫ p, h p * G p) * (∫ p, h p * G p) ≤ (∫ p, h p * h p) * ∫ p, G p * G p := by
  have iN : HasI volume _ _ := hasI (hG.mul hG).integrable
  --> iN : HasI volume (fun x => G x * G x) (∫ (x : Space), G x * G x)
  have ig := hasI (int_mul mh hG.1.measurable h2 iN.1)
  --> ig : HasI volume (fun x => h x * G x) (∫ (x : Space), h x * G x ∂volume)
  have := discrim_le_zero (a := ∫ p, h p * h p) (b := -2 * ∫ p, h p * G p) (c := ∫ p, G p * G p) fun c => by
    --> c : ℝ
    --> ⊢ 0 ≤ (∫ (p : Space), h p * h p) * (c * c) + (-2 * ∫ (p : Space), h p * G p) * c + ∫ (p : Space), G p * G p
    have := (ig.mul (2 * c)).le (iN.add ((hasI h2).mul (c * c))) (ae_of_all _ fun p => by nlinarith [sq_nonneg (G p - c * h p)])
    --> this : 2 * c * ∫ (x : Space), h x * G x ∂volume ≤ (∫ (x : Space), G x * G x) + c * c * ∫ (x : Space), h x * h x
    linarith
  --> this : discrim (∫ (p : Space), h p * h p) (-2 * ∫ (p : Space), h p * G p) (∫ (p : Space), G p * G p) ≤ 0
  unfold discrim at this
  --> this : (-2 * ∫ (p : Space), h p * G p) ^ 2 - (4 * ∫ (p : Space), h p * h p) * ∫ (p : Space), G p * G p ≤ 0
  linarith

def proj (h : Space → ℝ) (F : X → ℝ) (y : Space) : ℝ := ∫ p, h p * F (p, y)

lemma proj_int (hc : Continuous h) (h2 : Integrable fun p => h p * h p) {F : X → ℝ} (hF : Nice F) :
    Measurable (proj h F) ∧ Integrable fun y => proj h F y * proj h F y := by
  have fc := hF.1
  --> fc : Continuous F
  have m : Measurable (proj h F) := (StronglyMeasurable.integral_prod_right (f := fun y p : Space => h p * F (p, y))
      (Continuous.stronglyMeasurable (by fun_prop))).measurable
  refine ⟨m, (((hF.mul hF).integrable (μ := volume.prod volume)).integral_prod_right.const_mul (∫ p, h p * h p)).mono'
    (m.mul m).aestronglyMeasurable (ae_of_all _ fun y => ?_)⟩
  --> y : Space
  --> ⊢ ‖proj h F y * proj h F y‖ ≤ (∫ (p : Space), h p * h p) * ∫ (x : Space), F (x, y) * F (x, y)
  rw [Real.norm_of_nonneg (mul_self_nonneg _)]
  --> ⊢ proj h F y * proj h F y ≤ (∫ (p : Space), h p * h p) * ∫ (x : Space), F (x, y) * F (x, y)
  exact cauchy hc.measurable h2 (hF.slice y)

lemma proj_cross (hc : Continuous h) (h2 : Integrable fun p => h p * h p) {F : X → ℝ} (hF : Nice F) {g : Space → ℝ}
    (mg : Measurable g) (g2 : Integrable fun p => g p * g p) :
    HasI volume (fun x : X => h x.1 * g x.2 * F x) (∫ y, g y * proj h F y) := by
  have i : Integrable (fun x : X => h x.1 * g x.2 * F x) (volume.prod volume) :=
    int_mul (by fun_prop) hF.1.measurable (((hasI h2).prod (hasI g2)).congr fun x => by ring).1 (hF.mul hF).integrable
  refine ⟨i, (integral_prod_symm _ i).trans ?_⟩
  --> ⊢ ∫ (y : Space) (x : Space), h (x, y).1 * g (x, y).2 * F (x, y) = ∫ (y : Space), g y * proj h F y
  congr 1; ext y
  --> y : Space  ⊢ ∫ (x : Space), h (x, y).1 * g (x, y).2 * F (x, y) = g y * proj h F y
  rw [proj, ← integral_const_mul]
  --> ⊢ ∫ (x : Space), h (x, y).1 * g (x, y).2 * F (x, y) = ∫ (a : Space), g y * (h a * F (a, y))
  congr 1; ext p; /-> p : Space  ⊢ h (p, y).1 * g (p, y).2 * F (p, y) = g y * (h p * F (p, y)) -/ ring

lemma half {Δ : ℝ} (hh : Nice h) (one : ∀ G, Nice G → (e + Δ) * (∫ p, G p * G p) - Δ * (∫ p, h p * G p) ^ 2 ≤ Q1 z G)
    {f : X → ℝ} (hf : Good f) :
    (e + Δ) * Bf W0 f f - Δ * (∫ y, proj h (Ht f) y * proj h (Ht f) y) ≤ Bf WT1 (Ht f) (Ht f) - z * Bf WU1 f f := by
  have n := hf.2.mul hf.2
  --> n : Nice fun x => Ht f x * Ht f x
  have iN : HasI volume (fun y => ∫ p, Ht f (p, y) * Ht f (p, y)) (Bf W0 f f) :=
    ⟨(n.integrable (μ := volume.prod volume)).integral_prod_right, by
      --> ⊢ ∫ (x : Space), (fun y => ∫ (p : Space), Ht f (p, y) * Ht f (p, y)) x = Bf W0 f f
      rw [← plancherel hf hf.1, Bf]; simp only [one_mul]; /-> ⊢ ∫ (x : Space) (p : Space), Ht f (p, x) * Ht f (p, x) = ∫ (x : X), Ht f x * Ht f x -/ exact (integral_prod_symm _ n.integrable).symm⟩
  have iT : HasI volume (fun y => ∫ p, Tr ‖p‖ * (Ht f (p, y) * Ht f (p, y))) (Bf WT1 (Ht f) (Ht f)) :=
    ⟨(wt_T.integrable_prod volume n).integral_prod_right, (integral_prod_symm _ (wt_T.integrable_prod volume n)).symm⟩
  refine (((iN.mul _).sub ((hasI (proj_int hh.1 (hh.mul hh).integrable hf.2).2).mul _)).le
    (iT.sub (HasI.mul (coulomb_slices hf) (z / (2 * π ^ 2)))) (ae_of_all _ fun y => Eq.trans_le ?_ (one _ (hf.2.slice y)))).trans_eq ?_
  --> y : Space
  --> ⊢ ((e + Δ) * ∫ (p : Space), Ht f (p, y) * Ht f (p, y)) - Δ * (proj h (Ht f) y * proj h (Ht f) y) = ((e + Δ) * ∫ (p : Space), Ht f (p, y) * Ht f (p, y)) - Δ * (∫ (p : Space), h p * Ht f (p, y)) ^ 2
  · unfold proj; /-> ⊢ … - Δ * ((∫ (p : Space), h p * Ht f (p, y)) * ∫ (p : Space), h p * Ht f (p, y)) = … -/ ring
  --> ⊢ Bf WT1 (Ht f) (Ht f) - z / (2 * π ^ 2) * (2 * π ^ 2 * Bf WU1 f f) = Bf WT1 (Ht f) (Ht f) - z * Bf WU1 f f
  · field_simp

/-- Off one direction, two electrons around the charge `z` have at least the energy `E`, even without repulsion. -/
def HasGap (z E : ℝ) : Prop := ∃ W : X → ℝ, Wt2 W ∧ ∀ f, Good f → ∫ p, W p * Ht f p = 0 →
  z * (Bf WU1 f f + Bf WU2 f f) + E * Bf W0 f f ≤ Bf WT1 (Ht f) (Ht f) + Bf WT2 (Ht f) (Ht f)

lemma two_body {e₀ e₁ : ℝ} (uw : Wt u) (h0 : ∀ G, Nice G → e₀ * ∫ p, G p * G p ≤ Q1 z G)
    (h1 : ∀ G, Nice G → ∫ p, u p * G p = 0 → e₁ * ∫ p, G p * G p ≤ Q1 z G) : HasGap z (1.000003 * e₀ + 0.999997 * e₁) := by
  obtain ⟨h, e, Δ, hh, n1, Δ0, hE, one⟩ := two_level uw h0 h1
  --> h : Space → ℝ;  e Δ : ℝ;  hh : Nice h;  n1 : ∫ (p : Space), h p * h p = 1;  Δ0 : 0 ≤ Δ
  --> hE : 1.000003 * e₀ + 0.999997 * e₁ ≤ 2 * e + Δ
  --> one : ∀ (G : Space → ℝ), Nice G → ((e + Δ) * ∫ (p : Space), G p * G p) - Δ * (∫ (p : Space), h p * G p) ^ 2 ≤ Q1 z G
  have hc := hh.1
  --> hc : Continuous h
  have h2 : Integrable fun p => h p * h p := (hh.mul hh).integrable
  refine ⟨fun p => h p.1 * h p.2, fun F hF => (proj_cross hc h2 hF hc.measurable h2).1, fun f hf h0 => ?_⟩
  --> f : X → ℝ;  hf : Good f;  h0 : ∫ (p : X), (fun p => h p.1 * h p.2) p * Ht f p = 0
  --> ⊢ z * (Bf WU1 f f + Bf WU2 f f) + (1.000003 * e₀ + 0.999997 * e₁) * Bf W0 f f ≤ Bf WT1 (Ht f) (Ht f) + Bf WT2 (Ht f) (Ht f)
  have a := half hh one hf
  --> a : (e + Δ) * Bf W0 f f - Δ * ∫ (y : Space), proj h (Ht f) y * proj h (Ht f) y ≤ Bf WT1 (Ht f) (Ht f) - z * Bf WU1 f f
  have b := half hh one hf.swap
  --> b : ((e + Δ) * Bf W0 (fun x => f (Prod.swap x)) fun x => f (Prod.swap x)) - Δ * ∫ (y : Space), proj h (Ht fun x => f (Prod.swap x)) y * proj h (Ht fun x => f (Prod.swap x)) y ≤ Bf WT1 (Ht fun x => f (Prod.swap x)) (Ht fun x => f (Prod.swap x)) - z * Bf WU1 (fun x => f (Prod.swap x)) fun x => f (Prod.swap x)
  rw [Ht_swap] at b
  --> b : … - Δ * ∫ (y : Space), proj h (fun p => Ht f (Prod.swap p)) y * proj h (fun p => Ht f (Prod.swap p)) y ≤ (Bf WT1 (fun p => Ht f (Prod.swap p)) fun p => Ht f (Prod.swap p)) - …
  rw [Bf_swap _ f f, Bf_swap _ f f, Bf_swap _ (Ht f) (Ht f)] at b
  --> b : (e + Δ) * Bf (fun x => W0 (Prod.swap x)) f f - … ≤ Bf (fun x => WT1 (Prod.swap x)) (Ht f) (Ht f) - z * Bf (fun x => WU1 (Prod.swap x)) f f
  obtain ⟨m1, i1⟩ := proj_int hc h2 hf.2
  --> m1 : Measurable (proj h (Ht f));  i1 : Integrable (fun y => proj h (Ht f) y * proj h (Ht f) y) volume
  obtain ⟨m2, i2⟩ := proj_int hc h2 hf.2.swap
  --> m2 : Measurable (proj h fun x => Ht f x.swap)
  --> i2 : Integrable (fun y => proj h (fun x => Ht f x.swap) y * proj h (fun x => Ht f x.swap) y) volume
  have c1 := proj_cross hc h2 hf.2 m1 i1
  --> c1 : HasI volume (fun x => h x.1 * proj h (Ht f) x.2 * Ht f x) (∫ (y : Space), proj h (Ht f) y * proj h (Ht f) y)
  have c2 := (proj_cross hc h2 hf.2.swap m2 i2).swap
  --> c2 : HasI volume (fun z => h (Prod.swap z).1 * proj h (fun x => Ht f x.swap) (Prod.swap z).2 * Ht f (Prod.swap z).swap) (∫ (y : Space), proj h (fun x => Ht f x.swap) y * proj h (fun x => Ht f x.swap) y)
  have z1 : HasI volume _ 0 := ⟨int_mul hc.measurable m1 h2 i1, (proj_cross hc h2 hf.2 hc.measurable h2).2.symm.trans h0⟩
  --> z1 : HasI volume (fun x => h x * proj h (Ht f) x) 0
  have iH : HasI volume _ 1 := ⟨h2, n1⟩
  --> iH : HasI volume (fun p => h p * h p) 1
  have k := ((c1.add c2).mul 2).le (((wt_one.fst.hasI hf.2 hf.2).add ((iH.prod (hasI i1)).add ((hasI i2).prod iH))).add
    (((hasI (int_mul hc.measurable m2 h2 i2)).prod z1).mul 2)) (ae_of_all _ fun x => by
      --> x : X
      --> ⊢ 2 * (h x.1 * proj h (Ht f) x.2 * Ht f x + h (Prod.swap x).1 * proj h (fun x => Ht f x.swap) (Prod.swap x).2 * Ht f (Prod.swap x).swap) ≤ 1 * (Ht f x * Ht f x) + (h x.1 * h x.1 * (proj h (Ht f) x.2 * proj h (Ht f) x.2) + proj h (fun x => Ht f x.swap) x.1 * proj h (fun x => Ht f x.swap) x.1 * (h x.2 * h x.2)) + 2 * (h x.1 * proj h (fun x => Ht f x.swap) x.1 * (h x.2 * proj h (Ht f) x.2))
      simp only [Prod.fst_swap, Prod.snd_swap, Prod.swap_swap]
      --> ⊢ 2 * (h x.1 * proj h (Ht f) x.2 * Ht f x + h x.2 * proj h (fun x => Ht f x.swap) x.1 * Ht f x) ≤ …
      nlinarith [sq_nonneg (Ht f x - h x.1 * proj h (Ht f) x.2 - h x.2 * proj h (fun x => Ht f x.swap) x.1)])
  --> k : 2 * ((∫ (y : Space), proj h (Ht f) y * proj h (Ht f) y) + ∫ (y : Space), proj h (fun x => Ht f x.swap) y * proj h (fun x => Ht f x.swap) y) ≤ Bf (fun x => 1) (Ht f) (Ht f) + ((1 * ∫ (x : Space), proj h (Ht f) x * proj h (Ht f) x) + (∫ (x : Space), proj h (fun x => Ht f x.swap) x * proj h (fun x => Ht f x.swap) x) * 1) + 2 * ((∫ (x : Space), h x * proj h (fun x => Ht f x.swap) x ∂volume) * 0)
  rw [plancherel hf hf.1] at k
  --> k : … ≤ Bf W0 f f + … + …
  change (e + Δ) * Bf W0 f f - _ ≤ Bf WT2 _ _ - z * Bf WU2 f f at b
  --> b : (e + Δ) * Bf W0 f f - … ≤ Bf WT2 (Ht f) (Ht f) - z * Bf WU2 f f
  linarith [mul_le_mul_of_nonneg_left k Δ0, mul_le_mul_of_nonneg_right hE (Bf_nonneg (W := W0) (fun _ => zero_le_one) f)]
end

/-! ### An explicit weight -/
def hw (n : ℕ) (k w : ℕ → ℝ) (ε y p : ℝ) : ℝ :=
  ∑ j ∈ Finset.range n, w j * ((k (j + 1) ^ 2 - k j ^ 2) / ((k j ^ 2 + p ^ 2) * (k (j + 1) ^ 2 + p ^ 2))) + ε / (y ^ 2 + p ^ 2)
def yk (y p : ℝ) : ℝ := if 0 < p then arctan (p / y) / p else 1 / y
def kw (n : ℕ) (k w : ℕ → ℝ) (ε y p : ℝ) : ℝ :=
  ∑ j ∈ Finset.range n, w j * ((k (j + 1) - k j) / (k j * k (j + 1) + p ^ 2)) + ε * yk y p

lemma arctan_le' {x : ℝ} (h : 0 ≤ x) : arctan x ≤ x := by
  simpa using le_tan (arctan_nonneg.2 h) (arctan_lt_pi_div_two x)

lemma yk_mono {y p q : ℝ} (hy : 0 < y) (hp : 0 ≤ p) (h : p ≤ q) : yk y q ≤ yk y p := by
  have c : ∀ p, Continuous fun t : ℝ => y / (y ^ 2 + p ^ 2 * t ^ 2) := fun p =>
    continuous_const.div (by fun_prop) fun _ => by positivity
  have e : ∀ p, 0 ≤ p → yk y p = ∫ t in (0 : ℝ)..1, y / (y ^ 2 + p ^ 2 * t ^ 2) := fun p hp => by
    --> hp✝ : 0 ≤ p✝;  h : p✝ ≤ q  ⊢ yk y p = ∫ (t : ℝ) in 0..1, y / (y ^ 2 + p ^ 2 * t ^ 2)
    rcases hp.eq_or_lt with rfl | hp
    --> h : p ≤ q;  hp : 0 ≤ 0  ⊢ yk y 0 = ∫ (t : ℝ) in 0..1, y / (y ^ 2 + 0 ^ 2 * t ^ 2)
    · simp [yk]; /-> ⊢ y⁻¹ = y / y ^ 2 -/ field_simp
    --> hp : 0 < p
    rw [intervalIntegral.integral_eq_sub_of_hasDerivAt (f := fun t => arctan (p / y * t) / p) (fun t _ => ?_) ((c p).intervalIntegrable _ _)]
    --> ⊢ yk y p = arctan (p / y * 1) / p - arctan (p / y * 0) / p
    · simp [yk, hp]
    --> t : ℝ;  x✝ : t ∈ uIcc 0 1
    --> ⊢ HasDerivAt (fun t => arctan (p / y * t) / p) (y / (y ^ 2 + p ^ 2 * t ^ 2)) t
    · refine ((((hasDerivAt_id' t).const_mul _).arctan).div_const p).congr_deriv ?_
      --> ⊢ 1 / (1 + (p / y * t) ^ 2) * (p / y * 1) / p = y / (y ^ 2 + p ^ 2 * t ^ 2)
      field_simp
  rw [e p hp, e q (hp.trans h)]
  --> ⊢ ∫ (t : ℝ) in 0..1, y / (y ^ 2 + q ^ 2 * t ^ 2) ≤ ∫ (t : ℝ) in 0..1, y / (y ^ 2 + p ^ 2 * t ^ 2)
  exact intervalIntegral.integral_mono_on zero_le_one ((c q).intervalIntegrable _ _) ((c p).intervalIntegrable _ _) fun t _ => by gcongr

lemma Tr_mono {p q : ℝ} (hp : 0 ≤ p) (h : p ≤ q) : Tr p ≤ Tr q := by
  have := light_pos
  --> this : 0 < light
  unfold Tr Kr; /-> ⊢ light * (√(p ^ 2 + light ^ 2) - light) ≤ light * (√(q ^ 2 + light ^ 2) - light) -/ gcongr

lemma cover (g : ℕ → ℝ) (n : ℕ) {p : ℝ} (h : g 0 ≤ p) : g n ≤ p ∨ ∃ i < n, g i ≤ p ∧ p ≤ g (i + 1) := by
  induction n with
  | zero => exact .inl h
  | succ n ih =>
    rcases ih with a | ⟨i, a, b⟩
    · exact (le_total (g (n + 1)) p).imp id fun c => ⟨n, by omega, a, c⟩
    · exact .inr ⟨i, by omega, b⟩

def sw (n : ℕ) (k w : ℕ → ℝ) (ε y p : ℝ) : ℝ :=
  ∑ j ∈ Finset.range n, w j * ((k (j + 1) - k j) / ((p + k j) * (p + k (j + 1)))) + ε / (p + y)

def Falls (f : ℝ → ℝ) : Prop := ∀ p q, 0 ≤ p → p ≤ q → 0 ≤ f q ∧ f q ≤ f p

lemma explicit {n N : ℕ} {k w g : ℕ → ℝ} {ε y z e : ℝ} (hk : ∀ j < n, 0 < k j ∧ k j < k (j + 1) ∧ 0 ≤ w j)
    (hε : 0 < ε) (hy : 0 < y) (hz : 0 < z) (he : e < 0) (g0 : g 0 ≤ 0) (gN : 0 < g N)
    (tail1 : z * ((∑ j ∈ Finset.range n, w j * (k (j + 1) - k j)) / g N + ε * (π / 2)) ≤
      light * (1 - light / g N) * (ε / (y ^ 2 / g N ^ 2 + 1))) :
    Weight (fun p => hw n k w ε y ‖p‖) ∧ Falls (hw n k w ε y) ∧ Falls (sw n k w ε y) ∧
    (∀ r, 0 < r → HasI volume (fun q : Space => Yk r ‖q‖ * hw n k w ε y ‖q‖) (2 * π ^ 2 * sw n k w ε y r)) ∧
    ∀ m, Falls m → (∀ i < N, 0 ≤ g i ∧ z * (kw n k w ε y (g i) - m (g (i + 1))) ≤ (Tr (g i) - e) * hw n k w ε y (g (i + 1))) →
      Super (fun p => hw n k w ε y ‖p‖) (fun p => m ‖p‖) z e := by
  have hk' : ∀ j ∈ Finset.range n, 0 < k j ∧ 0 < k (j + 1) ∧ 0 ≤ w j ∧ 0 < k (j + 1) - k j ∧ 0 < k (j + 1) ^ 2 - k j ^ 2 := fun j hj => by
    --> j : ℕ;  hj : j ∈ Finset.range n
    --> ⊢ 0 < k j ∧ 0 < k (j + 1) ∧ 0 ≤ w j ∧ 0 < k (j + 1) - k j ∧ 0 < k (j + 1) ^ 2 - k j ^ 2
    obtain ⟨a, b, c⟩ := hk j (Finset.mem_range.1 hj)
    --> a : 0 < k j;  b : k j < k (j + 1);  c : 0 ≤ w j
    exact ⟨a, a.trans b, c, by linarith, by nlinarith⟩
  have lp := light_pos
  --> lp : 0 < light
  have hlow : ∀ p, ε / (y ^ 2 + p ^ 2) ≤ hw n k w ε y p := fun p => le_add_of_nonneg_left (Finset.sum_nonneg fun j hj => by
    --> p : ℝ;  j : ℕ;  hj : j ∈ Finset.range n
    --> ⊢ 0 ≤ w j * ((k (j + 1) ^ 2 - k j ^ 2) / ((k j ^ 2 + p ^ 2) * (k (j + 1) ^ 2 + p ^ 2)))
    obtain ⟨_, _, _, _, _⟩ := hk' j hj; /-> left✝³ : 0 < k j;  left✝² : 0 < k (j + 1);  left✝¹ : 0 ≤ w j;  left✝ : 0 < k (j + 1) - k j;  right✝ : 0 < k (j + 1) ^ 2 - k j ^ 2 -/ positivity)
  have hpos : ∀ p, 0 ≤ hw n k w ε y p := fun p => le_trans (by positivity) (hlow p)
  have hmono : ∀ p q, 0 ≤ p → p ≤ q → hw n k w ε y q ≤ hw n k w ε y p := fun p q _ _ =>
    add_le_add (Finset.sum_le_sum fun j hj => by obtain ⟨_, _, _, _, _⟩ := hk' j hj; gcongr) (by gcongr)
  have kmono : ∀ p q, 0 ≤ p → p ≤ q → kw n k w ε y q ≤ kw n k w ε y p := fun p q a b =>
    add_le_add (Finset.sum_le_sum fun j hj => by obtain ⟨_, _, _, _, _⟩ := hk' j hj; gcongr) (by gcongr; /-> p q : ℝ;  a : 0 ≤ p;  b : p ≤ q  ⊢ yk y q ≤ yk y p -/ exact yk_mono hy a b)
  have heq : ∀ p, hw n k w ε y p = ∑ j ∈ Finset.range n, w j * (Yk (k j) p - Yk (k (j + 1)) p) + ε * Yk y p := fun p => by
    --> p : ℝ  ⊢ hw n k w ε y p = ∑ j ∈ Finset.range n, w j * (Yk (k j) p - Yk (k (j + 1)) p) + ε * Yk y p
    unfold hw Yk
    --> ⊢ ∑ j ∈ Finset.range n, w j * ((k (j + 1) ^ 2 - k j ^ 2) / ((k j ^ 2 + p ^ 2) * (k (j + 1) ^ 2 + p ^ 2))) + ε / (y ^ 2 + p ^ 2) = ∑ j ∈ Finset.range n, w j * ((k j ^ 2 + p ^ 2)⁻¹ - (k (j + 1) ^ 2 + p ^ 2)⁻¹) + ε * (y ^ 2 + p ^ 2)⁻¹
    exact congrArg₂ _ (Finset.sum_congr rfl fun j hj => by obtain ⟨_, _, _⟩ := hk' j hj; field_simp; ring) rfl
  have lin : ∀ (K : Space → ℝ) (v : ℝ → ℝ), (∀ c, 0 < c → HasI volume (fun q => K q * Yk c ‖q‖) (v c)) →
      HasI volume (fun q => K q * hw n k w ε y ‖q‖) (∑ j ∈ Finset.range n, w j * (v (k j) - v (k (j + 1))) + ε * v y) := by
    intro K v H
    --> K : Space → ℝ;  v : ℝ → ℝ;  H : ∀ (c : ℝ), 0 < c → HasI volume (fun q => K q * Yk c ‖q‖) (v c)
    refine ((HasI.sum fun j hj => ((H _ (hk j hj).1).sub (H _ ((hk j hj).1.trans (hk j hj).2.1))).mul (w j)).add
      ((H y hy).mul ε)).congr fun q => ?_
    --> q : Space
    --> ⊢ ∑ i ∈ Finset.range n, w i * (K q * Yk (k i) ‖q‖ - K q * Yk (k (i + 1)) ‖q‖) + ε * (K q * Yk y ‖q‖) = K q * hw n k w ε y ‖q‖
    rw [heq, mul_add, Finset.mul_sum]
    --> ⊢ … = ∑ i ∈ Finset.range n, K q * (w i * (Yk (k i) ‖q‖ - Yk (k (i + 1)) ‖q‖)) + K q * (ε * Yk y ‖q‖)
    exact congrArg₂ _ (Finset.sum_congr rfl fun _ _ => by ring) (by ring)
  have yc : ∀ c, 0 < c → Continuous fun p : Space => Yk c ‖p‖ := fun c _ =>
    Continuous.inv₀ (by fun_prop) fun _ => by positivity
  refine ⟨⟨?_, ε / (1 + y ^ 2), by positivity, fun p => le_trans (by unfold Yk; field_simp; nlinarith [sq_nonneg (y * ‖p‖)]) (hlow ‖p‖)⟩,
    fun p q a b => ⟨hpos q, hmono p q a b⟩, fun p q a b => ?_, fun r hr => ?_, fun m hm cell p hp => ?_⟩
  --> ⊢ Continuous fun p => hw n k w ε y ‖p‖
  · simp only [heq]
    --> ⊢ Continuous fun p => ∑ j ∈ Finset.range n, w j * (Yk (k j) ‖p‖ - Yk (k (j + 1)) ‖p‖) + ε * Yk y ‖p‖
    exact (continuous_finsetSum _ fun j hj => ((yc _ (hk' j hj).1).sub (yc _ (hk' j hj).2.1)).const_mul _).add ((yc y hy).const_mul _)
  --> p q : ℝ;  a : 0 ≤ p;  b : p ≤ q  ⊢ 0 ≤ sw n k w ε y q ∧ sw n k w ε y q ≤ sw n k w ε y p
  · have := a.trans b
    --> this : 0 ≤ q
    exact ⟨add_nonneg (Finset.sum_nonneg fun j hj => by obtain ⟨_, _, _, _, _⟩ := hk' j hj; positivity) (by positivity),
      add_le_add (Finset.sum_le_sum fun j hj => by obtain ⟨_, _, _, _, _⟩ := hk' j hj; gcongr) (by gcongr)⟩
  --> r : ℝ;  hr : 0 < r  ⊢ HasI volume (fun q => Yk r ‖q‖ * hw n k w ε y ‖q‖) (2 * π ^ 2 * sw n k w ε y r)
  · have H := lin _ _ fun c hc => hasI_ne (yukawa_dot hr hc) (by positivity)
    --> H : HasI volume (fun q => Yk r ‖q‖ * hw n k w ε y ‖q‖) (∑ j ∈ Finset.range n, w j * (2 * π ^ 2 / (r + k j) - 2 * π ^ 2 / (r + k (j + 1))) + ε * (2 * π ^ 2 / (r + y)))
    refine ⟨H.1, H.2.trans ?_⟩
    --> ⊢ ∑ j ∈ Finset.range n, w j * (2 * π ^ 2 / (r + k j) - 2 * π ^ 2 / (r + k (j + 1))) + ε * (2 * π ^ 2 / (r + y)) = 2 * π ^ 2 * sw n k w ε y r
    rw [sw, mul_add, Finset.mul_sum]
    --> ⊢ … = ∑ i ∈ Finset.range n, 2 * π ^ 2 * (w i * ((k (i + 1) - k i) / ((r + k i) * (r + k (i + 1))))) + 2 * π ^ 2 * (ε / (r + y))
    exact congrArg₂ _ (Finset.sum_congr rfl fun j hj => by obtain ⟨_, _, _⟩ := hk' j hj; field_simp; ring) (by ring)
  --> m : ℝ → ℝ;  hm : Falls m
  --> cell : ∀ i < N, 0 ≤ g i ∧ z * (kw n k w ε y (g i) - m (g (i + 1))) ≤ (Tr (g i) - e) * hw n k w ε y (g (i + 1))
  --> p : Space;  hp : p ≠ 0
  --> ⊢ ∃ v, HasI volume (fun q => (‖p - q‖ ^ 2)⁻¹ * (fun p => hw n k w ε y ‖p‖) q) v ∧ v - 2 * π ^ 2 * (fun p => m ‖p‖) p ≤ 2 * π ^ 2 / z * (Tr ‖p‖ - e) * (fun p => hw n k w ε y ‖p‖) p
  have key : ∀ p, 0 ≤ p → z * (kw n k w ε y p - m p) ≤ (Tr p - e) * hw n k w ε y p := by
    intro p hp
    --> hp✝ : p✝ ≠ 0;  p : ℝ;  hp : 0 ≤ p
    rcases cover g N (g0.trans hp) with h | ⟨i, hi, a, b⟩
    --> h : g N ≤ p
    · have p1 : 0 < p := gN.trans_le h
      have A0 : 0 ≤ ∑ j ∈ Finset.range n, w j * (k (j + 1) - k j) := Finset.sum_nonneg fun j hj => by
        --> j : ℕ;  hj : j ∈ Finset.range n  ⊢ 0 ≤ w j * (k (j + 1) - k j)
        obtain ⟨_, _, _, _, _⟩ := hk' j hj; positivity
      have A1 : kw n k w ε y p ≤ (∑ j ∈ Finset.range n, w j * (k (j + 1) - k j)) / p ^ 2 + ε * (π / 2 / p) := by
        rw [kw, yk, if_pos p1, Finset.sum_div]
        --> ⊢ ∑ j ∈ Finset.range n, w j * ((k (j + 1) - k j) / (k j * k (j + 1) + p ^ 2)) + ε * (arctan (p / y) / p) ≤ ∑ i ∈ Finset.range n, w i * (k (i + 1) - k i) / p ^ 2 + ε * (π / 2 / p)
        refine add_le_add (Finset.sum_le_sum fun j hj => ?_) (by gcongr; /-> ⊢ arctan (p / y) ≤ π / 2 -/ exact (arctan_lt_pi_div_two _).le)
        --> j : ℕ;  hj : j ∈ Finset.range n
        --> ⊢ w j * ((k (j + 1) - k j) / (k j * k (j + 1) + p ^ 2)) ≤ w j * (k (j + 1) - k j) / p ^ 2
        obtain ⟨_, _, _, _, _⟩ := hk' j hj
        --> left✝³ : 0 < k j;  left✝² : 0 < k (j + 1);  left✝¹ : 0 ≤ w j;  left✝ : 0 < k (j + 1) - k j
        --> right✝ : 0 < k (j + 1) ^ 2 - k j ^ 2
        rw [mul_div_assoc]; gcongr; /-> ⊢ p ^ 2 ≤ k j * k (j + 1) + p ^ 2 -/ exact le_add_of_nonneg_left (by positivity)
      generalize ∑ j ∈ Finset.range n, w j * (k (j + 1) - k j) = A at *
      --> A : ℝ;  tail1 : z * (A / g N + ε * (π / 2)) ≤ light * (1 - light / g N) * (ε / (y ^ 2 / g N ^ 2 + 1))
      --> A0 : 0 ≤ A;  A1 : kw n k w ε y p ≤ A / p ^ 2 + ε * (π / 2 / p)
      have T1 : p * (light * (1 - light / g N)) ≤ Tr p - e := calc
        _ ≤ p * (light * (1 - light / p)) := by gcongr
        _ = light * (p - light) := by field_simp
        _ ≤ _ := by unfold Tr; /-> ⊢ light * (p - light) ≤ light * (Kr p - light) - e -/ nlinarith [Kr_ge' p]
      have T0 : 0 ≤ Tr p - e := by linarith [Tr_nonneg p]
      calc _ ≤ z * (A / p ^ 2 + ε * (π / 2 / p)) := by gcongr; /-> ⊢ kw n k w ε y p - m p ≤ A / p ^ 2 + ε * (π / 2 / p) -/ linarith [(hm p p hp le_rfl).1]
        _ = z * (A / p + ε * (π / 2)) / p := by field_simp
        _ ≤ z * (A / g N + ε * (π / 2)) / p := by gcongr
        _ ≤ light * (1 - light / g N) * (ε / (y ^ 2 / g N ^ 2 + 1)) / p := div_le_div_of_nonneg_right tail1 hp
        _ = p * (light * (1 - light / g N)) * (ε / (y ^ 2 / g N ^ 2 + 1) / p ^ 2) := by field_simp
        _ ≤ (Tr p - e) * (ε / (y ^ 2 / p ^ 2 + 1) / p ^ 2) := by gcongr ?_ * ?_; /-> ⊢ ε / (y ^ 2 / g N ^ 2 + 1) / p ^ 2 ≤ ε / (y ^ 2 / p ^ 2 + 1) / p ^ 2 -/ gcongr
        _ = (Tr p - e) * (ε / (y ^ 2 + p ^ 2)) := by field_simp
        _ ≤ _ := by gcongr; /-> ⊢ ε / (y ^ 2 + p ^ 2) ≤ hw n k w ε y p -/ exact hlow p
    --> i : ℕ;  hi : i < N;  a : g i ≤ p;  b : p ≤ g (i + 1)
    · obtain ⟨c0, c1⟩ := cell i hi
      --> c0 : 0 ≤ g i
      --> c1 : z * (kw n k w ε y (g i) - m (g (i + 1))) ≤ (Tr (g i) - e) * hw n k w ε y (g (i + 1))
      refine (mul_le_mul_of_nonneg_left (sub_le_sub (kmono _ _ c0 a) (hm _ _ hp b).2) hz.le).trans (c1.trans ?_)
      --> ⊢ (Tr (g i) - e) * hw n k w ε y (g (i + 1)) ≤ (Tr p - e) * hw n k w ε y p
      exact mul_le_mul (by linarith [Tr_mono c0 a]) (hmono _ _ hp b) (hpos _) (by linarith [Tr_nonneg p])
  · have hp' := norm_pos_iff.2 hp
    --> hp' : 0 < ‖p‖
    have H := lin _ _ fun c hc => hasI_ne (yukawa_conv hc hp) (by positivity)
    --> H : HasI volume (fun q => (‖p - q‖ ^ 2)⁻¹ * hw n k w ε y ‖q‖) (∑ j ∈ Finset.range n, w j * (2 * π ^ 2 * (arctan (‖p‖ / k j) / ‖p‖) - 2 * π ^ 2 * (arctan (‖p‖ / k (j + 1)) / ‖p‖)) + ε * (2 * π ^ 2 * (arctan (‖p‖ / y) / ‖p‖)))
    refine ⟨_, H, ?_⟩
    --> ⊢ ∑ j ∈ Finset.range n, w j * (2 * π ^ 2 * (arctan (‖p‖ / k j) / ‖p‖) - 2 * π ^ 2 * (arctan (‖p‖ / k (j + 1)) / ‖p‖)) + ε * (2 * π ^ 2 * (arctan (‖p‖ / y) / ‖p‖)) - 2 * π ^ 2 * (fun p => m ‖p‖) p ≤ …
    have K := key _ hp'.le
    --> K : z * (kw n k w ε y ‖p‖ - m ‖p‖) ≤ (Tr ‖p‖ - e) * hw n k w ε y ‖p‖
    dsimp only
    --> ⊢ … - 2 * π ^ 2 * m ‖p‖ ≤ 2 * π ^ 2 / z * (Tr ‖p‖ - e) * hw n k w ε y ‖p‖
    generalize ‖p‖ = r at hp' K
    --> r : ℝ;  hp' : 0 < r;  K : z * (kw n k w ε y r - m r) ≤ (Tr r - e) * hw n k w ε y r
    --> ⊢ ∑ j ∈ Finset.range n, w j * (2 * π ^ 2 * (arctan (r / k j) / r) - 2 * π ^ 2 * (arctan (r / k (j + 1)) / r)) + ε * (2 * π ^ 2 * (arctan (r / y) / r)) - 2 * π ^ 2 * m r ≤ 2 * π ^ 2 / z * (Tr r - e) * hw n k w ε y r
    calc _ ≤ 2 * π ^ 2 * kw n k w ε y r - 2 * π ^ 2 * m r := sub_le_sub_right ?_ _
      _ = 2 * π ^ 2 / z * (z * (kw n k w ε y r - m r)) := by field_simp
      _ ≤ _ := by rw [mul_assoc (_ / z)]; /-> ⊢ 2 * π ^ 2 / z * (z * (kw n k w ε y r - m r)) ≤ 2 * π ^ 2 / z * ((Tr r - e) * hw n k w ε y r) -/ gcongr 1
    --> ⊢ … ≤ 2 * π ^ 2 * kw n k w ε y r
    rw [kw, mul_add, Finset.mul_sum]
    --> ⊢ … ≤ ∑ i ∈ Finset.range n, 2 * π ^ 2 * (w i * ((k (i + 1) - k i) / (k i * k (i + 1) + r ^ 2))) + 2 * π ^ 2 * (ε * yk y r)
    refine add_le_add (Finset.sum_le_sum fun j hj => ?_) ?_
    --> j : ℕ;  hj : j ∈ Finset.range n
    --> ⊢ … ≤ 2 * π ^ 2 * (w j * ((k (j + 1) - k j) / (k j * k (j + 1) + r ^ 2)))
    · obtain ⟨_, _, _, _, _⟩ := hk' j hj
      --> left✝³ : 0 < k j;  left✝² : 0 < k (j + 1);  left✝¹ : 0 ≤ w j;  left✝ : 0 < k (j + 1) - k j
      --> right✝ : 0 < k (j + 1) ^ 2 - k j ^ 2
      rw [← mul_sub, mul_left_comm, ← sub_div]
      --> ⊢ 2 * π ^ 2 * (w j * ((arctan (r / k j) - arctan (r / k (j + 1))) / r)) ≤ …
      gcongr _ * (_ * ?_)
      --> ⊢ (arctan (r / k j) - arctan (r / k (j + 1))) / r ≤ (k (j + 1) - k j) / (k j * k (j + 1) + r ^ 2)
      have e1 : (r / k j + -(r / k (j + 1))) / (1 - r / k j * -(r / k (j + 1))) = (k (j + 1) - k j) / (k j * k (j + 1) + r ^ 2) * r := by
        rw [mul_neg, sub_neg_eq_add]; field_simp; /-> ⊢ k (j + 1) + -k j = k (j + 1) - k j -/ ring
      rw [div_le_iff₀ hp', sub_eq_add_neg, ← arctan_neg, arctan_add (by rw [mul_neg]; exact (neg_neg_of_pos (by positivity)).trans one_pos), e1]
      --> ⊢ arctan ((k (j + 1) - k j) / (k j * k (j + 1) + r ^ 2) * r) ≤ (k (j + 1) - k j) / (k j * k (j + 1) + r ^ 2) * r
      exact arctan_le' (by positivity)
    --> ⊢ ε * (2 * π ^ 2 * (arctan (r / y) / r)) ≤ 2 * π ^ 2 * (ε * yk y r)
    · rw [mul_left_comm, yk, if_pos hp']

def ue (κ p : ℝ) : ℝ := κ / √(κ ^ 4 + p ^ 4)

lemma ue_facts {κ : ℝ} (hκ : 0 < κ) : Falls (ue κ) ∧ Wt (fun p => ue κ ‖p‖) ∧ (∀ p, ue κ p ≤ 2 * κ * Yk κ p) ∧
    ∀ p q, ue κ p * ue κ q * (p ^ 2 + q ^ 2) ≤ 1 := by
  have f : Falls (ue κ) := fun p q a b => by unfold ue; /-> p q : ℝ;  a : 0 ≤ p;  b : p ≤ q  ⊢ 0 ≤ κ / √(κ ^ 4 + q ^ 4) ∧ κ / √(κ ^ 4 + q ^ 4) ≤ κ / √(κ ^ 4 + p ^ 4) -/ exact ⟨by positivity, by gcongr⟩
  have u0 := (f 0 0 le_rfl le_rfl).1
  --> u0 : 0 ≤ ue κ 0
  refine ⟨f, ⟨by unfold ue; fun_prop, _, u0, fun p => ?_⟩, fun p => ?_, fun p q => ?_⟩
  --> p : Space  ⊢ |(fun p => ue κ ‖p‖) p| ≤ ue κ 0 * ((‖p‖ ^ 2)⁻¹ + (1 + ‖p‖) ^ 2)
  · obtain ⟨a, b⟩ := f 0 _ le_rfl (norm_nonneg p)
    --> a : 0 ≤ ue κ ‖p‖;  b : ue κ ‖p‖ ≤ ue κ 0
    refine (abs_of_nonneg a).trans_le (b.trans (le_mul_of_one_le_right u0 ?_))
    --> ⊢ 1 ≤ (‖p‖ ^ 2)⁻¹ + (1 + ‖p‖) ^ 2
    exact le_add_of_nonneg_of_le (by positivity) (by nlinarith [norm_nonneg p])
  --> p : ℝ  ⊢ ue κ p ≤ 2 * κ * Yk κ p
  · calc _ ≤ κ / ((κ ^ 2 + p ^ 2) / 2) := by unfold ue; gcongr; /-> ⊢ (κ ^ 2 + p ^ 2) / 2 ≤ √(κ ^ 4 + p ^ 4) -/ exact le_sqrt_of_sq_le (by nlinarith [sq_nonneg (κ ^ 2 - p ^ 2), sq_nonneg (κ ^ 2 + p ^ 2)])
      _ = _ := by unfold Yk; /-> ⊢ κ / ((κ ^ 2 + p ^ 2) / 2) = 2 * κ * (κ ^ 2 + p ^ 2)⁻¹ -/ field_simp
  --> p q : ℝ
  · rw [ue, ue, div_mul_div_comm, div_mul_eq_mul_div, div_le_one (by positivity), ← sqrt_mul (by positivity)]
    --> ⊢ κ * κ * (p ^ 2 + q ^ 2) ≤ √((κ ^ 4 + p ^ 4) * (κ ^ 4 + q ^ 4))
    exact le_sqrt_of_sq_le (by linarith [sq_nonneg (κ ^ 4 - p ^ 2 * q ^ 2)])

lemma riemann {f : ℝ → ℝ} (hf : Falls f) (hi : Integrable fun q : Space => f ‖q‖) {g : ℕ → ℝ} {N : ℕ}
    (hg : ∀ i < N, 0 ≤ g i ∧ g i ≤ g (i + 1)) (gN : 0 < g N) (g0 : g 0 ≤ 0) :
    4 * π * ∑ i ∈ Finset.range N, (g (i + 1) - g i) * (g i ^ 2 * f (g (i + 1))) ≤ ∫ q : Space, f ‖q‖ := by
  have i1 : IntegrableOn (fun r => r ^ 2 * f r) (Ioi 0) := by simpa using (integrable_fun_norm_addHaar volume).1 hi
  have i2 : ∀ i < N, IntervalIntegrable (fun r => r ^ 2 * f r) volume (g i) (g (i + 1)) := fun i h =>
    (intervalIntegrable_iff_integrableOn_Ioc_of_le (hg i h).2).2 (i1.mono_set fun r hr => (hg i h).1.trans_lt hr.1)
  have g0 : g 0 = 0 := g0.antisymm (hg 0 (Nat.pos_of_ne_zero fun h => by rw [h] at gN; linarith)).1
  rw [radial]
  --> ⊢ … ≤ 4 * π * ∫ (r : ℝ) in Ioi 0, r ^ 2 * f r
  refine mul_le_mul_of_nonneg_left ((Finset.sum_le_sum fun i h => ?_).trans ((intervalIntegral.sum_integral_adjacent_intervals i2).trans_le ?_)) (by positivity)
  --> i : ℕ;  h : i ∈ Finset.range N
  --> ⊢ (g (i + 1) - g i) * (g i ^ 2 * f (g (i + 1))) ≤ ∫ (x : ℝ) in g i..g (i + 1), x ^ 2 * f x
  · obtain ⟨a, b⟩ := hg i (Finset.mem_range.1 h)
    --> a : 0 ≤ g i;  b : g i ≤ g (i + 1)
    rw [← smul_eq_mul, ← intervalIntegral.integral_const]
    --> ⊢ ∫ (x : ℝ) in g i..g (i + 1), g i ^ 2 * f (g (i + 1)) ≤ ∫ (x : ℝ) in g i..g (i + 1), x ^ 2 * f x
    refine intervalIntegral.integral_mono_on b intervalIntegrable_const (i2 i (Finset.mem_range.1 h)) fun r hr => ?_
    --> r : ℝ;  hr : r ∈ Icc (g i) (g (i + 1))  ⊢ g i ^ 2 * f (g (i + 1)) ≤ r ^ 2 * f r
    obtain ⟨c, d⟩ := hf _ _ (a.trans hr.1) hr.2
    --> c : 0 ≤ f (g (i + 1));  d : f (g (i + 1)) ≤ f r
    exact mul_le_mul (pow_le_pow_left₀ a hr.1 2) d c (sq_nonneg r)
  --> ⊢ ∫ (x : ℝ) in g 0..g N, x ^ 2 * f x ≤ ∫ (r : ℝ) in Ioi 0, r ^ 2 * f r
  · rw [g0, intervalIntegral.integral_of_le gN.le]
    --> ⊢ ∫ (x : ℝ) in Ioc 0 (g N), x ^ 2 * f x ∂volume ≤ ∫ (r : ℝ) in Ioi 0, r ^ 2 * f r
    exact setIntegral_mono_set i1 ((ae_restrict_mem measurableSet_Ioi).mono fun r hr => mul_nonneg (sq_nonneg r) (hf r r (le_of_lt hr) le_rfl).1)
      (ae_of_all _ fun r hr => hr.1)

/-! ## The lower bound from residuals, and the upper bound from a trial function -/
def Res (W ψ χ : X → ℝ) : ℝ := Bf W ψ ψ - 2 * Bf W0 χ ψ + Bf (fun x => (W x)⁻¹) χ χ

lemma Bf_expand {W ψ v : X → ℝ} (hW : Wt2 W) (hψ : Nice ψ) (hv : Nice v) (t : ℝ) :
    Bf W (fun x => t * ψ x + v x) (fun x => t * ψ x + v x) = t ^ 2 * Bf W ψ ψ + 2 * t * Bf W ψ v + Bf W v v :=
  (((((hW.hasI hψ hψ).mul _).add ((hW.hasI hψ hv).mul _)).add (hW.hasI hv hv)).congr fun x => by ring).2

lemma cross_le {W ψ χ v : X → ℝ} (hW : Wt2 W) (hI : Wt2 fun x => (W x)⁻¹) (hp : ∀ᵐ x, 0 < W x)
    (hψ : Nice ψ) (hχ : Nice χ) (hv : Nice v) {κ : ℝ} (hκ : 0 < κ) (t : ℝ) :
    2 * t * (Bf W0 χ v - Bf W ψ v) ≤ κ⁻¹ * Bf W v v + κ * t ^ 2 * Res W ψ χ := by
  refine (((wt_one.fst.hasI hχ hv).sub (hW.hasI hψ hv)).mul _).le (((hW.hasI hv hv).mul _).add
    ((((hW.hasI hψ hψ).sub ((wt_one.fst.hasI hχ hψ).mul 2)).add (hI.hasI hχ hχ)).mul _)) (hp.mono fun x hx => ?_)
  --> x : X;  hx : 0 < W x
  --> ⊢ 2 * t * (1 * (χ x * v x) - W x * (ψ x * v x)) ≤ κ⁻¹ * (W x * (v x * v x)) + κ * t ^ 2 * (W x * (ψ x * ψ x) - 2 * (1 * (χ x * ψ x)) + (W x)⁻¹ * (χ x * χ x))
  rw [← sub_nonneg]
  --> ⊢ 0 ≤ … - 2 * t * (1 * (χ x * v x) - W x * (ψ x * v x))
  refine (show 0 ≤ (W x * v x + κ * t * (W x * ψ x - χ x)) ^ 2 / (κ * W x) by positivity).trans_eq ?_
  --> ⊢ (W x * v x + κ * t * (W x * ψ x - χ x)) ^ 2 / (κ * W x) = …
  field_simp; /-> ⊢ … = W x ^ 2 * v x ^ 2 + κ ^ 2 * t ^ 2 * (W x * ψ x * (W x * ψ x - χ x * 2) + χ x ^ 2) - W x * v x * κ * t * 2 * (χ x - W x * ψ x) -/ ring

lemma lower_bound {ψ χ₁ χ₂ u₁ u₂ w : X → ℝ} (hψ : Good ψ) (g1 : Good χ₁) (g2 : Good χ₂) (g3 : Nice u₁) (g4 : Nice u₂)
    (g5 : Nice w) {z E E₁ l a b : ℝ} (gap : HasGap z E₁) (hZ : 0 ≤ charge) (l0 : 0 ≤ l) (l1 : l ≤ 1) (ha : 1 < a) (hb : 0 < b)
    (hz : charge * (1 + b⁻¹) ≤ (1 - a⁻¹) * z) (hE : E ≤ (1 - a⁻¹) * E₁) (hlow : En l ψ < (1 - a⁻¹) * E₁ * Bf W0 ψ ψ)
    (flux : ∀ x, χ₁ x + χ₂ x - charge * (u₁ x + u₂ x) + l * w x = E * ψ x)
    (res : a * (Res WT1 (Ht ψ) (Ht χ₁) + Res WT2 (Ht ψ) (Ht χ₂)) + charge * b * (Res WU1 ψ u₁ + Res WU2 ψ u₂) +
      l * Res WU3 ψ w ≤ En l ψ - E * Bf W0 ψ ψ) : Claim E := by
  obtain ⟨L, hL, gap⟩ := gap
  --> L : X → ℝ;  hL : Wt2 L
  --> gap : ∀ (f : X → ℝ), Good f → ∫ (p : X), L p * Ht f p = 0 → z * (Bf WU1 f f + Bf WU2 f f) + E₁ * Bf W0 f f ≤ Bf WT1 (Ht f) (Ht f) + Bf WT2 (Ht f) (Ht f)
  have a0 : 0 < a := one_pos.trans ha
  have θ : 0 ≤ 1 - a⁻¹ := sub_nonneg.2 (inv_le_one_of_one_le₀ ha.le)
  have nU : ∀ f, 0 ≤ Bf WU1 f f + Bf WU2 f f := fun f =>
    add_nonneg (Bf_nonneg (fun _ => inv_nonneg.2 (norm_nonneg _)) f) (Bf_nonneg (fun _ => inv_nonneg.2 (norm_nonneg _)) f)
  have nW : ∀ f, 0 ≤ Bf WU3 f f := Bf_nonneg fun _ => inv_nonneg.2 (norm_nonneg _)
  have gap' : ∀ f, Good f → ∫ p, L p * Ht f p = 0 → charge * (1 + b⁻¹) * (Bf WU1 f f + Bf WU2 f f) +
      (1 - a⁻¹) * E₁ * Bf W0 f f ≤ (1 - a⁻¹) * (Bf WT1 (Ht f) (Ht f) + Bf WT2 (Ht f) (Ht f)) := fun f hf h => by
    --> f : X → ℝ;  hf : Good f;  h : ∫ (p : X), L p * Ht f p = 0
    --> ⊢ charge * (1 + b⁻¹) * (Bf WU1 f f + Bf WU2 f f) + (1 - a⁻¹) * E₁ * Bf W0 f f ≤ (1 - a⁻¹) * (Bf WT1 (Ht f) (Ht f) + Bf WT2 (Ht f) (Ht f))
    linarith [mul_le_mul_of_nonneg_left (gap f hf h) θ, mul_le_mul_of_nonneg_right hz (nU f)]
  have ne : ∫ p, L p * Ht ψ p ≠ 0 := fun h => by
    --> h : ∫ (p : X), L p * Ht ψ p = 0  ⊢ False
    unfold En at hlow
    --> hlow : Bf WT1 (Ht ψ) (Ht ψ) + Bf WT2 (Ht ψ) (Ht ψ) - charge * (Bf WU1 ψ ψ + Bf WU2 ψ ψ) + l * Bf WU3 ψ ψ < (1 - a⁻¹) * E₁ * Bf W0 ψ ψ
    linarith [gap' ψ hψ h, mul_nonneg l0 (nW ψ), mul_nonneg (mul_nonneg hZ (inv_pos.2 hb).le) (nU ψ),
      mul_nonneg (inv_pos.2 a0).le (add_nonneg (Bf_nonneg (W := WT1) (fun _ => Tr_nonneg _) (Ht ψ))
        (Bf_nonneg (W := WT2) (fun _ => Tr_nonneg _) (Ht ψ)))]
  have key : ∀ f, Good f → E * Bf W0 f f ≤ En l f := fun f hf => by
    --> f : X → ℝ;  hf : Good f  ⊢ E * Bf W0 f f ≤ En l f
    obtain ⟨t, v, hv, h0, rfl⟩ : ∃ t v, Good v ∧ ∫ p, L p * Ht v p = 0 ∧ f = fun x => t * ψ x + v x := by
      let t := (∫ p, L p * Ht f p) / ∫ p, L p * Ht ψ p
      refine ⟨t, fun x => -t * ψ x + f x, (hψ.smul _).add hf, ?_, by ext x; /-> x : X  ⊢ f x = t * ψ x + (fun x => -t * ψ x + f x) x -/ ring⟩
      --> ⊢ ∫ (p : X), L p * Ht (fun x => -t * ψ x + f x) p = 0
      rw [Ht_add (hψ.1.const_mul _) hf.1, Ht_smul]
      --> ⊢ ∫ (p : X), L p * (fun p => (fun p => -t * Ht ψ p) p + Ht f p) p = 0
      refine ((((hasI (hL _ hψ.2)).mul (-t)).add (hasI (hL _ hf.2))).congr fun p => by ring).2.trans ?_
      --> ⊢ -t * ∫ (x : X), L x * Ht ψ x ∂volume + ∫ (x : X), L x * Ht f x ∂volume = 0
      simp only [t]; field_simp; /-> ⊢ (∫ (p : X), L p * Ht f p) * (-1 + 1) = 0 -/ ring
    --> ⊢ (E * Bf W0 (fun x => t * ψ x + v x) fun x => t * ψ x + v x) ≤ En l fun x => t * ψ x + v x
    have c1 := cross_le wt_T.fst wt_Tinv.fst (ae_fst.mono fun _ h => Tr_pos (norm_pos_iff.2 h)) hψ.2 g1.2 hv.2 a0 t
    --> c1 : 2 * t * (Bf W0 (Ht χ₁) (Ht v) - Bf (fun x => Tr ‖x.1‖) (Ht ψ) (Ht v)) ≤ a⁻¹ * Bf (fun x => Tr ‖x.1‖) (Ht v) (Ht v) + a * t ^ 2 * Res (fun x => Tr ‖x.1‖) (Ht ψ) (Ht χ₁)
    have c2 := cross_le wt_T.snd wt_Tinv.snd (ae_snd.mono fun _ h => Tr_pos (norm_pos_iff.2 h)) hψ.2 g2.2 hv.2 a0 t
    --> c2 : 2 * t * (Bf W0 (Ht χ₂) (Ht v) - Bf (fun x => Tr ‖x.2‖) (Ht ψ) (Ht v)) ≤ a⁻¹ * Bf (fun x => Tr ‖x.2‖) (Ht v) (Ht v) + a * t ^ 2 * Res (fun x => Tr ‖x.2‖) (Ht ψ) (Ht χ₂)
    have c3 := cross_le wt_inv.fst (by simpa only [inv_inv] using wt_norm.fst) (ae_fst.mono fun _ h => by positivity) hψ.1 g3 hv.1 hb (-t)
    --> c3 : 2 * -t * (Bf W0 u₁ v - Bf (fun x => ‖x.1‖⁻¹) ψ v) ≤ b⁻¹ * Bf (fun x => ‖x.1‖⁻¹) v v + b * (-t) ^ 2 * Res (fun x => ‖x.1‖⁻¹) ψ u₁
    have c4 := cross_le wt_inv.snd (by simpa only [inv_inv] using wt_norm.snd) (ae_snd.mono fun _ h => by positivity) hψ.1 g4 hv.1 hb (-t)
    --> c4 : 2 * -t * (Bf W0 u₂ v - Bf (fun x => ‖x.2‖⁻¹) ψ v) ≤ b⁻¹ * Bf (fun x => ‖x.2‖⁻¹) v v + b * (-t) ^ 2 * Res (fun x => ‖x.2‖⁻¹) ψ u₂
    have c5 := cross_le wt_inv.sub (by simpa only [inv_inv] using wt_norm.sub) (ae_sub.mono fun _ h => by positivity) hψ.1 g5 hv.1 one_pos t
    --> c5 : 2 * t * (Bf W0 w v - Bf (fun x => ‖x.1 - x.2‖⁻¹) ψ v) ≤ 1⁻¹ * Bf (fun x => ‖x.1 - x.2‖⁻¹) v v + 1 * t ^ 2 * Res (fun x => ‖x.1 - x.2‖⁻¹) ψ w
    rw [plancherel g1 hv.1] at c1
    --> c1 : 2 * t * (Bf W0 χ₁ v - …) ≤ …
    rw [plancherel g2 hv.1] at c2
    --> c2 : 2 * t * (Bf W0 χ₂ v - …) ≤ …
    rw [inv_one] at c5
    --> c5 : … ≤ 1 * Bf (fun x => ‖x.1 - x.2‖⁻¹) v v + …
    have i := fun {g} (h : Nice g) => wt_one.fst.hasI h hv.1
    --> i : ∀ {g : X → ℝ}, Nice g → HasI volume (fun x => 1 * (g x * v x)) (Bf (fun x => 1) g v)
    have fl := (((((i g1.1).add (i g2.1)).sub (((i g3).add (i g4)).mul charge)).add ((i g5).mul l)).congr
      fun x => by linear_combination v x * flux x).2.symm.trans ((i hψ.1).mul E).2
    --> fl : Bf (fun x => 1) χ₁ v + Bf (fun x => 1) χ₂ v - charge * (Bf (fun x => 1) u₁ v + Bf (fun x => 1) u₂ v) + l * Bf (fun x => 1) w v = E * Bf (fun x => 1) ψ v
    unfold En at res ⊢
    --> res : … ≤ Bf WT1 (Ht ψ) (Ht ψ) + Bf WT2 (Ht ψ) (Ht ψ) - charge * (Bf WU1 ψ ψ + Bf WU2 ψ ψ) + l * Bf WU3 ψ ψ - E * Bf W0 ψ ψ
    --> ⊢ … ≤ Bf WT1 (Ht fun x => t * ψ x + v x) (Ht fun x => t * ψ x + v x) + Bf WT2 (Ht fun x => t * ψ x + v x) (Ht fun x => t * ψ x + v x) - charge * ((Bf WU1 (fun x => t * ψ x + v x) fun x => t * ψ x + v x) + Bf WU2 (fun x => t * ψ x + v x) fun x => t * ψ x + v x) + l * Bf WU3 (fun x => t * ψ x + v x) fun x => t * ψ x + v x
    rw [Ht_add (hψ.1.const_mul _) hv.1, Ht_smul, Bf_expand wt_T.fst hψ.2 hv.2, Bf_expand wt_T.snd hψ.2 hv.2,
      Bf_expand wt_inv.fst hψ.1 hv.1, Bf_expand wt_inv.snd hψ.1 hv.1, Bf_expand wt_inv.sub hψ.1 hv.1, Bf_expand wt_one.fst hψ.1 hv.1]
    have := gap' v hv h0
    --> this : charge * (1 + b⁻¹) * (Bf WU1 v v + Bf WU2 v v) + (1 - a⁻¹) * E₁ * Bf W0 v v ≤ (1 - a⁻¹) * (Bf WT1 (Ht v) (Ht v) + Bf WT2 (Ht v) (Ht v))
    --> ⊢ (long)
    have := congrArg (t * ·) fl
    --> this : t * (Bf (fun x => 1) χ₁ v + Bf (fun x => 1) χ₂ v - charge * (Bf (fun x => 1) u₁ v + Bf (fun x => 1) u₂ v) + l * Bf (fun x => 1) w v) = t * (E * Bf (fun x => 1) ψ v)
    --> ⊢ (long)
    have := mul_le_mul_of_nonneg_left res (sq_nonneg t)
    --> this : t ^ 2 * (a * (Res WT1 (Ht ψ) (Ht χ₁) + Res WT2 (Ht ψ) (Ht χ₂)) + charge * b * (Res WU1 ψ u₁ + Res WU2 ψ u₂) + l * Res WU3 ψ w) ≤ t ^ 2 * (Bf WT1 (Ht ψ) (Ht ψ) + Bf WT2 (Ht ψ) (Ht ψ) - charge * (Bf WU1 ψ ψ + Bf WU2 ψ ψ) + l * Bf WU3 ψ ψ - E * Bf W0 ψ ψ)
    --> ⊢ (long)
    have := mul_le_mul_of_nonneg_right hE (Bf_nonneg (W := W0) (fun _ => zero_le_one) v)
    --> this : E * Bf W0 v v ≤ (1 - a⁻¹) * E₁ * Bf W0 v v  ⊢ (long)
    have := mul_le_mul_of_nonneg_left (add_le_add c3 c4) hZ
    --> this : charge * (2 * -t * (Bf W0 u₁ v - Bf (fun x => ‖x.1‖⁻¹) ψ v) + 2 * -t * (Bf W0 u₂ v - Bf (fun x => ‖x.2‖⁻¹) ψ v)) ≤ charge * (b⁻¹ * Bf (fun x => ‖x.1‖⁻¹) v v + b * (-t) ^ 2 * Res (fun x => ‖x.1‖⁻¹) ψ u₁ + (b⁻¹ * Bf (fun x => ‖x.2‖⁻¹) v v + b * (-t) ^ 2 * Res (fun x => ‖x.2‖⁻¹) ψ u₂))
    --> ⊢ (long)
    have := mul_le_mul_of_nonneg_left c5 l0
    --> this : l * (2 * t * (Bf W0 w v - Bf (fun x => ‖x.1 - x.2‖⁻¹) ψ v)) ≤ l * (1 * Bf (fun x => ‖x.1 - x.2‖⁻¹) v v + 1 * t ^ 2 * Res (fun x => ‖x.1 - x.2‖⁻¹) ψ w)
    --> ⊢ (long)
    unfold W0 WT1 WT2 WU1 WU2 WU3 at *
    --> hlow : En l ψ < (1 - a⁻¹) * E₁ * Bf (fun x => 1) ψ ψ
    --> res : a * (Res (fun p => Tr ‖p.1‖) (Ht ψ) (Ht χ₁) + Res (fun p => Tr ‖p.2‖) (Ht ψ) (Ht χ₂)) + charge * b * (Res (fun x => ‖x.1‖⁻¹) ψ u₁ + Res (fun x => ‖x.2‖⁻¹) ψ u₂) + l * Res (fun x => ‖x.1 - x.2‖⁻¹) ψ w ≤ Bf (fun p => Tr ‖p.1‖) (Ht ψ) (Ht ψ) + Bf (fun p => Tr ‖p.2‖) (Ht ψ) (Ht ψ) - charge * (Bf (fun x => ‖x.1‖⁻¹) ψ ψ + Bf (fun x => ‖x.2‖⁻¹) ψ ψ) + l * Bf (fun x => ‖x.1 - x.2‖⁻¹) ψ ψ - E * Bf (fun x => 1) ψ ψ
    --> gap : ∀ (f : X → ℝ), Good f → ∫ (p : X), L p * Ht f p = 0 → z * (Bf (fun x => ‖x.1‖⁻¹) f f + Bf (fun x => ‖x.2‖⁻¹) f f) + E₁ * Bf (fun x => 1) f f ≤ Bf (fun p => Tr ‖p.1‖) (Ht f) (Ht f) + Bf (fun p => Tr ‖p.2‖) (Ht f) (Ht f)
    --> nU : ∀ (f : X → ℝ), 0 ≤ Bf (fun x => ‖x.1‖⁻¹) f f + Bf (fun x => ‖x.2‖⁻¹) f f
    --> nW : ∀ (f : X → ℝ), 0 ≤ Bf (fun x => ‖x.1 - x.2‖⁻¹) f f
    --> gap' : ∀ (f : X → ℝ), Good f → ∫ (p : X), L p * Ht f p = 0 → charge * (1 + b⁻¹) * (Bf (fun x => ‖x.1‖⁻¹) f f + Bf (fun x => ‖x.2‖⁻¹) f f) + (1 - a⁻¹) * E₁ * Bf (fun x => 1) f f ≤ (1 - a⁻¹) * (Bf (fun p => Tr ‖p.1‖) (Ht f) (Ht f) + Bf (fun p => Tr ‖p.2‖) (Ht f) (Ht f))
    --> c1 : 2 * t * (Bf (fun x => 1) χ₁ v - …) ≤ …;  c2 : 2 * t * (Bf (fun x => 1) χ₂ v - …) ≤ …
    --> c3 : 2 * -t * (Bf (fun x => 1) u₁ v - Bf (fun x => ‖x.1‖⁻¹) ψ v) ≤ …
    --> c4 : 2 * -t * (Bf (fun x => 1) u₂ v - Bf (fun x => ‖x.2‖⁻¹) ψ v) ≤ …
    --> c5 : 2 * t * (Bf (fun x => 1) w v - Bf (fun x => ‖x.1 - x.2‖⁻¹) ψ v) ≤ …
    --> this✝⁴ : charge * (1 + b⁻¹) * (Bf (fun x => ‖x.1‖⁻¹) v v + Bf (fun x => ‖x.2‖⁻¹) v v) + (1 - a⁻¹) * E₁ * Bf (fun x => 1) v v ≤ (1 - a⁻¹) * (Bf (fun p => Tr ‖p.1‖) (Ht v) (Ht v) + Bf (fun p => Tr ‖p.2‖) (Ht v) (Ht v))
    --> this✝¹ : E * Bf (fun x => 1) v v ≤ (1 - a⁻¹) * E₁ * Bf (fun x => 1) v v
    --> this✝ : charge * (2 * -t * (Bf (fun x => 1) u₁ v - Bf (fun x => ‖x.1‖⁻¹) ψ v) + 2 * -t * (Bf (fun x => 1) u₂ v - Bf (fun x => ‖x.2‖⁻¹) ψ v)) ≤ charge * (b⁻¹ * Bf (fun x => ‖x.1‖⁻¹) v v + b * (-t) ^ 2 * Res (fun x => ‖x.1‖⁻¹) ψ u₁ + (b⁻¹ * Bf (fun x => ‖x.2‖⁻¹) v v + b * (-t) ^ 2 * Res (fun x => ‖x.2‖⁻¹) ψ u₂))
    --> this : l * (2 * t * (Bf (fun x => 1) w v - Bf (fun x => ‖x.1 - x.2‖⁻¹) ψ v)) ≤ …  ⊢ (long)
    linarith
  intro φ h1 h2
  --> φ : (Fin 2 → Space) → ℝ;  h1 : ContDiff ℝ (↑⊤) φ;  h2 : HasCompactSupport φ
  --> ⊢ E * ∫ (x : Fin 2 → Space), φ x ^ 2 ≤ kinetic φ + ∫ (x : Fin 2 → Space), potential x * φ x ^ 2
  let e := (ContinuousLinearEquiv.finTwoArrow ℝ Space).symm
  have hf : Good (φ ∘ e) := good_smooth (h1.comp e.contDiff) (h2.comp_homeomorph e.toHomeomorph)
  have h : ∀ x : Fin 2 → Space, (φ ∘ e) (x 0, x 1) = φ x := fun x => congrArg φ (e.apply_symm_apply x)
  have P := problem_eq hf
  --> P : ∫ (x : Fin 2 → Space), (φ ∘ ⇑e) (x 0, x 1) ^ 2 = Bf W0 (φ ∘ ⇑e) (φ ∘ ⇑e) ∧ (kinetic fun x => (φ ∘ ⇑e) (x 0, x 1)) + ∫ (x : Fin 2 → Space), potential x * (φ ∘ ⇑e) (x 0, x 1) ^ 2 = En 1 (φ ∘ ⇑e)
  simp only [h] at P
  --> P : ∫ (x : Fin 2 → Space), φ x ^ 2 = Bf W0 (φ ∘ ⇑e) (φ ∘ ⇑e) ∧ (kinetic fun x => φ x) + ∫ (x : Fin 2 → Space), potential x * φ x ^ 2 = En 1 (φ ∘ ⇑e)
  rw [P.1, P.2]
  --> ⊢ E * Bf W0 (φ ∘ ⇑e) (φ ∘ ⇑e) ≤ En 1 (φ ∘ ⇑e)
  refine (key _ hf).trans ?_
  --> ⊢ En l (φ ∘ ⇑e) ≤ En 1 (φ ∘ ⇑e)
  unfold En
  --> ⊢ Bf WT1 (Ht (φ ∘ ⇑e)) (Ht (φ ∘ ⇑e)) + Bf WT2 (Ht (φ ∘ ⇑e)) (Ht (φ ∘ ⇑e)) - charge * (Bf WU1 (φ ∘ ⇑e) (φ ∘ ⇑e) + Bf WU2 (φ ∘ ⇑e) (φ ∘ ⇑e)) + l * Bf WU3 (φ ∘ ⇑e) (φ ∘ ⇑e) ≤ Bf WT1 (Ht (φ ∘ ⇑e)) (Ht (φ ∘ ⇑e)) + Bf WT2 (Ht (φ ∘ ⇑e)) (Ht (φ ∘ ⇑e)) - charge * (Bf WU1 (φ ∘ ⇑e) (φ ∘ ⇑e) + Bf WU2 (φ ∘ ⇑e) (φ ∘ ⇑e)) + 1 * Bf WU3 (φ ∘ ⇑e) (φ ∘ ⇑e)
  linarith [mul_le_mul_of_nonneg_right l1 (nW (φ ∘ e))]

lemma Nice.abs {f : X → ℝ} (h : Nice f) : Nice fun x => |f x| := ⟨h.1.abs, by simpa only [abs_abs] using h.2⟩

lemma Ht_cut {χ ψ : X → ℝ} (hχ : Good χ) (ev : ∀ x, χ (-x) = χ x) (hψ : Nice ψ) (ε : ℝ) (p : X) :
    Ht (fun x => χ (ε • x) * ψ x) p = ((2 * π) ^ 3)⁻¹ * ∫ k, Ht χ k * Ht (fun x => cos (dot (ε • k) x) * ψ x) p := by
  have c : ∀ x, χ x = ((2 * π) ^ 3)⁻¹ * ∫ k, cos (dot x k) * Ht χ k := fun x => by
    --> x : X  ⊢ χ x = ((2 * π) ^ 3)⁻¹ * ∫ (k : X), cos (dot x k) * Ht χ k
    have i := fun x => hasI (μ := volume) (hχ.2.cas_mul (θ := dot x) (by fun_prop)).integrable
    --> i : ∀ (x : X), HasI volume (fun x_1 => cas (dot x x_1) * Ht χ x_1) (∫ (x_1 : X), cas (dot x x_1) * Ht χ x_1)
    rw [((((i x).add (i (-x))).mul (1 / 2)).congr (g := fun k => cos (dot x k) * Ht χ k) fun k => by
      --> k : X  ⊢ 1 / 2 * (cas (dot x k) * Ht χ k + cas (dot (-x) k) * Ht χ k) = cos (dot x k) * Ht χ k
      simp only [cas, dot_neg, cos_neg, sin_neg]; ring).2]
    --> ⊢ χ x = ((2 * π) ^ 3)⁻¹ * (1 / 2 * ((∫ (x_1 : X), cas (dot x x_1) * Ht χ x_1) + ∫ (x_1 : X), cas (dot (-x) x_1) * Ht χ x_1))
    have a := hχ.inv x
    --> a : Ht (Ht χ) x = χ x
    have b := (hχ.inv (-x)).trans (ev x)
    --> b : Ht (Ht χ) (-x) = χ x
    rw [Ht] at a b
    --> a : ((2 * π) ^ 3)⁻¹ * ∫ (x_1 : X), cas (dot x x_1) * Ht χ x_1 = χ x
    --> b : ((2 * π) ^ 3)⁻¹ * ∫ (x_1 : X), cas (dot (-x) x_1) * Ht χ x_1 = χ x
    linarith
  have hn := ((((hψ.cas_mul (θ := dot p) (by fun_prop)).prod hχ.2).cos_mul (θ := fun z => ε * dot z.1 z.2)
    ((dot_cont continuous_fst continuous_snd).const_mul ε))).const_mul ((2 * π) ^ 3)⁻¹
  --> hn : Nice fun x => ((2 * π) ^ 3)⁻¹ * (cos (ε * dot x.1 x.2) * (cas (dot p x.1) * ψ x.1 * Ht χ x.2))
  have : ((volume : Measure X).prod (volume : Measure X)).IsAddHaarMeasure := Measure.prod.instIsAddHaarMeasure _ _
  have hi := hn.integrable (μ := (volume : Measure X).prod (volume : Measure X))
  --> hi : Integrable (fun x => ((2 * π) ^ 3)⁻¹ * (cos (ε * dot x.1 x.2) * (cas (dot p x.1) * ψ x.1 * Ht χ x.2))) (volume.prod volume)
  rw [Ht]
  --> ⊢ ((2 * π) ^ 3)⁻¹ * ∫ (x : X), cas (dot p x) * (χ (ε • x) * ψ x) = …
  congr 1
  --> ⊢ ∫ (x : X), cas (dot p x) * (χ (ε • x) * ψ x) = ∫ (k : X), Ht χ k * Ht (fun x => cos (dot (ε • k) x) * ψ x) p
  refine Eq.trans ?_ (((integral_prod _ hi).symm.trans (integral_prod_symm _ hi)).trans ?_)
  --> ⊢ … = ∫ (x : X) (y : X), ((2 * π) ^ 3)⁻¹ * (cos (ε * dot (x, y).1 (x, y).2) * (cas (dot p (x, y).1) * ψ (x, y).1 * Ht χ (x, y).2))
  · congr 1; ext x
    --> x : X  ⊢ cas (dot p x) * (χ (ε • x) * ψ x) = ∫ (y : X), …
    rw [c, ← integral_const_mul, ← integral_mul_const, ← integral_const_mul]
    --> ⊢ ∫ (a : X), cas (dot p x) * (((2 * π) ^ 3)⁻¹ * (cos (dot (ε • x) a) * Ht χ a) * ψ x) = …
    congr 1; ext k; simp only [dot_smul]; /-> k : X  ⊢ cas (dot p x) * (((2 * π) ^ 3)⁻¹ * (cos (ε * dot x k) * Ht χ k) * ψ x) = ((2 * π) ^ 3)⁻¹ * (cos (ε * dot x k) * (cas (dot p x) * ψ x * Ht χ k)) -/ ring
  --> ⊢ ∫ (y : X) (x : X), ((2 * π) ^ 3)⁻¹ * (cos (ε * dot (x, y).1 (x, y).2) * (cas (dot p (x, y).1) * ψ (x, y).1 * Ht χ (x, y).2)) = …
  · congr 1; ext k
    --> k : X
    --> ⊢ ∫ (x : X), ((2 * π) ^ 3)⁻¹ * (cos (ε * dot (x, k).1 (x, k).2) * (cas (dot p (x, k).1) * ψ (x, k).1 * Ht χ (x, k).2)) = …
    rw [Ht.eq_1 _ p, ← integral_const_mul, ← integral_const_mul]
    --> ⊢ … = ∫ (a : X), Ht χ k * (((2 * π) ^ 3)⁻¹ * (cas (dot p a) * (cos (dot (ε • k) a) * ψ a)))
    congr 1; ext x; simp only [dot_smul, dot_comm k]; /-> x : X  ⊢ ((2 * π) ^ 3)⁻¹ * (cos (ε * dot x k) * (cas (dot p x) * ψ x * Ht χ k)) = Ht χ k * (((2 * π) ^ 3)⁻¹ * (cas (dot p x) * (cos (ε * dot x k) * ψ x))) -/ ring

lemma cut_decay {χ ψ : X → ℝ} (hχ : Good χ) (ev : ∀ x, χ (-x) = χ x) (hψ : Good ψ) (n : ℕ) :
    ∃ C, ∀ ε : ℝ, |ε| ≤ 1 → ∀ p, (1 + ‖p‖) ^ n * |Ht (fun x => χ (ε • x) * ψ x) p| ≤ C := by
  obtain ⟨C, hC⟩ := hψ.2.2 n
  --> C : ℝ;  hC : ∀ (x : X), (1 + ‖x‖) ^ n * |Ht ψ x| ≤ C
  have i : Integrable fun k => (C * (1 + ‖k‖) ^ n) * |Ht χ k| :=
    (hχ.2.abs.poly_mul (by fun_prop) |C| n fun k => by rw [abs_mul, abs_of_nonneg (a := _ ^ n) (by positivity)]).integrable
  refine ⟨((2 * π) ^ 3)⁻¹ * ∫ k, (C * (1 + ‖k‖) ^ n) * |Ht χ k|, fun ε hε p => ?_⟩
  --> ε : ℝ;  hε : |ε| ≤ 1;  p : X
  --> ⊢ (1 + ‖p‖) ^ n * |Ht (fun x => χ (ε • x) * ψ x) p| ≤ ((2 * π) ^ 3)⁻¹ * ∫ (k : X), C * (1 + ‖k‖) ^ n * |Ht χ k|
  rw [Ht_cut hχ ev hψ.1, abs_mul, abs_of_pos (by positivity), mul_left_comm]
  --> ⊢ ((2 * π) ^ 3)⁻¹ * ((1 + ‖p‖) ^ n * |∫ (k : X), Ht χ k * Ht (fun x => cos (dot (ε • k) x) * ψ x) p|) ≤ …
  refine mul_le_mul_of_nonneg_left ?_ (by positivity)
  --> ⊢ (1 + ‖p‖) ^ n * … ≤ …
  rw [← abs_of_pos (a := (1 + ‖p‖) ^ n) (by positivity), ← abs_mul, ← integral_const_mul, ← Real.norm_eq_abs]
  --> ⊢ ‖∫ (a : X), (1 + ‖p‖) ^ n * (Ht χ a * Ht (fun x => cos (dot (ε • a) x) * ψ x) p)‖ ≤ …
  refine norm_integral_le_of_norm_le i (ae_of_all _ fun k => ?_)
  --> k : X
  --> ⊢ ‖(1 + ‖p‖) ^ n * (Ht χ k * Ht (fun x => cos (dot (ε • k) x) * ψ x) p)‖ ≤ C * (1 + ‖k‖) ^ n * |Ht χ k|
  have h : ∀ q : X, ‖q‖ ≤ ‖k‖ → (1 + ‖p‖) ^ n * |Ht ψ (p + q)| ≤ (1 + ‖k‖) ^ n * C := fun q hq => calc
    _ ≤ ((1 + ‖k‖) * (1 + ‖p + q‖)) ^ n * |Ht ψ (p + q)| := by
      gcongr; /-> ⊢ 1 + ‖p‖ ≤ (1 + ‖k‖) * (1 + ‖p + q‖) -/ nlinarith [norm_le_add_norm_add p q, mul_nonneg (norm_nonneg k) (norm_nonneg (p + q))]
    _ ≤ _ := by rw [mul_pow, mul_assoc]; gcongr; /-> ⊢ (1 + ‖p + q‖) ^ n * |Ht ψ (p + q)| ≤ C -/ exact hC _
  have hk : ‖ε • k‖ ≤ ‖k‖ := by rw [norm_smul]; /-> ⊢ ‖ε‖ * ‖k‖ ≤ ‖k‖ -/ exact mul_le_of_le_one_left (norm_nonneg _) hε
  have h1 := h _ hk
  --> h1 : (1 + ‖p‖) ^ n * |Ht ψ (p + ε • k)| ≤ (1 + ‖k‖) ^ n * C
  have h2 := h (-(ε • k)) (by rwa [norm_neg])
  --> h2 : (1 + ‖p‖) ^ n * |Ht ψ (p + -(ε • k))| ≤ (1 + ‖k‖) ^ n * C
  rw [← sub_eq_add_neg] at h2
  --> h2 : (1 + ‖p‖) ^ n * |Ht ψ (p - ε • k)| ≤ (1 + ‖k‖) ^ n * C
  rw [Ht_cos hψ.1, Real.norm_eq_abs, abs_mul, abs_mul, abs_of_pos (by positivity), mul_left_comm, mul_comm, abs_div, abs_two]
  --> ⊢ (1 + ‖p‖) ^ n * (|Ht ψ (p + ε • k) + Ht ψ (p - ε • k)| / 2) * |Ht χ k| ≤ C * (1 + ‖k‖) ^ n * |Ht χ k|
  refine mul_le_mul_of_nonneg_right ?_ (abs_nonneg _)
  --> ⊢ (1 + ‖p‖) ^ n * (|Ht ψ (p + ε • k) + Ht ψ (p - ε • k)| / 2) ≤ C * (1 + ‖k‖) ^ n
  linarith [mul_le_mul_of_nonneg_left (abs_add_le (Ht ψ (p + ε • k)) (Ht ψ (p - ε • k))) (show 0 ≤ (1 + ‖p‖) ^ n by positivity)]

lemma upper_bound {ψ : X → ℝ} (hψ : Good ψ) (sm : ContDiff ℝ (⊤ : ℕ∞) ψ) {E : ℝ} (h : En 1 ψ < E * Bf W0 ψ ψ) :
    ¬Claim E := fun cl => by
  --> ⊢ False
  let χ : ContDiffBump (0 : X) := ⟨1, 2, one_pos, one_lt_two⟩
  have hχ : Good χ := good_smooth χ.contDiff χ.hasCompactSupport
  have cχ : Continuous χ := χ.continuous
  have χ1 : ∀ x, |χ x| ≤ 1 := fun x => by rw [abs_of_nonneg χ.nonneg]; /-> x : X  ⊢ ↑χ x ≤ 1 -/ exact χ.le_one
  let f : ℝ → X → ℝ := fun ε x => χ (ε • x) * ψ x
  have f0 : f 0 = ψ := by
    ext x; simp only [f, zero_smul]; /-> x : X  ⊢ ↑χ 0 * ψ x = ψ x -/ rw [χ.one_of_mem_closedBall (by simp [χ]), one_mul]
  have fs : ∀ ε, ContDiff ℝ (⊤ : ℕ∞) (f ε) := fun ε => (χ.contDiff.comp (contDiff_const_smul ε)).mul sm
  have fc : ∀ ε ≠ 0, HasCompactSupport (f ε) := fun ε hε => (χ.hasCompactSupport.comp_smul hε).mul_right
  have fg : ∀ ε, Good (f ε) := fun ε => by
    --> ε : ℝ  ⊢ Good (f ε)
    rcases eq_or_ne ε 0 with rfl | hε
    --> ⊢ Good (f 0)
    exacts [f0.symm ▸ hψ, good_smooth (fs ε) (fc ε hε)]
  have fb : ∀ ε x, ‖f ε x‖ ≤ ‖ψ x‖ := fun ε x => by
    --> ε : ℝ;  x : X  ⊢ ‖f ε x‖ ≤ ‖ψ x‖
    rw [norm_mul]; /-> ⊢ ‖↑χ (ε • x)‖ * ‖ψ x‖ ≤ ‖ψ x‖ -/ exact mul_le_of_le_one_left (norm_nonneg _) (χ1 _)
  have fe : ∀ x, Continuous fun ε => f ε x := fun x => (cχ.comp (continuous_id.smul continuous_const)).mul continuous_const
  have cx : ∀ W, Wt2 W → ContinuousAt (fun ε => Bf W (f ε) (f ε)) 0 := fun W hW =>
    (continuous_of_dominated (fun ε => (hW _ ((fg ε).1.mul (fg ε).1)).1)
      (fun ε => ae_of_all _ fun x => by simp only [norm_mul]; gcongr <;> exact fb _ _) (hW _ (hψ.1.mul hψ.1)).norm
      (ae_of_all _ fun x => ((fe x).mul (fe x)).const_mul _)).continuousAt
  have ch : ∀ p, Continuous fun ε => Ht (f ε) p := fun p =>
    (continuous_of_dominated (μ := volume) (fun ε => ((fg ε).1.cas_mul (θ := dot p) (by fun_prop)).integrable.1)
      (fun ε => ae_of_all _ fun x => by simp only [norm_mul]; gcongr; /-> p : X;  ε : ℝ;  x : X  ⊢ ‖f ε x‖ ≤ ‖ψ x‖ -/ exact fb _ _)
      (hψ.1.cas_mul (θ := dot p) (by fun_prop)).integrable.norm (ae_of_all _ fun x => (fe x).const_mul _)).const_mul _
  obtain ⟨C, hC⟩ := cut_decay hχ χ.neg hψ 5
  --> C : ℝ;  hC : ∀ (ε : ℝ), |ε| ≤ 1 → ∀ (p : X), (1 + ‖p‖) ^ 5 * |Ht (fun x => ↑χ (ε • x) * ψ x) p| ≤ C
  have cp : ∀ W, Wt2 W → (∀ p, |W p| ≤ (1 + ‖p‖) ^ 2) → ContinuousAt (fun ε => Bf W (Ht (f ε)) (Ht (f ε))) 0 := fun W hW b => by
    --> W : X → ℝ;  hW : Wt2 W;  b : ∀ (p : X), |W p| ≤ (1 + ‖p‖) ^ 2
    --> ⊢ ContinuousAt (fun ε => Bf W (Ht (f ε)) (Ht (f ε))) 0
    refine continuousAt_of_dominated (.of_forall fun ε => (hW _ ((fg ε).2.mul (fg ε).2)).1) ?_
      ((integrable_decay (volume : Measure X) (n := 8) (by simp)).const_mul (C ^ 2))
      (ae_of_all _ fun p => (((ch p).mul (ch p)).const_mul _).continuousAt)
    --> ⊢ ∀ᶠ (x : ℝ) in 𝓝 0, ∀ᵐ (a : X), ‖W a * (Ht (f x) a * Ht (f x) a)‖ ≤ C ^ 2 * ((1 + ‖a‖) ^ 8)⁻¹
    filter_upwards [Icc_mem_nhds neg_one_lt_zero one_pos] with ε hε
    --> ε : ℝ;  hε : ε ∈ Icc (-1) 1
    --> ⊢ ∀ᵐ (a : X), ‖W a * (Ht (f ε) a * Ht (f ε) a)‖ ≤ C ^ 2 * ((1 + ‖a‖) ^ 8)⁻¹
    refine ae_of_all _ fun p => ?_
    --> p : X  ⊢ ‖W p * (Ht (f ε) p * Ht (f ε) p)‖ ≤ C ^ 2 * ((1 + ‖p‖) ^ 8)⁻¹
    have k : |Ht (f ε) p| ≤ C / (1 + ‖p‖) ^ 5 := (le_div_iff₀' (by positivity)).2 (hC ε (abs_le.2 hε) p)
    rw [Real.norm_eq_abs, ← sq, abs_mul, abs_pow]
    --> ⊢ |W p| * |Ht (f ε) p| ^ 2 ≤ C ^ 2 * ((1 + ‖p‖) ^ 8)⁻¹
    calc _ ≤ (1 + ‖p‖) ^ 2 * (C / (1 + ‖p‖) ^ 5) ^ 2 := by gcongr; /-> ⊢ |W p| ≤ (1 + ‖p‖) ^ 2 -/ exact b p
      _ = _ := by field_simp
  have tb : ∀ r s : ℝ, 0 ≤ r → r ≤ s → |Tr r| ≤ (1 + s) ^ 2 := fun r s _ _ => by
    --> r s : ℝ;  x✝¹ : 0 ≤ r;  x✝ : r ≤ s  ⊢ |Tr r| ≤ (1 + s) ^ 2
    rw [abs_of_nonneg (Tr_nonneg r)]; /-> ⊢ Tr r ≤ (1 + s) ^ 2 -/ nlinarith [Tr_le r]
  have cE : ContinuousAt (fun ε => En 1 (f ε)) 0 :=
    (((cp _ wt_T.fst fun p => tb _ _ (norm_nonneg _) (norm_fst_le p)).add (cp _ wt_T.snd fun p => tb _ _ (norm_nonneg _) (norm_snd_le p))).sub
      (((cx _ wt_inv.fst).add (cx _ wt_inv.snd)).const_mul _)).add ((cx _ wt_inv.sub).const_mul _)
  obtain ⟨ε, hε, lt⟩ := (cE.eventually_lt ((cx _ wt_one.fst).const_mul E) (by simpa only [f0] using h)).exists_gt
  --> ε : ℝ;  hε : 0 < ε;  lt : En 1 (f ε) < E * Bf (fun x => 1) (f ε) (f ε)
  let e := ContinuousLinearEquiv.finTwoArrow ℝ Space
  have := cl (fun x => f ε (x 0, x 1)) ((fs ε).comp e.contDiff) ((fc ε hε.ne').comp_homeomorph e.toHomeomorph)
  --> this : E * ∫ (x : Fin 2 → Space), f ε (x 0, x 1) ^ 2 ≤ (kinetic fun x => f ε (x 0, x 1)) + ∫ (x : Fin 2 → Space), potential x * f ε (x 0, x 1) ^ 2
  rw [(problem_eq (fg ε)).1, (problem_eq (fg ε)).2] at this
  --> this : E * Bf W0 (f ε) (f ε) ≤ En 1 (f ε)
  exact absurd this lt.not_ge

/-! ## Gaussian averages of the kinetic energy and of its inverse -/
def bump (u : ℝ) : ℝ := rexp (u / 20) * rexp (-rexp (u / 10))

lemma gamma_line (y : ℝ) : ‖Complex.Gamma (1 / 2 + y * Complex.I)‖ ≤ 3 * rexp (-(π * |y| / 2)) := by
  have h := Complex.Gamma_mul_Gamma_one_sub (1 / 2 + y * Complex.I)
  --> h : Complex.Gamma (1 / 2 + ↑y * Complex.I) * Complex.Gamma (1 - (1 / 2 + ↑y * Complex.I)) = ↑π / Complex.sin (↑π * (1 / 2 + ↑y * Complex.I))
  rw [show (1 : ℂ) - (1 / 2 + y * Complex.I) = starRingEnd ℂ (1 / 2 + y * Complex.I) by simp [map_ofNat]; /-> ⊢ 1 - (2⁻¹ + ↑y * Complex.I) = 2⁻¹ + -(↑y * Complex.I) -/ ring,
    Complex.Gamma_conj, Complex.mul_conj', show (π : ℂ) * (1 / 2 + y * Complex.I) = (π * y : ℝ) * Complex.I + π / 2 by push_cast; /-> ⊢ ↑π * (1 / 2 + ↑y * Complex.I) = ↑π * ↑y * Complex.I + ↑π / 2 -/ ring,
    Complex.sin_add_pi_div_two, Complex.cos_mul_I] at h
  --> h : ↑‖Complex.Gamma (1 / 2 + ↑y * Complex.I)‖ ^ 2 = ↑π / Complex.cosh ↑(π * y)
  have h2 : ‖Complex.Gamma (1 / 2 + y * Complex.I)‖ ^ 2 = π / cosh (π * y) := by exact_mod_cast h
  apply le_of_sq_le_sq _ (by positivity)
  --> ⊢ ‖Complex.Gamma (1 / 2 + ↑y * Complex.I)‖ ^ 2 ≤ (3 * rexp (-(π * |y| / 2))) ^ 2
  rw [h2, div_le_iff₀ (cosh_pos _), ← cosh_abs, abs_mul, abs_of_pos pi_pos, cosh_eq]
  --> ⊢ π ≤ (3 * rexp (-(π * |y| / 2))) ^ 2 * ((rexp (π * |y|) + rexp (-(π * |y|))) / 2)
  have e : rexp (-(π * |y| / 2)) ^ 2 * rexp (π * |y|) = 1 := by rw [sq, ← exp_add, ← exp_add, ← exp_zero]; congr 1; /-> ⊢ -(π * |y| / 2) + -(π * |y| / 2) + π * |y| = 0 -/ ring
  nlinarith [pi_lt_four, show 0 < rexp (-(π * |y| / 2)) ^ 2 * rexp (-(π * |y|)) by positivity]

open FourierTransform in
lemma bump_ft (ξ : ℝ) : 𝓕 (fun u => (bump u : ℂ)) ξ = 10 * Complex.Gamma (1 / 2 + (-20 * π * ξ : ℝ) * Complex.I) := by
  have r : (1 / 2 + (-20 * π * ξ : ℝ) * Complex.I : ℂ).re = 1 / 2 := by simp
  have i : (1 / 2 + (-20 * π * ξ : ℝ) * Complex.I : ℂ).im = -20 * π * ξ := by simp
  rw [Complex.Gamma_eq_integral (by rw [r]; norm_num), Complex.GammaIntegral_eq_mellin, mellin_eq_fourier, r, i,
    Real.fourier_real_eq_integral_exp_smul, Real.fourier_real_eq_integral_exp_smul]
  --> ⊢ ∫ (v : ℝ), Complex.exp (↑(-2 * π * v * ξ) * Complex.I) • ↑(bump v) = 10 * ∫ (v : ℝ), Complex.exp (↑(-2 * π * v * (-20 * π * ξ / (2 * π))) * Complex.I) • rexp (-(1 / 2) * v) • ↑(rexp (-rexp (-v)))
  have s : ∀ g : ℝ → ℂ, 10 * ∫ v, g v = ∫ u, g (u / (-10)) := fun g => by
    --> g : ℝ → ℂ  ⊢ 10 * ∫ (v : ℝ), g v = ∫ (u : ℝ), g (u / -10)
    rw [Measure.integral_comp_div]; /-> ⊢ 10 * ∫ (v : ℝ), g v = |(-10)| • ∫ (y : ℝ), g y -/ simp
  rw [s]
  --> ⊢ … = ∫ (u : ℝ), Complex.exp (↑(-2 * π * (u / -10) * (-20 * π * ξ / (2 * π))) * Complex.I) • rexp (-(1 / 2) * (u / -10)) • ↑(rexp (-rexp (-(u / -10))))
  congr 1; ext u
  --> u : ℝ  ⊢ Complex.exp (↑(-2 * π * u * ξ) * Complex.I) • ↑(bump u) = …
  congr 1
  --> ⊢ Complex.exp (↑(-2 * π * u * ξ) * Complex.I) = Complex.exp (↑(-2 * π * (u / -10) * (-20 * π * ξ / (2 * π))) * Complex.I)
  · congr 3; field_simp; /-> ⊢ -(2 * u * ξ * 10) = -(u * ξ * 20) -/ ring
  --> ⊢ ↑(bump u) = rexp (-(1 / 2) * (u / -10)) • ↑(rexp (-rexp (-(u / -10))))
  · rw [Complex.real_smul, ← Complex.ofReal_mul, bump]
    --> ⊢ ↑(rexp (u / 20) * rexp (-rexp (u / 10))) = ↑(rexp (-(1 / 2) * (u / -10)) * rexp (-rexp (-(u / -10))))
    congr 1; /-> ⊢ rexp (u / 20) * rexp (-rexp (u / 10)) = rexp (-(1 / 2) * (u / -10)) * rexp (-rexp (-(u / -10))) -/ ring_nf

lemma exp_98 : rexp (-98) ≤ 1e-42 := by
  rw [show (-98 : ℝ) = (98 : ℕ) * (-1) by norm_num, exp_nat_mul]
  --> ⊢ rexp (-1) ^ 98 ≤ 1e-42
  exact (pow_le_pow_left₀ (exp_pos _).le exp_neg_one_lt_d9.le 98).trans (by norm_num)

lemma bump_pos (u : ℝ) : 0 < bump u := by unfold bump; /-> ⊢ 0 < rexp (u / 20) * rexp (-rexp (u / 10)) -/ positivity
lemma bump_le (u : ℝ) : bump u ≤ rexp (u / 20) :=
  mul_le_of_le_one_right (exp_pos _).le (exp_le_one_iff.2 (by linarith [exp_pos (u / 10)]))

open FourierTransform in
lemma bump_poisson (y : ℝ) : |∑' n : ℤ, bump (y + n) - 10 * √π| ≤ 1e-40 := by
  let F : ℤ → ℂ := fun n => 𝓕 (fun u => (bump u : ℂ)) (n : ℝ)
  have hb : ∀ n, ‖F n‖ ≤ 30 * 1e-42 ^ n.natAbs := fun n => by
    --> n : ℤ  ⊢ ‖F n‖ ≤ 30 * 1e-42 ^ n.natAbs
    simp only [F]
    --> ⊢ ‖𝓕 (fun u => ↑(bump u)) ↑n‖ ≤ 30 * 1e-42 ^ n.natAbs
    rw [bump_ft, norm_mul]
    --> ⊢ ‖10‖ * ‖Complex.Gamma (1 / 2 + ↑(-20 * π * ↑n) * Complex.I)‖ ≤ 30 * 1e-42 ^ n.natAbs
    have h : rexp (-(π * |-20 * π * n| / 2)) ≤ 1e-42 ^ n.natAbs := by
      refine le_trans ?_ (pow_le_pow_left₀ (exp_pos _).le exp_98 _)
      --> ⊢ rexp (-(π * |-20 * π * ↑n| / 2)) ≤ rexp (-98) ^ n.natAbs
      rw [← exp_nat_mul, exp_le_exp, Nat.cast_natAbs, Int.cast_abs, abs_mul, abs_of_neg (by linarith [pi_pos])]
      --> ⊢ -(π * (-(-20 * π) * |↑n|) / 2) ≤ |↑n| * -98
      nlinarith [mul_le_mul_of_nonneg_left (show 98 ≤ 10 * π * π by nlinarith [pi_gt_d2]) (abs_nonneg (n : ℝ))]
    rw [Complex.norm_ofNat]
    --> ⊢ 10 * ‖Complex.Gamma (1 / 2 + ↑(-20 * π * ↑n) * Complex.I)‖ ≤ 30 * 1e-42 ^ n.natAbs
    linarith [gamma_line (-20 * π * n)]
  have g := (hasSum_geometric_of_lt_one (r := 1e-42) (by norm_num) (by norm_num)).mul_left 30
  --> g : HasSum (fun i => 30 * 1e-42 ^ i) (30 * (1 - 1e-42)⁻¹)
  have gs : HasSum (fun n : ℤ => (30 : ℝ) * 1e-42 ^ n.natAbs) _ :=
    HasSum.of_nat_of_neg (by simpa only [Int.natAbs_natCast] using g) (by simpa only [Int.natAbs_neg, Int.natAbs_natCast] using g)
  --> gs : HasSum (fun n => 30 * 1e-42 ^ n.natAbs) (30 * (1 - 1e-42)⁻¹ + 30 * (1 - 1e-42)⁻¹ - 30 * 1e-42 ^ Int.natAbs 0)
  have dec : (fun u => (bump u : ℂ)) =O[cocompact ℝ] fun x : ℝ => |x| ^ (-2 : ℝ) := by
    refine Asymptotics.IsBigO.trans (Asymptotics.isBigO_of_le _ fun u => ?_)
      ((isLittleO_exp_neg_mul_rpow_atTop (a := 1 / 20) (by norm_num) (-2)).isBigO.comp_tendsto (tendsto_norm_cocompact_atTop (E := ℝ)))
    --> u : ℝ  ⊢ ‖↑(bump u)‖ ≤ ‖((fun x => rexp (-(1 / 20) * x)) ∘ abs) u‖
    simp only [Function.comp, Complex.norm_real, Real.norm_eq_abs, abs_exp, bump, ← exp_add, exp_le_exp]
    --> ⊢ u / 20 + -rexp (u / 10) ≤ -(1 / 20) * |u|
    rcases abs_choice u with h | h <;> linarith [exp_pos (u / 10), add_one_le_exp (u / 10)]
  have P := Real.tsum_eq_tsum_fourier_of_rpow_decay_of_summable (f := fun u => (bump u : ℂ))
    (by unfold bump; fun_prop) one_lt_two dec (gs.summable.of_norm_bounded hb) y
  --> P : ∑' (n : ℤ), ↑(bump (y + ↑n)) = ∑' (n : ℤ), 𝓕 (fun u => ↑(bump u)) ↑n * (_root_.fourier n) ↑y
  have hb2 : ∀ n, ‖F n * fourier n (y : UnitAddCircle)‖ ≤ 30 * 1e-42 ^ n.natAbs := fun n => by
    --> n : ℤ  ⊢ ‖F n * (_root_.fourier n) ↑y‖ ≤ 30 * 1e-42 ^ n.natAbs
    rw [norm_mul, fourier_apply, Circle.norm_coe, mul_one]; /-> ⊢ ‖F n‖ ≤ 30 * 1e-42 ^ n.natAbs -/ exact hb n
  have Q := ((gs.summable.of_norm_bounded hb2).hasSum.update 0 0).norm_le_of_bounded (gs.update 0 0) fun n => by
    --> n : ℤ
    --> ⊢ ‖Function.update (fun i => F i * (_root_.fourier i) ↑y) 0 0 n‖ ≤ Function.update (fun n => 30 * 1e-42 ^ n.natAbs) 0 0 n
    by_cases h : n = 0
    --> h : n = 0
    · simp [h]
    --> h : ¬n = 0
    · simpa only [Function.update_of_ne h] using hb2 n
  --> Q : ‖0 - F 0 * (_root_.fourier 0) ↑y + ∑' (b : ℤ), F b * (_root_.fourier b) ↑y‖ ≤ 0 - 30 * 1e-42 ^ Int.natAbs 0 + (30 * (1 - 1e-42)⁻¹ + 30 * (1 - 1e-42)⁻¹ - 30 * 1e-42 ^ Int.natAbs 0)
  have F0 : F 0 = (10 * √π : ℝ) := by
    simp only [F]
    --> ⊢ 𝓕 (fun u => ↑(bump u)) ↑0 = ↑(10 * √π)
    rw [bump_ft, ← Gamma_one_half_eq, Complex.ofReal_mul 10, ← Complex.Gamma_ofReal]; /-> ⊢ 10 * Complex.Gamma (1 / 2 + ↑(-20 * π * ↑0) * Complex.I) = ↑10 * Complex.Gamma ↑(1 / 2) -/ simp
  rw [← P, F0, fourier_zero, mul_one, ← Complex.ofReal_tsum, zero_sub, neg_add_eq_sub, ← Complex.ofReal_sub, Complex.norm_real] at Q
  --> Q : ‖∑' (a : ℤ), bump (y + ↑a) - 10 * √π‖ ≤ …
  exact Q.trans (by norm_num)

lemma bump_sum {y : ℝ} {M : ℕ} (h : 60 ≤ y + M) :
    |∑ k ∈ Finset.range M, bump (y + k) - 10 * √π| ≤ 2e-40 + 21 * rexp (y / 20) := by
  have g := hasSum_geometric_of_lt_one (r := 20 / 21) (by norm_num) (by norm_num)
  --> g : HasSum (fun n => (20 / 21) ^ n) (1 - 20 / 21)⁻¹
  have r : ∀ (a : ℝ) (n : ℕ), rexp (a - n / 20) ≤ rexp a * (20 / 21) ^ n := fun a n => by
    --> a : ℝ;  n : ℕ  ⊢ rexp (a - ↑n / 20) ≤ rexp a * (20 / 21) ^ n
    rw [show a - n / 20 = a + n * -(1 / 20) by ring, exp_add, exp_nat_mul]
    --> ⊢ rexp a * rexp (-(1 / 20)) ^ n ≤ rexp a * (20 / 21) ^ n
    gcongr
    --> ⊢ rexp (-(1 / 20)) ≤ 20 / 21
    rw [exp_neg, inv_le_comm₀ (exp_pos _) (by norm_num)]
    --> ⊢ (20 / 21)⁻¹ ≤ rexp (1 / 20)
    exact le_trans (by norm_num) (add_one_le_exp _)
  have b1 : ∀ n : ℕ, bump (y + (-(n + 1 : ℤ) : ℤ)) ≤ rexp (y / 20) * (20 / 21) ^ n := fun n =>
    (bump_le _).trans (le_trans (exp_le_exp.2 (by push_cast; linarith)) (r _ _))
  have b2 : ∀ n : ℕ, bump (y + (n + M : ℕ)) ≤ rexp (-98) * (20 / 21) ^ n := fun n => by
    --> n : ℕ  ⊢ bump (y + ↑(n + M)) ≤ rexp (-98) * (20 / 21) ^ n
    refine le_trans ?_ (r _ _)
    --> ⊢ bump (y + ↑(n + M)) ≤ rexp (-98 - ↑n / 20)
    rw [bump, ← exp_add, exp_le_exp]
    --> ⊢ (y + ↑(n + M)) / 20 + -rexp ((y + ↑(n + M)) / 10) ≤ -98 - ↑n / 20
    push_cast
    --> ⊢ (y + (↑n + ↑M)) / 20 + -rexp ((y + (↑n + ↑M)) / 10) ≤ -98 - ↑n / 20
    have n0 := n.cast_nonneg (α := ℝ)
    --> n0 : 0 ≤ ↑n
    have e : 200 ≤ rexp 6 := by
      rw [show (6 : ℝ) = (6 : ℕ) * 1 by norm_num, exp_nat_mul]
      --> ⊢ 200 ≤ rexp 1 ^ 6
      exact le_trans (by norm_num) (pow_le_pow_left₀ (by norm_num) exp_one_gt_d9.le 6)
    have := mul_le_mul e (add_one_le_exp ((y + (n + M)) / 10 - 6)) (by linarith) (exp_pos _).le
    --> this : 200 * ((y + (↑n + ↑M)) / 10 - 6 + 1) ≤ rexp 6 * rexp ((y + (↑n + ↑M)) / 10 - 6)
    rw [← exp_add, add_sub_cancel] at this
    --> this : 200 * ((y + (↑n + ↑M)) / 10 - 6 + 1) ≤ rexp ((y + (↑n + ↑M)) / 10)
    linarith
  have s1 := ((g.mul_left _).summable.of_nonneg_of_le (fun _ => (bump_pos _).le) b1).hasSum
  --> s1 : HasSum (fun x => bump (y + ↑(-(↑x + 1)))) (∑' (b : ℕ), bump (y + ↑(-(↑b + 1))))
  have s2 := ((g.mul_left _).summable.of_nonneg_of_le (fun _ => (bump_pos _).le) b2).hasSum
  --> s2 : HasSum (fun x => bump (y + ↑(x + M))) (∑' (b : ℕ), bump (y + ↑(b + M)))
  have l1 := hasSum_le b1 s1 (g.mul_left _)
  --> l1 : ∑' (b : ℕ), bump (y + ↑(-(↑b + 1))) ≤ rexp (y / 20) * (1 - 20 / 21)⁻¹
  have l2 := hasSum_le b2 s2 (g.mul_left _)
  --> l2 : ∑' (b : ℕ), bump (y + ↑(b + M)) ≤ rexp (-98) * (1 - 20 / 21)⁻¹
  have n1 := s1.nonneg fun _ => (bump_pos _).le
  --> n1 : 0 ≤ ∑' (b : ℕ), bump (y + ↑(-(↑b + 1)))
  have n2 := s2.nonneg fun _ => (bump_pos _).le
  --> n2 : 0 ≤ ∑' (b : ℕ), bump (y + ↑(b + M))
  have s3 := (hasSum_nat_add_iff (f := fun k : ℕ => bump (y + k)) M).1 s2
  --> s3 : HasSum (fun k => bump (y + ↑k)) (∑' (b : ℕ), bump (y + ↑(b + M)) + ∑ i ∈ Finset.range M, bump (y + ↑i))
  have P := bump_poisson y
  --> P : |∑' (n : ℤ), bump (y + ↑n) - 10 * √π| ≤ 1e-40
  rw [(HasSum.of_nat_of_neg_add_one (f := fun n : ℤ => bump (y + n)) s3 s1).tsum_eq] at P
  --> P : |∑' (b : ℕ), bump (y + ↑(b + M)) + ∑ i ∈ Finset.range M, bump (y + ↑i) + ∑' (b : ℕ), bump (y + ↑(-(↑b + 1))) - 10 * √π| ≤ 1e-40
  rw [abs_le] at P ⊢
  --> P : -1e-40 ≤ … ∧ ∑' (b : ℕ), bump (y + ↑(b + M)) + ∑ i ∈ Finset.range M, bump (y + ↑i) + ∑' (b : ℕ), bump (y + ↑(-(↑b + 1))) - 10 * √π ≤ 1e-40
  --> ⊢ -(2e-40 + 21 * rexp (y / 20)) ≤ … ∧ ∑ k ∈ Finset.range M, bump (y + ↑k) - 10 * √π ≤ 2e-40 + 21 * rexp (y / 20)
  rw [show (1 - 20 / 21 : ℝ)⁻¹ = 21 by norm_num] at l1 l2
  --> l1 : ∑' (b : ℕ), bump (y + ↑(-(↑b + 1))) ≤ rexp (y / 20) * 21
  --> l2 : ∑' (b : ℕ), bump (y + ↑(b + M)) ≤ rexp (-98) * 21
  constructor <;> linarith [P.1, P.2, exp_98]

def qs (M k : ℕ) : ℝ := rexp ((60 - M + k) / 20)
def qw (M k : ℕ) : ℝ := qs M k * rexp (-(qs M k * light) ^ 2) / (10 * √π)

lemma Kr_approx (M : ℕ) (p : ℝ) {a : ℝ} (ha : 0 < a) :
    |(p ^ 2 + light ^ 2) * ∑ k ∈ Finset.range M, qw M k * rexp (-(qs M k ^ 2 * p ^ 2)) - Kr p| ≤
      (2e-41 / a + 3 * qs M 0) * (p ^ 2 + light ^ 2) + 2e-41 * a := by
  have K := Kr_pos p
  --> K : 0 < Kr p
  have h := bump_sum (y := 60 - M + 20 * log (Kr p)) (M := M) (by linarith [log_pos (light_gt.trans_le (Kr_ge p))])
  --> h : |∑ k ∈ Finset.range M, bump (60 - ↑M + 20 * log (Kr p) + ↑k) - 10 * √π| ≤ 2e-40 + 21 * rexp ((60 - ↑M + 20 * log (Kr p)) / 20)
  have e : ∀ k : ℕ, rexp ((60 - M + 20 * log (Kr p) + k) / 20) = qs M k * Kr p := fun k => by
    --> k : ℕ  ⊢ rexp ((60 - ↑M + 20 * log (Kr p) + ↑k) / 20) = qs M k * Kr p
    rw [← exp_log K, qs, ← exp_add, log_exp]; congr 1; /-> ⊢ (60 - ↑M + 20 * log (Kr p) + ↑k) / 20 = (60 - ↑M + ↑k) / 20 + log (Kr p) -/ ring
  have e0 := e 0
  --> e0 : rexp ((60 - ↑M + 20 * log (Kr p) + ↑0) / 20) = qs M 0 * Kr p
  rw [Nat.cast_zero, add_zero] at e0
  --> e0 : rexp ((60 - ↑M + 20 * log (Kr p)) / 20) = qs M 0 * Kr p
  have s : 1 ≤ √π := one_le_sqrt.2 (by linarith [pi_gt_three])
  have q : 0 < qs M 0 := exp_pos _
  rw [← Kr_sq]
  --> ⊢ |Kr p ^ 2 * … - Kr p| ≤ (2e-41 / a + 3 * qs M 0) * Kr p ^ 2 + 2e-41 * a
  calc _ = |Kr p / (10 * √π) * (∑ k ∈ Finset.range M, bump (60 - M + 20 * log (Kr p) + k) - 10 * √π)| := by
        rw [mul_sub, Finset.mul_sum, Finset.mul_sum, div_mul_cancel₀ _ (by positivity)]
        --> ⊢ |∑ i ∈ Finset.range M, Kr p ^ 2 * (qw M i * rexp (-(qs M i ^ 2 * p ^ 2))) - Kr p| = |∑ i ∈ Finset.range M, Kr p / (10 * √π) * bump (60 - ↑M + 20 * log (Kr p) + ↑i) - Kr p|
        congr 2
        --> ⊢ ∑ i ∈ Finset.range M, Kr p ^ 2 * (qw M i * rexp (-(qs M i ^ 2 * p ^ 2))) = ∑ i ∈ Finset.range M, Kr p / (10 * √π) * bump (60 - ↑M + 20 * log (Kr p) + ↑i)
        refine Finset.sum_congr rfl fun k _ => ?_
        --> k : ℕ;  x✝ : k ∈ Finset.range M
        --> ⊢ Kr p ^ 2 * (qw M k * rexp (-(qs M k ^ 2 * p ^ 2))) = Kr p / (10 * √π) * bump (60 - ↑M + 20 * log (Kr p) + ↑k)
        have t : ∀ u, rexp (u / 10) = rexp (u / 20) ^ 2 := fun u => by rw [sq, ← exp_add]; congr 1; /-> u : ℝ  ⊢ u / 10 = u / 20 + u / 20 -/ ring
        rw [bump, t, e, qw, show -(qs M k * Kr p) ^ 2 = -(qs M k * light) ^ 2 + -(qs M k ^ 2 * p ^ 2) by
          rw [mul_pow, Kr_sq]; ring, exp_add]
        --> ⊢ Kr p ^ 2 * (qs M k * rexp (-(qs M k * light) ^ 2) / (10 * √π) * rexp (-(qs M k ^ 2 * p ^ 2))) = Kr p / (10 * √π) * (qs M k * Kr p * (rexp (-(qs M k * light) ^ 2) * rexp (-(qs M k ^ 2 * p ^ 2))))
        ring
    _ ≤ Kr p / (10 * 1) * (2e-40 + 21 * (qs M 0 * Kr p)) := by
        rw [abs_mul, abs_of_pos (by positivity), ← e0]; /-> ⊢ Kr p / (10 * √π) * |… - 10 * √π| ≤ Kr p / (10 * 1) * (2e-40 + 21 * rexp ((60 - ↑M + 20 * log (Kr p)) / 20)) -/ gcongr
    _ ≤ _ := by
        have : 2 * Kr p ≤ Kr p ^ 2 / a + a := by field_simp; /-> ⊢ 2 * Kr p * a ≤ Kr p ^ 2 + a ^ 2 -/ nlinarith [sq_nonneg (Kr p - a)]
        rw [div_eq_mul_inv _ a] at this ⊢
        --> this : 2 * Kr p ≤ Kr p ^ 2 * a⁻¹ + a
        --> ⊢ Kr p / (10 * 1) * (2e-40 + 21 * (qs M 0 * Kr p)) ≤ (2e-41 * a⁻¹ + 3 * qs M 0) * Kr p ^ 2 + 2e-41 * a
        nlinarith [show 0 < qs M 0 * Kr p ^ 2 by positivity]

def Mom (ω : ℝ → ℝ) (n : ℕ) (τ : ℝ) : ℝ := ∫ p in Ioi (0 : ℝ), ω p * (p ^ (2 * n) * rexp (-(τ * p ^ 2)))
def gam (n : ℕ) : ℝ := √π / 2 * ∏ k ∈ Finset.range n, (k + 1 / 2 : ℝ)
def Gm (n : ℕ) (τ : ℝ) : ℝ := gam n * (1 / √τ) ^ (2 * n + 1)

lemma Gm_has (n : ℕ) {τ : ℝ} (h : 0 < τ) :
    HasI (volume.restrict (Ioi 0)) (fun p : ℝ => p ^ (2 * n) * rexp (-(τ * p ^ 2))) (Gm n τ) := by
  refine hasI_ne ?_ (by unfold Gm gam; /-> ⊢ (√π / 2 * ∏ k ∈ Finset.range n, (↑k + 1 / 2)) * (1 / √τ) ^ (2 * n + 1) ≠ 0 -/ positivity)
  --> ⊢ ∫ (x : ℝ) in Ioi 0, x ^ (2 * n) * rexp (-(τ * x ^ 2)) = Gm n τ
  have e : Gamma (((2 * n : ℕ) + 1) / 2) = 2 * gam n := by
    induction n with
    --> ⊢ Gamma ((↑(2 * 0) + 1) / 2) = 2 * gam 0
    | zero => norm_num [gam, Gamma_one_half_eq]; /-> ⊢ √π = 2 * (√π / 2) -/ ring
    | succ n ih =>
      --> ih : Gamma ((↑(2 * n) + 1) / 2) = 2 * gam n  ⊢ Gamma ((↑(2 * (n + 1)) + 1) / 2) = 2 * gam (n + 1)
      rw [show (((2 * (n + 1) : ℕ) : ℝ) + 1) / 2 = ((2 * n : ℕ) + 1) / 2 + 1 by push_cast; /-> ⊢ (2 * (↑n + 1) + 1) / 2 = (2 * ↑n + 1) / 2 + 1 -/ ring,
        Gamma_add_one (by positivity), ih, gam, gam, Finset.prod_range_succ]
      --> ⊢ (↑(2 * n) + 1) / 2 * (2 * (√π / 2 * ∏ k ∈ Finset.range n, (↑k + 1 / 2))) = 2 * (√π / 2 * ((∏ x ∈ Finset.range n, (↑x + 1 / 2)) * (↑n + 1 / 2)))
      push_cast; /-> ⊢ (2 * ↑n + 1) / 2 * … = 2 * (√π / 2 * ((∏ k ∈ Finset.range n, (↑k + 1 / 2)) * (↑n + 1 / 2))) -/ ring
  rw [gauss_moment _ h, e, Gm, one_div, inv_pow]; /-> ⊢ 2 * gam n / (2 * √τ ^ (2 * n + 1)) = gam n * (√τ ^ (2 * n + 1))⁻¹ -/ field_simp

def Adm (ω : ℝ → ℝ) : Prop := Continuous ω ∧ ∀ p, 0 ≤ ω p ∧ ω p ≤ 2 + p ^ 2 + p ^ 4 ∧ ω (2 * p) ≤ 16 * ω p

lemma Adm.has {ω} (A : Adm ω) (n : ℕ) {τ : ℝ} (h : 0 < τ) :
    HasI (volume.restrict (Ioi 0)) (fun p : ℝ => ω p * (p ^ (2 * n) * rexp (-(τ * p ^ 2)))) (Mom ω n τ) := by
  have := A.1
  --> this : Continuous ω
  refine hasI (((((Gm_has n h).mul 2).add (Gm_has (n + 1) h)).add (Gm_has (n + 2) h)).1.mono'
    (Continuous.aestronglyMeasurable (by fun_prop)) ?_)
  --> ⊢ ∀ᵐ (a : ℝ) ∂volume.restrict (Ioi 0), ‖ω a * (a ^ (2 * n) * rexp (-(τ * a ^ 2)))‖ ≤ 2 * (a ^ (2 * n) * rexp (-(τ * a ^ 2))) + a ^ (2 * (n + 1)) * rexp (-(τ * a ^ 2)) + a ^ (2 * (n + 2)) * rexp (-(τ * a ^ 2))
  filter_upwards [ae_restrict_mem measurableSet_Ioi] with p (hp : 0 < p)
  --> p : ℝ;  hp : 0 < p
  --> ⊢ ‖ω p * (p ^ (2 * n) * rexp (-(τ * p ^ 2)))‖ ≤ 2 * (p ^ (2 * n) * rexp (-(τ * p ^ 2))) + p ^ (2 * (n + 1)) * rexp (-(τ * p ^ 2)) + p ^ (2 * (n + 2)) * rexp (-(τ * p ^ 2))
  obtain ⟨a, b, _⟩ := A.2 p
  --> a : 0 ≤ ω p;  b : ω p ≤ 2 + p ^ 2 + p ^ 4;  right✝ : ω (2 * p) ≤ 16 * ω p
  rw [Real.norm_of_nonneg (by positivity)]
  --> ⊢ ω p * (p ^ (2 * n) * rexp (-(τ * p ^ 2))) ≤ 2 * (p ^ (2 * n) * rexp (-(τ * p ^ 2))) + p ^ (2 * (n + 1)) * rexp (-(τ * p ^ 2)) + p ^ (2 * (n + 2)) * rexp (-(τ * p ^ 2))
  exact (mul_le_mul_of_nonneg_right b (by positivity)).trans_eq (by ring)

def Near (δ v a : ℝ) : Prop := |a - v| ≤ δ * v

lemma exp_tail {y θ : ℝ} (hy : 0 ≤ y) (h0 : 0 < θ) (h1 : θ ≤ 1) (D : ℕ) :
    rexp y - ∑ k ∈ Finset.range D, y ^ k / k.factorial ≤ θ ^ D * rexp (y / θ) := by
  have s : ∀ y : ℝ, HasSum (fun k : ℕ => y ^ (k + D) / (k + D).factorial) (rexp y - ∑ k ∈ Finset.range D, y ^ k / k.factorial) :=
    fun y => (hasSum_nat_add_iff' (f := fun k : ℕ => y ^ k / k.factorial) D).2 (by
      --> hy : 0 ≤ y✝  ⊢ HasSum (fun k => y ^ k / ↑k.factorial) (rexp y)
      rw [exp_eq_exp_ℝ]; /-> ⊢ HasSum (fun k => y ^ k / ↑k.factorial) (NormedSpace.exp y) -/ exact NormedSpace.expSeries_div_hasSum_exp y)
  refine (hasSum_le (fun k => ?_) (s y) ((s (y / θ)).mul_left (θ ^ D))).trans ?_
  --> k : ℕ  ⊢ y ^ (k + D) / ↑(k + D).factorial ≤ θ ^ D * ((y / θ) ^ (k + D) / ↑(k + D).factorial)
  · calc _ = θ ^ (k + D) * ((y / θ) ^ (k + D) / (k + D).factorial) := by rw [div_pow]; /-> ⊢ y ^ (k + D) / ↑(k + D).factorial = θ ^ (k + D) * (y ^ (k + D) / θ ^ (k + D) / ↑(k + D).factorial) -/ field_simp
      _ ≤ _ := mul_le_mul_of_nonneg_right (pow_le_pow_of_le_one h0.le h1 (by omega)) (by positivity)
  --> ⊢ θ ^ D * (rexp (y / θ) - ∑ k ∈ Finset.range D, (y / θ) ^ k / ↑k.factorial) ≤ θ ^ D * rexp (y / θ)
  · gcongr; /-> ⊢ rexp (y / θ) - ∑ k ∈ Finset.range D, (y / θ) ^ k / ↑k.factorial ≤ rexp (y / θ) -/ exact sub_le_self _ (by positivity)

lemma Adm.taylor {ω} (A : Adm ω) {n D : ℕ} {τ x θ δ : ℝ} {a : ℕ → ℝ} (hτ : 0 < τ) (h0 : 0 < θ) (h1 : θ ≤ 1) (hδ : 0 ≤ δ)
    (x0 : 0 ≤ x) (x1 : x ≤ 3 / 4 * θ * τ) (ha : ∀ k < D, Near δ (Mom ω (n + k) τ) (a k)) :
    Near (δ + θ ^ D * (32 * 4 ^ n)) (Mom ω n (τ - x)) (∑ k ∈ Finset.range D, x ^ k / k.factorial * a k) := by
  have i0 := A.has n (τ := τ - x) (by nlinarith)
  --> i0 : HasI (volume.restrict (Ioi 0)) (fun p => ω p * (p ^ (2 * n) * rexp (-((τ - x) * p ^ 2)))) (Mom ω n (τ - x))
  have i4 := A.has n (τ := τ / 4) (by positivity)
  --> i4 : HasI (volume.restrict (Ioi 0)) (fun p => ω p * (p ^ (2 * n) * rexp (-(τ / 4 * p ^ 2)))) (Mom ω n (τ / 4))
  have iS : HasI (volume.restrict (Ioi 0)) (fun p : ℝ => ω p * (p ^ (2 * n) * rexp (-(τ * p ^ 2))) *
      ∑ k ∈ Finset.range D, (x * p ^ 2) ^ k / k.factorial) (∑ k ∈ Finset.range D, x ^ k / k.factorial * Mom ω (n + k) τ) :=
    (HasI.sum fun k _ => (A.has (n + k) hτ).mul _).congr fun p => by
      --> p : ℝ
      --> ⊢ ∑ i ∈ Finset.range D, x ^ i / ↑i.factorial * (ω p * (p ^ (2 * (n + i)) * rexp (-(τ * p ^ 2)))) = ω p * (p ^ (2 * n) * rexp (-(τ * p ^ 2))) * ∑ k ∈ Finset.range D, (x * p ^ 2) ^ k / ↑k.factorial
      rw [Finset.mul_sum]; /-> ⊢ … = ∑ i ∈ Finset.range D, … * ((x * p ^ 2) ^ i / ↑i.factorial) -/ exact Finset.sum_congr rfl fun _ _ => by ring
  have e : ∀ x p : ℝ, ω p * (p ^ (2 * n) * rexp (-((τ - x) * p ^ 2))) = ω p * (p ^ (2 * n) * rexp (-(τ * p ^ 2))) * rexp (x * p ^ 2) :=
    fun x p => by rw [mul_assoc, mul_assoc, ← exp_add]; congr 3; /-> x0 : 0 ≤ x✝;  x1 : x✝ ≤ 3 / 4 * θ * τ;  i0 : HasI (volume.restrict (Ioi 0)) (fun p => ω p * (p ^ (2 * n) * rexp (-((τ - x✝) * p ^ 2)))) (Mom ω n (τ - x✝));  iS : HasI (volume.restrict (Ioi 0)) (fun p => … * ∑ k ∈ Finset.range D, (x✝ * p ^ 2) ^ k / ↑k.factorial) (∑ k ∈ Finset.range D, x✝ ^ k / ↑k.factorial * Mom ω (n + k) τ);  p : ℝ  ⊢ -((τ - x) * p ^ 2) = -(τ * p ^ 2) + x * p ^ 2 -/ ring
  have w0 : ∀ p : ℝ, 0 ≤ ω p * (p ^ (2 * n) * rexp (-(τ * p ^ 2))) := fun p => by
    --> p : ℝ  ⊢ 0 ≤ ω p * (p ^ (2 * n) * rexp (-(τ * p ^ 2)))
    have := (A.2 p).1; rw [pow_mul]; /-> this : 0 ≤ ω p  ⊢ 0 ≤ ω p * ((p ^ 2) ^ n * rexp (-(τ * p ^ 2))) -/ positivity
  have l1 := iS.le i0 (ae_of_all _ fun p => by
    --> p : ℝ
    --> ⊢ ω p * (p ^ (2 * n) * rexp (-(τ * p ^ 2))) * ∑ k ∈ Finset.range D, (x * p ^ 2) ^ k / ↑k.factorial ≤ ω p * (p ^ (2 * n) * rexp (-((τ - x) * p ^ 2)))
    rw [e]; /-> ⊢ … ≤ ω p * (p ^ (2 * n) * rexp (-(τ * p ^ 2))) * rexp (x * p ^ 2) -/ exact mul_le_mul_of_nonneg_left (sum_le_exp_of_nonneg (by positivity) _) (w0 p))
  --> l1 : ∑ k ∈ Finset.range D, x ^ k / ↑k.factorial * Mom ω (n + k) τ ≤ Mom ω n (τ - x)
  have l2 := (i0.sub iS).le (i4.mul (θ ^ D)) (ae_of_all _ fun p => by
    --> p : ℝ
    --> ⊢ ω p * (p ^ (2 * n) * rexp (-((τ - x) * p ^ 2))) - ω p * (p ^ (2 * n) * rexp (-(τ * p ^ 2))) * ∑ k ∈ Finset.range D, (x * p ^ 2) ^ k / ↑k.factorial ≤ θ ^ D * (ω p * (p ^ (2 * n) * rexp (-(τ / 4 * p ^ 2))))
    rw [show τ / 4 = τ - 3 / 4 * τ by ring, e, e, ← mul_sub, mul_left_comm (θ ^ D)]
    --> ⊢ … * (rexp (x * p ^ 2) - …) ≤ ω p * (p ^ (2 * n) * rexp (-(τ * p ^ 2))) * (θ ^ D * rexp (3 / 4 * τ * p ^ 2))
    refine mul_le_mul_of_nonneg_left ((exp_tail (by positivity) h0 h1 D).trans ?_) (w0 p)
    --> ⊢ θ ^ D * rexp (x * p ^ 2 / θ) ≤ θ ^ D * rexp (3 / 4 * τ * p ^ 2)
    gcongr
    --> ⊢ x * p ^ 2 / θ ≤ 3 / 4 * τ * p ^ 2
    rw [div_le_iff₀ h0]; /-> ⊢ x * p ^ 2 ≤ 3 / 4 * τ * p ^ 2 * θ -/ nlinarith [mul_le_mul_of_nonneg_right x1 (sq_nonneg p)])
  --> l2 : Mom ω n (τ - x) - ∑ k ∈ Finset.range D, x ^ k / ↑k.factorial * Mom ω (n + k) τ ≤ θ ^ D * Mom ω n (τ / 4)
  have l3 : Mom ω n (τ / 4) ≤ 32 * 4 ^ n * Mom ω n (τ - x) := by
    have s := integral_comp_mul_left_Ioi (fun p => ω p * (p ^ (2 * n) * rexp (-(τ / 4 * p ^ 2)))) 0 two_pos
    --> s : ∫ (x : ℝ) in Ioi 0, ω (2 * x) * ((2 * x) ^ (2 * n) * rexp (-(τ / 4 * (2 * x) ^ 2))) = 2⁻¹ • ∫ (x : ℝ) in Ioi (2 * 0), ω x * (x ^ (2 * n) * rexp (-(τ / 4 * x ^ 2)))
    rw [mul_zero, ← Mom, smul_eq_mul] at s
    --> s : ∫ (x : ℝ) in Ioi 0, ω (2 * x) * ((2 * x) ^ (2 * n) * rexp (-(τ / 4 * (2 * x) ^ 2))) = 2⁻¹ * Mom ω n (τ / 4)
    have j := i0.mul (16 * 4 ^ n)
    --> j : HasI (volume.restrict (Ioi 0)) (fun x_1 => 16 * 4 ^ n * (ω x_1 * (x_1 ^ (2 * n) * rexp (-((τ - x) * x_1 ^ 2))))) (16 * 4 ^ n * Mom ω n (τ - x))
    suffices 2⁻¹ * Mom ω n (τ / 4) ≤ 16 * 4 ^ n * Mom ω n (τ - x) by linarith
    rw [← s, ← j.2]
    --> ⊢ ∫ (x : ℝ) in Ioi 0, ω (2 * x) * ((2 * x) ^ (2 * n) * rexp (-(τ / 4 * (2 * x) ^ 2))) ≤ ∫ (x_1 : ℝ) in Ioi 0, (fun x_2 => 16 * 4 ^ n * (ω x_2 * (x_2 ^ (2 * n) * rexp (-((τ - x) * x_2 ^ 2))))) x_1
    refine integral_mono_of_nonneg (ae_of_all _ fun p => ?_) j.1 (ae_of_all _ fun p => ?_)
    --> p : ℝ  ⊢ 0 p ≤ (fun x => ω (2 * x) * ((2 * x) ^ (2 * n) * rexp (-(τ / 4 * (2 * x) ^ 2)))) p
    · have := (A.2 (2 * p)).1; simp only [pow_mul, Pi.zero_apply]; /-> this : 0 ≤ ω (2 * p)  ⊢ 0 ≤ ω (2 * p) * (((2 * p) ^ 2) ^ n * rexp (-(τ / 4 * (2 * p) ^ 2))) -/ positivity
    --> p : ℝ
    --> ⊢ (fun x => …) p ≤ (fun x_1 => 16 * 4 ^ n * (ω x_1 * (x_1 ^ (2 * n) * rexp (-((τ - x) * x_1 ^ 2))))) p
    · obtain ⟨a, _, b⟩ := A.2 p
      --> ha : ∀ k < D, Near δ (Mom ω (n + k) τ) (a✝ k);  a : 0 ≤ ω p;  left✝ : ω p ≤ 2 + p ^ 2 + p ^ 4
      --> b : ω (2 * p) ≤ 16 * ω p
      simp only [pow_mul]
      --> ⊢ ω (2 * p) * (((2 * p) ^ 2) ^ n * rexp (-(τ / 4 * (2 * p) ^ 2))) ≤ 16 * 4 ^ n * (ω p * ((p ^ 2) ^ n * rexp (-((τ - x) * p ^ 2))))
      calc _ ≤ 16 * ω p * (((2 * p) ^ 2) ^ n * rexp (-((τ - x) * p ^ 2))) := by
            gcongr ?_ * (_ * rexp ?_); /-> ⊢ -(τ / 4 * (2 * p) ^ 2) ≤ -((τ - x) * p ^ 2) -/ nlinarith [mul_nonneg x0 (sq_nonneg p)]
        _ = _ := by rw [show (2 * p) ^ 2 = 4 * p ^ 2 by ring]; /-> ⊢ 16 * ω p * ((4 * p ^ 2) ^ n * rexp (-((τ - x) * p ^ 2))) = … -/ ring
  have l4 : |∑ k ∈ Finset.range D, x ^ k / k.factorial * a k - ∑ k ∈ Finset.range D, x ^ k / k.factorial * Mom ω (n + k) τ| ≤
      δ * ∑ k ∈ Finset.range D, x ^ k / k.factorial * Mom ω (n + k) τ := by
    rw [← Finset.sum_sub_distrib, Finset.mul_sum]
    --> ⊢ |∑ x_1 ∈ Finset.range D, (x ^ x_1 / ↑x_1.factorial * a x_1 - x ^ x_1 / ↑x_1.factorial * Mom ω (n + x_1) τ)| ≤ ∑ i ∈ Finset.range D, δ * (x ^ i / ↑i.factorial * Mom ω (n + i) τ)
    refine (Finset.abs_sum_le_sum_abs _ _).trans (Finset.sum_le_sum fun k hk => ?_)
    --> k : ℕ;  hk : k ∈ Finset.range D
    --> ⊢ |x ^ k / ↑k.factorial * a k - x ^ k / ↑k.factorial * Mom ω (n + k) τ| ≤ δ * (x ^ k / ↑k.factorial * Mom ω (n + k) τ)
    rw [← mul_sub, abs_mul, abs_of_nonneg (by positivity), mul_left_comm]
    --> ⊢ x ^ k / ↑k.factorial * |a k - Mom ω (n + k) τ| ≤ x ^ k / ↑k.factorial * (δ * Mom ω (n + k) τ)
    exact mul_le_mul_of_nonneg_left (ha k (Finset.mem_range.1 hk)) (by positivity)
  rw [Near]
  --> ⊢ |∑ k ∈ Finset.range D, x ^ k / ↑k.factorial * a k - Mom ω n (τ - x)| ≤ (δ + θ ^ D * (32 * 4 ^ n)) * Mom ω n (τ - x)
  rw [abs_le] at l4 ⊢
  --> l4 : -(δ * …) ≤ ∑ k ∈ Finset.range D, x ^ k / ↑k.factorial * a k - … ∧ ∑ k ∈ Finset.range D, x ^ k / ↑k.factorial * a k - ∑ k ∈ Finset.range D, x ^ k / ↑k.factorial * Mom ω (n + k) τ ≤ δ * ∑ k ∈ Finset.range D, x ^ k / ↑k.factorial * Mom ω (n + k) τ
  --> ⊢ -((δ + θ ^ D * (32 * 4 ^ n)) * Mom ω n (τ - x)) ≤ … ∧ ∑ k ∈ Finset.range D, x ^ k / ↑k.factorial * a k - Mom ω n (τ - x) ≤ …
  constructor <;> linarith [l4.1, l4.2, mul_le_mul_of_nonneg_left l1 hδ, mul_le_mul_of_nonneg_left l3 (pow_pos h0 D).le]

lemma Adm.nonneg {ω} (A : Adm ω) (n : ℕ) (τ : ℝ) : 0 ≤ Mom ω n τ :=
  integral_nonneg fun p => by have := (A.2 p).1; simp only [pow_mul, Pi.zero_apply]; positivity

/-- The kinetic energy for `t = 0`, and otherwise its inverse. -/
def Tk (t : ℕ) (p : ℝ) : ℝ := if t = 0 then Tr p else (Tr p)⁻¹
def om (t : ℕ) (p : ℝ) : ℝ := if t = 0 then p ^ 2 * Tr p else (Kr p + light) / light

lemma om_adm (t : ℕ) : Adm (om t) := by
  have l := light_pos
  --> l : 0 < light
  unfold om
  --> ⊢ Adm fun p => if t = 0 then p ^ 2 * Tr p else (Kr p + light) / light
  split_ifs <;> refine ⟨by fun_prop, fun p => ?_⟩ <;> have K := Kr_pos p
  --> h✝ : t = 0;  p : ℝ;  K : 0 < Kr p
  --> ⊢ 0 ≤ (fun p => p ^ 2 * Tr p) p ∧ (fun p => p ^ 2 * Tr p) p ≤ 2 + p ^ 2 + p ^ 4 ∧ (fun p => p ^ 2 * Tr p) (2 * p) ≤ 16 * (fun p => p ^ 2 * Tr p) p
  · have T := Tr_nonneg p
    --> T : 0 ≤ Tr p
    have k : Kr p ≤ Kr (2 * p) := sqrt_le_sqrt (by nlinarith)
    have h : Tr (2 * p) ≤ 4 * Tr p := le_of_mul_le_mul_right (a := (Kr p + light) / light) (calc
      _ ≤ Tr (2 * p) * ((Kr (2 * p) + light) / light) := by have := Tr_nonneg (2 * p); /-> this : 0 ≤ Tr (2 * p) -/ gcongr
      _ = _ := by rw [mul_assoc, Tr_mul, Tr_mul]; ring) (by positivity)
    refine ⟨by positivity, ?_, ?_⟩
    --> ⊢ (fun p => p ^ 2 * Tr p) p ≤ 2 + p ^ 2 + p ^ 4
    · nlinarith [mul_le_mul_of_nonneg_left (Tr_le p) (sq_nonneg p)]
    --> ⊢ (fun p => p ^ 2 * Tr p) (2 * p) ≤ 16 * (fun p => p ^ 2 * Tr p) p
    · nlinarith [mul_le_mul_of_nonneg_left h (sq_nonneg p)]
  --> h✝ : ¬t = 0;  p : ℝ;  K : 0 < Kr p
  --> ⊢ 0 ≤ (fun p => (Kr p + light) / light) p ∧ (fun p => (Kr p + light) / light) p ≤ 2 + p ^ 2 + p ^ 4 ∧ (fun p => (Kr p + light) / light) (2 * p) ≤ 16 * (fun p => (Kr p + light) / light) p
  · have k : Kr (2 * p) ≤ 2 * Kr p := le_of_sq_le_sq (by nlinarith [Kr_sq p, Kr_sq (2 * p)]) (by positivity)
    refine ⟨by positivity, le_add_of_le_of_nonneg (Kr_le p) (by positivity), ?_⟩
    --> ⊢ (fun p => (Kr p + light) / light) (2 * p) ≤ 16 * (fun p => (Kr p + light) / light) p
    simp only [← mul_div_assoc]; gcongr; /-> ⊢ Kr (2 * p) + light ≤ 16 * (Kr p + light) -/ linarith

lemma avg_Tk (t : ℕ) {τ : ℝ} (h : 0 < τ) : avg (Tk t) τ = 4 / √π * (τ * √τ) * Mom (om t) 0 τ := by
  rw [avg_eq _ h]
  --> ⊢ 4 / √π * (τ * √τ) * ∫ (r : ℝ) in Ioi 0, r ^ 2 * Tk t r * rexp (-(τ * r ^ 2)) = 4 / √π * (τ * √τ) * Mom (om t) 0 τ
  congr 1
  --> ⊢ ∫ (r : ℝ) in Ioi 0, r ^ 2 * Tk t r * rexp (-(τ * r ^ 2)) = Mom (om t) 0 τ
  refine setIntegral_congr_fun measurableSet_Ioi fun p (hp : 0 < p) => ?_
  --> p : ℝ;  hp : 0 < p
  --> ⊢ p ^ 2 * Tk t p * rexp (-(τ * p ^ 2)) = om t p * (p ^ (2 * 0) * rexp (-(τ * p ^ 2)))
  simp only [Tk, om, mul_zero, pow_zero, one_mul, Tr_inv]
  --> ⊢ (p ^ 2 * if t = 0 then Tr p else (Kr p + light) / light * (p ^ 2)⁻¹) * rexp (-(τ * p ^ 2)) = (if t = 0 then p ^ 2 * Tr p else (Kr p + light) / light) * rexp (-(τ * p ^ 2))
  split_ifs
  --> h✝ : t = 0  ⊢ p ^ 2 * Tr p * rexp (-(τ * p ^ 2)) = p ^ 2 * Tr p * rexp (-(τ * p ^ 2))
  · rfl
  --> h✝ : ¬t = 0
  --> ⊢ p ^ 2 * ((Kr p + light) / light * (p ^ 2)⁻¹) * rexp (-(τ * p ^ 2)) = (Kr p + light) / light * rexp (-(τ * p ^ 2))
  · field_simp

def Lm (M n : ℕ) (τ : ℝ) : ℝ := gam n * ∑ k ∈ Finset.range M, qw M k * (1 / √(τ + qs M k ^ 2)) ^ (2 * n + 1)
def errK (M n : ℕ) (τ a : ℝ) : ℝ := (2e-41 / a + 3 * qs M 0) * (Gm (n + 1) τ + light ^ 2 * Gm n τ) + 2e-41 * a * Gm n τ

lemma base_err (M n : ℕ) {τ a : ℝ} (h : 0 < τ) (ha : 0 < a) :
    |Lm M (n + 1) τ + light ^ 2 * Lm M n τ - light * (Mom (om 1) n τ - Gm n τ)| ≤ errK M n τ a := by
  have l := light_pos
  --> l : 0 < light
  have iL : ∀ n, HasI (volume.restrict (Ioi 0)) (fun p : ℝ => (∑ k ∈ Finset.range M, qw M k * rexp (-(qs M k ^ 2 * p ^ 2))) *
      (p ^ (2 * n) * rexp (-(τ * p ^ 2)))) (Lm M n τ) := fun n => by
    --> ⊢ HasI (volume.restrict (Ioi 0)) (fun p => (∑ k ∈ Finset.range M, qw M k * rexp (-(qs M k ^ 2 * p ^ 2))) * (p ^ (2 * n) * rexp (-(τ * p ^ 2)))) (Lm M n τ)
    simp only [Lm, Finset.mul_sum, Finset.sum_mul, mul_left_comm (gam n)]
    --> ⊢ HasI (volume.restrict (Ioi 0)) (fun p => ∑ i ∈ Finset.range M, qw M i * rexp (-(qs M i ^ 2 * p ^ 2)) * (p ^ (2 * n) * rexp (-(τ * p ^ 2)))) (∑ x ∈ Finset.range M, qw M x * (gam n * (1 / √(τ + qs M x ^ 2)) ^ (2 * n + 1)))
    exact HasI.sum fun k _ => ((Gm_has n (τ := τ + qs M k ^ 2) (by positivity)).mul _).congr fun p => by
      --> k : ℕ;  x✝ : k < M;  p : ℝ
      --> ⊢ qw M k * (p ^ (2 * n) * rexp (-((τ + qs M k ^ 2) * p ^ 2))) = qw M k * rexp (-(qs M k ^ 2 * p ^ 2)) * (p ^ (2 * n) * rexp (-(τ * p ^ 2)))
      rw [add_mul, neg_add, exp_add]; /-> ⊢ qw M k * (p ^ (2 * n) * (rexp (-(τ * p ^ 2)) * rexp (-(qs M k ^ 2 * p ^ 2)))) = … -/ ring
  have i := (((iL (n + 1)).add ((iL n).mul (light ^ 2))).sub ((((om_adm 1).has n h).sub (Gm_has n h)).mul light)).congr
    (g := fun p => ((p ^ 2 + light ^ 2) * ∑ k ∈ Finset.range M, qw M k * rexp (-(qs M k ^ 2 * p ^ 2)) - Kr p) *
      (p ^ (2 * n) * rexp (-(τ * p ^ 2)))) fun p => by
        --> p : ℝ  ⊢ (long)
        simp only [om, one_ne_zero, if_false]
        linear_combination (-(Kr p + light) * (p ^ (2 * n) * rexp (-(τ * p ^ 2)))) * mul_inv_cancel₀ l.ne'
  --> i : HasI (volume.restrict (Ioi 0)) (fun p => ((p ^ 2 + light ^ 2) * ∑ k ∈ Finset.range M, qw M k * rexp (-(qs M k ^ 2 * p ^ 2)) - Kr p) * (p ^ (2 * n) * rexp (-(τ * p ^ 2)))) (Lm M (n + 1) τ + light ^ 2 * Lm M n τ - light * (Mom (om 1) n τ - Gm n τ))
  have j := (((Gm_has (n + 1) h).add ((Gm_has n h).mul (light ^ 2))).mul (2e-41 / a + 3 * qs M 0)).add ((Gm_has n h).mul (2e-41 * a))
  --> j : HasI (volume.restrict (Ioi 0)) (fun x => (2e-41 / a + 3 * qs M 0) * (x ^ (2 * (n + 1)) * rexp (-(τ * x ^ 2)) + light ^ 2 * (x ^ (2 * n) * rexp (-(τ * x ^ 2)))) + 2e-41 * a * (x ^ (2 * n) * rexp (-(τ * x ^ 2)))) ((2e-41 / a + 3 * qs M 0) * (Gm (n + 1) τ + light ^ 2 * Gm n τ) + 2e-41 * a * Gm n τ)
  rw [← i.2, errK, ← j.2, ← Real.norm_eq_abs]
  --> ⊢ ‖∫ (x : ℝ) in Ioi 0, (fun p => ((p ^ 2 + light ^ 2) * ∑ k ∈ Finset.range M, qw M k * rexp (-(qs M k ^ 2 * p ^ 2)) - Kr p) * (p ^ (2 * n) * rexp (-(τ * p ^ 2)))) x‖ ≤ ∫ (x : ℝ) in Ioi 0, (fun x => (2e-41 / a + 3 * qs M 0) * (x ^ (2 * (n + 1)) * rexp (-(τ * x ^ 2)) + light ^ 2 * (x ^ (2 * n) * rexp (-(τ * x ^ 2)))) + 2e-41 * a * (x ^ (2 * n) * rexp (-(τ * x ^ 2)))) x
  refine norm_integral_le_of_norm_le j.1 ?_
  --> ⊢ ∀ᵐ (x : ℝ) ∂volume.restrict (Ioi 0), ‖((x ^ 2 + light ^ 2) * ∑ k ∈ Finset.range M, qw M k * rexp (-(qs M k ^ 2 * x ^ 2)) - Kr x) * (x ^ (2 * n) * rexp (-(τ * x ^ 2)))‖ ≤ …
  filter_upwards [ae_restrict_mem measurableSet_Ioi] with p (hp : 0 < p)
  --> p : ℝ;  hp : 0 < p
  --> ⊢ ‖((p ^ 2 + light ^ 2) * ∑ k ∈ Finset.range M, qw M k * rexp (-(qs M k ^ 2 * p ^ 2)) - Kr p) * (p ^ (2 * n) * rexp (-(τ * p ^ 2)))‖ ≤ (2e-41 / a + 3 * qs M 0) * (p ^ (2 * (n + 1)) * rexp (-(τ * p ^ 2)) + light ^ 2 * (p ^ (2 * n) * rexp (-(τ * p ^ 2)))) + 2e-41 * a * (p ^ (2 * n) * rexp (-(τ * p ^ 2)))
  rw [norm_mul, Real.norm_of_nonneg (r := p ^ _ * _) (by positivity)]
  --> ⊢ ‖… - Kr p‖ * (p ^ (2 * n) * rexp (-(τ * p ^ 2))) ≤ …
  exact (mul_le_mul_of_nonneg_right (Kr_approx M p ha) (by positivity)).trans_eq (by ring)

lemma om_zero (n : ℕ) {τ : ℝ} (h : 0 < τ) : Mom (om 0) n τ = light ^ 2 * (Mom (om 1) (n + 1) τ - 2 * Gm (n + 1) τ) := by
  have l := light_pos
  --> l : 0 < light
  refine (((((om_adm 1).has (n + 1) h).sub ((Gm_has (n + 1) h).mul 2)).mul (light ^ 2)).congr fun p => ?_).2
  --> p : ℝ
  --> ⊢ light ^ 2 * (om 1 p * (p ^ (2 * (n + 1)) * rexp (-(τ * p ^ 2))) - 2 * (p ^ (2 * (n + 1)) * rexp (-(τ * p ^ 2)))) = om 0 p * (p ^ (2 * n) * rexp (-(τ * p ^ 2)))
  simp only [om, one_ne_zero, if_false, if_true, Tr]
  --> ⊢ light ^ 2 * ((Kr p + light) / light * … - …) = p ^ 2 * (light * (Kr p - light)) * (p ^ (2 * n) * rexp (-(τ * p ^ 2)))
  field_simp; /-> ⊢ p ^ (2 * (n + 1)) * (Kr p + light - light * 2) = p ^ 2 * (Kr p - light) * p ^ (2 * n) -/ ring

/-! ## What the numerical facts say about the gap and the Taylor tables -/
section
open Numerics (coarse node nq nc nf mom momerr delta0 co width)

lemma gap_fact (F : Facts) : HasGap Numerics.zz Numerics.E1 := by
  obtain ⟨a, ⟨hy, hz, hκ, g0, gN, I0⟩, hg, cells, tails, -⟩ := F
  --> a : ∀ t < 3, ∀ j < Numerics.nk, 0 < Numerics.kk j ∧ Numerics.kk j < Numerics.kk (j + 1) ∧ 0 ≤ Numerics.ww t j
  --> hy : 0 < Numerics.ky;  hz : 0 < Numerics.zz;  hκ : 0 < Numerics.kappa;  g0 : Numerics.grid 0 ≤ 0
  --> gN : 0 < Numerics.far;  I0 : 0 ≤ Numerics.overlap
  --> hg : ∀ i < Numerics.ng, 0 ≤ Numerics.grid i ∧ Numerics.grid i ≤ Numerics.grid (i + 1)
  --> cells : ∀ i < Numerics.ng, ∀ t < 3, 0 ≤ Numerics.grid i ∧ Numerics.zz * (Numerics.kw t (Numerics.grid i) - Numerics.saved t (Numerics.grid (i + 1))) ≤ (Numerics.c * (√(Numerics.grid i ^ 2 + Numerics.c ^ 2) - Numerics.c) - Numerics.level t) * Numerics.hw t (i + 1)
  --> tails : ∀ t < 3, 0 < Numerics.eps t ∧ Numerics.level t < 0 ∧ Numerics.zz * ((∑ j ∈ Finset.range Numerics.nk, Numerics.ww t j * (Numerics.kk (j + 1) - Numerics.kk j)) / Numerics.far + Numerics.eps t * (π / 2)) ≤ Numerics.c * (1 - Numerics.c / Numerics.far) * (Numerics.eps t / (Numerics.ky ^ 2 / Numerics.far ^ 2 + 1))
  have X := fun t ht => explicit (a t ht) (tails t ht).1 hy hz (tails t ht).2.1 g0 gN (tails t ht).2.2
  obtain ⟨w0, -, -, -, s0⟩ := X 0 (by omega)
  --> w0 : Weight fun p => hw Numerics.nk Numerics.kk (Numerics.ww 0) (Numerics.eps 0) Numerics.ky ‖p‖
  obtain ⟨w1, f1, -, d1, s1⟩ := X 1 (by omega)
  --> w1 : Weight fun p => hw Numerics.nk Numerics.kk (Numerics.ww 1) (Numerics.eps 1) Numerics.ky ‖p‖
  --> f1 : Falls (hw Numerics.nk Numerics.kk (Numerics.ww 1) (Numerics.eps 1) Numerics.ky)
  --> d1 : ∀ (r : ℝ), 0 < r → HasI volume (fun q => Yk r ‖q‖ * hw Numerics.nk Numerics.kk (Numerics.ww 1) (Numerics.eps 1) Numerics.ky ‖q‖) (2 * π ^ 2 * sw Numerics.nk Numerics.kk (Numerics.ww 1) (Numerics.eps 1) Numerics.ky r)
  obtain ⟨w2, -, f2, d2, s2⟩ := X 2 (by omega)
  --> w2 : Weight fun p => hw Numerics.nk Numerics.kk (Numerics.ww 2) (Numerics.eps 2) Numerics.ky ‖p‖
  --> f2 : Falls (sw Numerics.nk Numerics.kk (Numerics.ww 2) (Numerics.eps 2) Numerics.ky)
  --> d2 : ∀ (r : ℝ), 0 < r → HasI volume (fun q => Yk r ‖q‖ * hw Numerics.nk Numerics.kk (Numerics.ww 2) (Numerics.eps 2) Numerics.ky ‖q‖) (2 * π ^ 2 * sw Numerics.nk Numerics.kk (Numerics.ww 2) (Numerics.eps 2) Numerics.ky r)
  obtain ⟨uf, uw, ub, ker⟩ := ue_facts hκ
  --> uf : Falls (ue Numerics.kappa);  uw : Wt fun p => ue Numerics.kappa ‖p‖
  --> ub : ∀ (p : ℝ), ue Numerics.kappa p ≤ 2 * Numerics.kappa * Yk Numerics.kappa p
  --> ker : ∀ (p q : ℝ), ue Numerics.kappa p * ue Numerics.kappa q * (p ^ 2 + q ^ 2) ≤ 1
  have u0 := fun p : Space => (uf _ _ (norm_nonneg p) le_rfl).1
  --> u0 : ∀ (p : Space), 0 ≤ ue Numerics.kappa ‖p‖
  have T0 := s0 (fun _ => 0) (fun _ _ _ _ => ⟨le_rfl, le_rfl⟩) fun i hi => cells i hi 0 (by omega)
  --> T0 : Super (fun p => hw Numerics.nk Numerics.kk (Numerics.ww 0) (Numerics.eps 0) Numerics.ky ‖p‖) (fun p => 0) Numerics.zz (Numerics.level 0)
  have T1 := s1 (fun p => ue Numerics.kappa p * Numerics.overlap)
    (fun p q a b => ⟨mul_nonneg (uf p q a b).1 I0, mul_le_mul_of_nonneg_right (uf p q a b).2 I0⟩) fun i hi => cells i hi 1 (by omega)
  --> T1 : Super (fun p => hw Numerics.nk Numerics.kk (Numerics.ww 1) (Numerics.eps 1) Numerics.ky ‖p‖) (fun p => ue Numerics.kappa ‖p‖ * Numerics.overlap) Numerics.zz (Numerics.level 1)
  have T2 := s2 (fun p => 2 / 3 * sw _ _ _ _ _ p)
    (fun p q a b => ⟨mul_nonneg (by norm_num) (f2 p q a b).1, mul_le_mul_of_nonneg_left (f2 p q a b).2 (by norm_num)⟩) fun i hi => cells i hi 2 (by omega)
  --> T2 : Super (fun p => hw Numerics.nk Numerics.kk (Numerics.ww 2) (Numerics.eps 2) Numerics.ky ‖p‖) (fun p => 2 / 3 * sw Numerics.nk Numerics.kk (Numerics.ww 2) (Numerics.eps 2) Numerics.ky ‖p‖) Numerics.zz (Numerics.level 2)
  have iJ : Integrable fun q : Space => ue Numerics.kappa ‖q‖ * hw Numerics.nk Numerics.kk (Numerics.ww 1) (Numerics.eps 1) Numerics.ky ‖q‖ :=
    ((d1 _ hκ).mul (2 * Numerics.kappa)).1.mono' (uw.1.mul w1.1.measurable).aestronglyMeasurable (ae_of_all _ fun q => by
      --> q : Space
      --> ⊢ ‖ue Numerics.kappa ‖q‖ * hw Numerics.nk Numerics.kk (Numerics.ww 1) (Numerics.eps 1) Numerics.ky ‖q‖‖ ≤ 2 * Numerics.kappa * (Yk Numerics.kappa ‖q‖ * hw Numerics.nk Numerics.kk (Numerics.ww 1) (Numerics.eps 1) Numerics.ky ‖q‖)
      rw [Real.norm_of_nonneg (mul_nonneg (u0 q) (w1.pos q).le), ← mul_assoc]
      --> ⊢ … ≤ 2 * Numerics.kappa * Yk Numerics.kappa ‖q‖ * …
      exact mul_le_mul_of_nonneg_right (ub _) (w1.pos q).le)
  have R := riemann (f := fun r => ue Numerics.kappa r * hw Numerics.nk Numerics.kk (Numerics.ww 1) (Numerics.eps 1) Numerics.ky r)
    (fun p q a b => ⟨mul_nonneg (uf p q a b).1 (f1 p q a b).1, mul_le_mul (uf p q a b).2 (f1 p q a b).2 (f1 p q a b).1 (uf p p a le_rfl).1⟩) iJ hg gN g0
  --> R : 4 * π * ∑ i ∈ Finset.range Numerics.ng, (Numerics.grid (i + 1) - Numerics.grid i) * (Numerics.grid i ^ 2 * (ue Numerics.kappa (Numerics.grid (i + 1)) * hw Numerics.nk Numerics.kk (Numerics.ww 1) (Numerics.eps 1) Numerics.ky (Numerics.grid (i + 1)))) ≤ ∫ (q : Space), ue Numerics.kappa ‖q‖ * hw Numerics.nk Numerics.kk (Numerics.ww 1) (Numerics.eps 1) Numerics.ky ‖q‖
  refine two_body uw (fun _ => test_all w0 hz T0) fun _ => parity uw (fun _ => by rw [norm_neg])
    (fun _ => test_even w1 (fun _ => by rw [norm_neg]) hz T1 uw u0 (fun _ _ => ker _ _) (hasI iJ) (le_trans ?_ R))
    fun _ => test_odd w2 hz T2 d2
  --> x✝¹ x✝ : Space → ℝ
  --> ⊢ 2 * π ^ 2 * Numerics.overlap ≤ 4 * π * ∑ i ∈ Finset.range Numerics.ng, (Numerics.grid (i + 1) - Numerics.grid i) * (Numerics.grid i ^ 2 * (ue Numerics.kappa (Numerics.grid (i + 1)) * hw Numerics.nk Numerics.kk (Numerics.ww 1) (Numerics.eps 1) Numerics.ky (Numerics.grid (i + 1))))
  have e : ∀ x : ℝ, 2 * π ^ 2 * (2 / π * x) = 4 * π * x := fun x => by field_simp; /-> x : ℝ  ⊢ 2 ^ 2 * x = x * 4 -/ ring
  exact (e _).le

lemma mom_near (F : Facts) {m t n : ℕ} (hm : m < nc) (ht : t < 2) (hn : n < 90) :
    0 < coarse m ∧ Near delta0 (Mom (om t) n (coarse m)) (mom m t n) := by
  obtain ⟨-, -, -, -, -, ⟨d0, -⟩, a, -⟩ := F
  --> d0 : 0 ≤ delta0
  --> a : ∀ m < nc, ∀ t < 2, ∀ n < 90, 0 < coarse m ∧ momerr m t n ≤ delta0 * (mom m t n - momerr m t n)
  obtain ⟨c0, h⟩ := a m hm t ht n hn
  --> c0 : 0 < coarse m;  h : momerr m t n ≤ delta0 * (mom m t n - momerr m t n)
  have l := light_pos
  --> l : 0 < light
  have b : ∀ n : ℕ, |Numerics.Lm m (n + 1) + light ^ 2 * Numerics.Lm m n - light * (Mom (om 1) n (coarse m) - Gm n (coarse m))| ≤
      Numerics.errK m n := fun n => base_err nq n c0 (a := √(light ^ 2 + (n + 1) / coarse m)) (by positivity)
  have g : ∀ n, Numerics.Gm m n = Gm n (coarse m) := fun _ => rfl
  have k : |mom m t n - Mom (om t) n (coarse m)| ≤ momerr m t n := by
    rw [mom, momerr, g, g, show Numerics.c = light from rfl]
    --> ⊢ |(if t = 0 then light * (Numerics.Lm m (n + 1 + 1) + light ^ 2 * Numerics.Lm m (n + 1) - light * Gm (n + 1) (coarse m)) else (Numerics.Lm m (n + 1) + light ^ 2 * Numerics.Lm m n) / light + Gm n (coarse m)) - Mom (om t) n (coarse m)| ≤ if t = 0 then light * Numerics.errK m (n + 1) else Numerics.errK m n / light
    interval_cases t
    --> ht : 0 < 2;  h : momerr m 0 n ≤ delta0 * (mom m 0 n - momerr m 0 n)
    --> ⊢ |(if 0 = 0 then … else …) - Mom (om 0) n (coarse m)| ≤ if 0 = 0 then light * Numerics.errK m (n + 1) else Numerics.errK m n / light
    · rw [if_pos rfl, if_pos rfl, om_zero n c0]
      --> ⊢ |… - light ^ 2 * (Mom (om 1) (n + 1) (coarse m) - 2 * Gm (n + 1) (coarse m))| ≤ light * Numerics.errK m (n + 1)
      refine Eq.trans_le ?_ (mul_le_mul_of_nonneg_left (b (n + 1)) l.le)
      --> ⊢ … = light * |Numerics.Lm m (n + 1 + 1) + light ^ 2 * Numerics.Lm m (n + 1) - light * (Mom (om 1) (n + 1) (coarse m) - Gm (n + 1) (coarse m))|
      rw [show ∀ x, light * |x| = |light * x| from fun x => by rw [abs_mul, abs_of_pos l]]
      --> ⊢ … = |light * (… - …)|
      congr 1; /-> ⊢ light * (Numerics.Lm m (n + 1 + 1) + light ^ 2 * Numerics.Lm m (n + 1) - light * Gm (n + 1) (coarse m)) - light ^ 2 * (Mom (om 1) (n + 1) (coarse m) - 2 * Gm (n + 1) (coarse m)) = light * (Numerics.Lm m (n + 1 + 1) + light ^ 2 * Numerics.Lm m (n + 1) - light * (Mom (om 1) (n + 1) (coarse m) - Gm (n + 1) (coarse m))) -/ ring
    --> ht : 1 < 2;  h : momerr m 1 n ≤ delta0 * (mom m 1 n - momerr m 1 n)
    --> ⊢ |(if 1 = 0 then … else …) - Mom (om 1) n (coarse m)| ≤ if 1 = 0 then light * Numerics.errK m (n + 1) else Numerics.errK m n / light
    · rw [if_neg one_ne_zero, if_neg one_ne_zero]
      --> ⊢ |… - Mom (om 1) n (coarse m)| ≤ Numerics.errK m n / light
      refine Eq.trans_le ?_ (div_le_div_of_nonneg_right (b n) l.le)
      --> ⊢ … = |Numerics.Lm m (n + 1) + light ^ 2 * Numerics.Lm m n - light * (Mom (om 1) n (coarse m) - Gm n (coarse m))| / light
      rw [show ∀ x, |x| / light = |x / light| from fun x => by rw [abs_div, abs_of_pos l]]
      --> ⊢ … = |(… - …) / light|
      congr 1; field_simp; /-> ⊢ … + light * Gm n (coarse m) - light * Mom (om 1) n (coarse m) = Numerics.Lm m (n + 1) + light ^ 2 * Numerics.Lm m n - … -/ ring
  exact ⟨c0, k.trans (h.trans (mul_le_mul_of_nonneg_left (by linarith [(abs_le.1 k).2]) d0))⟩

lemma width_pos (m : ℕ) : 0 < width m := by unfold width; /-> ⊢ 0 < 2 ^ (m / 1024) / 2 ^ Numerics.octave -/ positivity

lemma poly_near (F : Facts) {m t : ℕ} {x : ℝ} (hm : m < nf) (ht : t < 2) (x0 : 0 ≤ x) (x1 : x ≤ 1) :
    Near (delta0 + 6e-36) (Mom (om t) 0 (node m - x * width m)) (∑ n ∈ Finset.range 13, co (m * 2 + t) n * x ^ n) := by
  obtain ⟨-, -, -, -, -, ⟨d0, -⟩, -, a, -⟩ := id F
  --> d0 : 0 ≤ delta0
  --> a : ∀ m < nf, 0 ≤ coarse (m / 256) - node m ∧ coarse (m / 256) - node m ≤ 3 / 4 * 0.267 * coarse (m / 256)
  obtain ⟨n1, n2⟩ := a m hm
  --> n1 : 0 ≤ coarse (m / 256) - node m;  n2 : coarse (m / 256) - node m ≤ 3 / 4 * 0.267 * coarse (m / 256)
  have w0 := width_pos m
  --> w0 : 0 < width m
  have n0 : 1025 * width m ≤ node m := mul_le_mul_of_nonneg_right (by exact_mod_cast Nat.le_add_right _ _) w0.le
  have hc : m / 256 < nc := by unfold nf at hm; /-> hm : m < nc * 256 -/ omega
  have A := om_adm t
  --> A : Adm (om t)
  have T := A.taylor (n := 0) (D := 13) (δ := delta0 + 5e-36) (θ := 4 / 3075) (x := x * width m) (τ := node m)
    (a := fun n => ∑ k ∈ Finset.range 78, Numerics.shift m k * mom (m / 256) t (n + k))
    (by linarith) (by norm_num) (by norm_num) (by positivity) (by positivity) (by nlinarith)
    fun n hn => by
      --> n : ℕ;  hn : n < 13
      --> ⊢ Near (delta0 + 5e-36) (Mom (om t) (0 + n) (node m)) (∑ k ∈ Finset.range 78, Numerics.shift m k * mom (m / 256) t (n + k))
      have T := A.taylor (n := n) (D := 78) (θ := 0.267) (a := fun k => mom (m / 256) t (n + k)) (mom_near F hc ht (n := 0) (by omega)).1
        (by norm_num) (by norm_num) d0 n1 n2 fun k hk => (mom_near F hc ht (by omega)).2
      --> T : Near (delta0 + 0.267 ^ 78 * (32 * 4 ^ n)) (Mom (om t) n (coarse (m / 256) - (coarse (m / 256) - node m))) (∑ k ∈ Finset.range 78, (coarse (m / 256) - node m) ^ k / ↑k.factorial * mom (m / 256) t (n + k))
      rw [sub_sub_cancel] at T
      --> T : Near … (Mom (om t) n (node m)) …
      rw [zero_add]
      --> ⊢ Near (delta0 + 5e-36) (Mom (om t) n (node m)) …
      refine le_trans T (mul_le_mul_of_nonneg_right (add_le_add le_rfl ?_) (A.nonneg _ _))
      --> ⊢ 0.267 ^ 78 * (32 * 4 ^ n) ≤ 5e-36
      exact le_trans (b := (0.267 : ℝ) ^ 78 * (32 * 4 ^ 13)) (mul_le_mul_of_nonneg_left
        (mul_le_mul_of_nonneg_left (pow_le_pow_right₀ (by norm_num) hn.le) (by norm_num)) (by positivity)) (by norm_num)
  --> T : Near (delta0 + 5e-36 + (4 / 3075) ^ 13 * (32 * 4 ^ 0)) (Mom (om t) 0 (node m - x * width m)) (∑ k ∈ Finset.range 13, (x * width m) ^ k / ↑k.factorial * ∑ k_1 ∈ Finset.range 78, Numerics.shift m k_1 * mom (m / 256) t (k + k_1))
  refine le_trans (le_trans (le_of_eq ?_) T) (mul_le_mul_of_nonneg_right ?_ (A.nonneg _ _))
  --> ⊢ |∑ n ∈ Finset.range 13, co (m * 2 + t) n * x ^ n - Mom (om t) 0 (node m - x * width m)| = |∑ k ∈ Finset.range 13, (x * width m) ^ k / ↑k.factorial * ∑ k_1 ∈ Finset.range 78, Numerics.shift m k_1 * mom (m / 256) t (k + k_1) - Mom (om t) 0 (node m - x * width m)|
  · refine congrArg abs (congrArg (· - _) (Finset.sum_congr rfl fun n _ => ?_))
    --> n : ℕ;  x✝ : n ∈ Finset.range 13
    --> ⊢ co (m * 2 + t) n * x ^ n = (x * width m) ^ n / ↑n.factorial * ∑ k ∈ Finset.range 78, Numerics.shift m k * mom (m / 256) t (n + k)
    rw [co, show (m * 2 + t) / 2 = m by omega, show (m * 2 + t) % 2 = t by omega, Numerics.fac]; /-> ⊢ (∑ k ∈ Finset.range 78, …) * (width m ^ n / ↑n.factorial) * x ^ n = (x * width m) ^ n / ↑n.factorial * ∑ k ∈ Finset.range 78, Numerics.shift m k * mom (m / 256) t (n + k) -/ ring
  --> ⊢ delta0 + 5e-36 + (4 / 3075) ^ 13 * (32 * 4 ^ 0) ≤ delta0 + 6e-36
  · rw [add_assoc]; gcongr; /-> ⊢ 5e-36 + (4 / 3075) ^ 13 * (32 * 4 ^ 0) ≤ 6e-36 -/ norm_num
end

/-! ## Mirror symmetry -/
lemma En_sym {ψ : X → ℝ} (s : (fun x => ψ x.swap) = ψ) (l : ℝ) :
    En l ψ = 2 * Bf WT1 (Ht ψ) (Ht ψ) - 2 * charge * Bf WU1 ψ ψ + l * Bf WU3 ψ ψ := by
  have a : _ = Bf WU2 ψ ψ := Bf_swap WU1 ψ ψ
  --> a : (Bf WU1 (fun x => ψ (Prod.swap x)) fun x => ψ (Prod.swap x)) = Bf WU2 ψ ψ
  have b : _ = Bf WT2 (Ht ψ) (Ht ψ) := Bf_swap WT1 (Ht ψ) (Ht ψ)
  --> b : (Bf WT1 (fun x => Ht ψ (Prod.swap x)) fun x => Ht ψ (Prod.swap x)) = Bf WT2 (Ht ψ) (Ht ψ)
  rw [En, ← a, ← b, ← Ht_swap, s]; /-> ⊢ Bf WT1 (Ht ψ) (Ht ψ) + Bf WT1 (Ht ψ) (Ht ψ) - charge * (Bf WU1 ψ ψ + Bf WU1 ψ ψ) + l * Bf WU3 ψ ψ = … -/ ring

lemma Res_swap (W ψ χ : X → ℝ) : Res W (fun x => ψ x.swap) (fun x => χ x.swap) = Res (fun x => W x.swap) ψ χ := by
  simp only [Res, Bf_swap]

section
local notation "fl" => Numerics.flip

lemma fl_fl (e : ℕ) : fl (fl e) = e := by unfold Numerics.flip; omega
lemma fl_div (e : ℕ) : fl e / 2 = e / 2 := by unfold Numerics.flip; omega
lemma fl_even (i : ℕ) : fl (2 * i) = 2 * i + 1 := by unfold Numerics.flip; omega
lemma fl_odd (i : ℕ) : fl (2 * i + 1) = 2 * i := by unfold Numerics.flip; omega
lemma fl_lt {e : ℕ} (h : e < Numerics.M) : fl e < Numerics.M := by unfold Numerics.flip Numerics.M at *; /-> h : e < 2 * Numerics.nb  ⊢ e + 1 - 2 * (e % 2) < 2 * Numerics.nb -/ omega

lemma sum_fl (n : ℕ) (f : ℕ → ℝ) : ∑ j ∈ Finset.range (2 * n), f (fl j) = ∑ j ∈ Finset.range (2 * n), f j := by
  induction n with
  | zero => simp
  | succ n ih => simp only [Nat.mul_succ, Finset.sum_range_succ, ih, fl_even, fl_odd]; ring

def tri (i : ℕ) (f : ℕ → ℝ) : ℝ := 2 * ∑ j ∈ Finset.range (2 * i), f j + f (2 * i) + f (2 * i + 1)

lemma tri_add (i : ℕ) (f g : ℕ → ℝ) : tri i f + tri i g = tri i fun j => f j + g j := by
  simp only [tri, Finset.sum_add_distrib]; /-> ⊢ 2 * ∑ j ∈ Finset.range (2 * i), f j + f (2 * i) + f (2 * i + 1) + (2 * ∑ j ∈ Finset.range (2 * i), g j + g (2 * i) + g (2 * i + 1)) = 2 * (∑ j ∈ Finset.range (2 * i), f j + ∑ j ∈ Finset.range (2 * i), g j) + (f (2 * i) + g (2 * i)) + (f (2 * i + 1) + g (2 * i + 1)) -/ ring
lemma tri_sub (i : ℕ) (f g : ℕ → ℝ) : tri i f - tri i g = tri i fun j => f j - g j := by
  simp only [tri, Finset.sum_sub_distrib]; /-> ⊢ 2 * ∑ j ∈ Finset.range (2 * i), f j + f (2 * i) + f (2 * i + 1) - (2 * ∑ j ∈ Finset.range (2 * i), g j + g (2 * i) + g (2 * i + 1)) = 2 * (∑ j ∈ Finset.range (2 * i), f j - ∑ j ∈ Finset.range (2 * i), g j) + (f (2 * i) - g (2 * i)) + (f (2 * i + 1) - g (2 * i + 1)) -/ ring
lemma tri_mul (i : ℕ) (c : ℝ) (f : ℕ → ℝ) : c * tri i f = tri i fun j => c * f j := by
  simp only [tri, ← Finset.mul_sum]; /-> ⊢ c * (2 * ∑ j ∈ Finset.range (2 * i), f j + f (2 * i) + f (2 * i + 1)) = 2 * (c * ∑ j ∈ Finset.range (2 * i), f j) + c * f (2 * i) + c * f (2 * i + 1) -/ ring

lemma fold (n : ℕ) (Φ : ℕ → ℕ → ℝ) (s : ∀ e j, Φ e j = Φ j e) :
    ∑ e ∈ Finset.range (2 * n), ∑ j ∈ Finset.range (2 * n), Φ e j =
      ∑ i ∈ Finset.range n, tri i fun j => Φ (2 * i) j + Φ (fl (2 * i)) (fl j) := by
  induction n with
  --> ⊢ ∑ e ∈ Finset.range (2 * 0), ∑ j ∈ Finset.range (2 * 0), Φ e j = ∑ i ∈ Finset.range 0, …
  | zero => simp
  | succ n ih =>
    --> ih : ∑ e ∈ Finset.range (2 * n), ∑ j ∈ Finset.range (2 * n), Φ e j = ∑ i ∈ Finset.range n, tri i fun j => Φ (2 * i) j + Φ (fl (2 * i)) (fl j)
    --> ⊢ ∑ e ∈ Finset.range (2 * (n + 1)), ∑ j ∈ Finset.range (2 * (n + 1)), Φ e j = ∑ i ∈ Finset.range (n + 1), …
    rw [Finset.sum_range_succ _ n, ← ih]
    --> ⊢ … = ∑ e ∈ Finset.range (2 * n), ∑ j ∈ Finset.range (2 * n), Φ e j + tri n fun j => Φ (2 * n) j + Φ (fl (2 * n)) (fl j)
    simp only [Nat.mul_succ, Finset.sum_range_succ, tri, Finset.sum_add_distrib, fl_even, fl_odd, sum_fl n (Φ (2 * n + 1))]
    rw [Finset.sum_congr rfl fun e _ => s e (2 * n), Finset.sum_congr rfl fun e _ => s e (2 * n + 1)]
    ring

/-- The sum over the even rows of the lower triangle. -/
def TS (Φ : ℕ → ℕ → ℝ) : ℝ := ∑ i ∈ Finset.range Numerics.nb, tri i (Φ (2 * i))

lemma TS_add (f g : ℕ → ℕ → ℝ) : TS f + TS g = TS fun e j => f e j + g e j := by
  simp only [TS, ← Finset.sum_add_distrib, tri_add]
lemma TS_sub (f g : ℕ → ℕ → ℝ) : TS f - TS g = TS fun e j => f e j - g e j := by
  simp only [TS, ← Finset.sum_sub_distrib, tri_sub]
lemma TS_mul (c : ℝ) (f : ℕ → ℕ → ℝ) : c * TS f = TS fun e j => c * f e j := by
  simp only [TS, Finset.mul_sum, tri_mul]
lemma TS_mono {f g : ℕ → ℕ → ℝ} (h : ∀ i < Numerics.nb, ∀ j < 2 * i + 2, f (2 * i) j ≤ g (2 * i) j) : TS f ≤ TS g := by
  refine Finset.sum_le_sum fun i hi => ?_
  --> i : ℕ;  hi : i ∈ Finset.range Numerics.nb  ⊢ tri i (f (2 * i)) ≤ tri i (g (2 * i))
  unfold tri
  --> ⊢ 2 * ∑ j ∈ Finset.range (2 * i), f (2 * i) j + f (2 * i) (2 * i) + f (2 * i) (2 * i + 1) ≤ 2 * ∑ j ∈ Finset.range (2 * i), g (2 * i) j + g (2 * i) (2 * i) + g (2 * i) (2 * i + 1)
  gcongr with j hj <;> apply h i (Finset.mem_range.1 hi)
  --> j : ℕ;  hj : j ∈ Finset.range (2 * i)  ⊢ j < 2 * i + 2
  · have := Finset.mem_range.1 hj; /-> this : j < 2 * i -/ omega
  --> ⊢ 2 * i < 2 * i + 2
  all_goals omega
lemma TS_congr {f g : ℕ → ℕ → ℝ} (h : ∀ e < Numerics.M, ∀ j < Numerics.M, f e j = g e j) : TS f = TS g := by
  unfold Numerics.M at h
  --> h : ∀ e < 2 * Numerics.nb, ∀ j < 2 * Numerics.nb, f e j = g e j
  exact le_antisymm (TS_mono fun i _ j _ => (h _ (by omega) _ (by omega)).le) (TS_mono fun i _ j _ => (h _ (by omega) _ (by omega)).ge)

lemma form {W : X → ℝ} (hW : Wt2 W) {G : ℕ → X → ℝ} (hG : ∀ e < Numerics.M, Nice (G e)) (c d : ℕ → ℝ) {m Φ : ℕ → ℕ → ℝ} (k : ℝ)
    (hm : ∀ e < Numerics.M, ∀ j < Numerics.M, Bf W (G e) (G j) = π ^ 3 * m e j)
    (h : ∀ e j, (c e * d j + c j * d e) * m e j + (c (fl e) * d (fl j) + c (fl j) * d (fl e)) * m (fl e) (fl j) = 2 * k * Φ e j) :
    Bf W (comb Numerics.M c G) (comb Numerics.M d G) = π ^ 3 * k * TS Φ := by
  have f := fold Numerics.nb (fun e j => (c e * d j * Bf W (G e) (G j) + c j * d e * Bf W (G j) (G e)) / 2) fun _ _ => by ring
  --> f : ∑ e ∈ Finset.range (2 * Numerics.nb), ∑ j ∈ Finset.range (2 * Numerics.nb), (c e * d j * Bf W (G e) (G j) + c j * d e * Bf W (G j) (G e)) / 2 = ∑ i ∈ Finset.range Numerics.nb, tri i fun j => (c (2 * i) * d j * Bf W (G (2 * i)) (G j) + c j * d (2 * i) * Bf W (G j) (G (2 * i))) / 2 + (c (fl (2 * i)) * d (fl j) * Bf W (G (fl (2 * i))) (G (fl j)) + c (fl j) * d (fl (2 * i)) * Bf W (G (fl j)) (G (fl (2 * i)))) / 2
  simp only [← Finset.sum_div, Finset.sum_add_distrib] at f
  --> f : (∑ x ∈ Finset.range (2 * Numerics.nb), ∑ x_1 ∈ Finset.range (2 * Numerics.nb), c x * d x_1 * Bf W (G x) (G x_1) + ∑ x ∈ Finset.range (2 * Numerics.nb), ∑ x_1 ∈ Finset.range (2 * Numerics.nb), c x_1 * d x * Bf W (G x_1) (G x)) / 2 = …
  rw [Finset.sum_comm (f := fun e j => c j * d e * Bf W (G j) (G e)), add_self_div_two] at f
  --> f : ∑ x ∈ Finset.range (2 * Numerics.nb), ∑ x_1 ∈ Finset.range (2 * Numerics.nb), c x * d x_1 * Bf W (G x) (G x_1) = ∑ i ∈ Finset.range Numerics.nb, tri i fun j => (c (2 * i) * d j * Bf W (G (2 * i)) (G j) + c j * d (2 * i) * Bf W (G j) (G (2 * i))) / 2 + (c (fl (2 * i)) * d (fl j) * Bf W (G (fl (2 * i))) (G (fl j)) + c (fl j) * d (fl (2 * i)) * Bf W (G (fl j)) (G (fl (2 * i)))) / 2
  rw [Bf_comb2 hW hG, TS_mul]
  --> ⊢ ∑ i ∈ Finset.range Numerics.M, ∑ j ∈ Finset.range Numerics.M, c i * d j * Bf W (G i) (G j) = TS fun e j => π ^ 3 * k * Φ e j
  refine f.trans (TS_congr (g := fun e j => π ^ 3 * k * Φ e j) (f := fun e j => (c e * d j * Bf W (G e) (G j) + c j * d e * Bf W (G j) (G e)) / 2 +
    (c (fl e) * d (fl j) * Bf W (G (fl e)) (G (fl j)) + c (fl j) * d (fl e) * Bf W (G (fl j)) (G (fl e))) / 2) fun e he j hj => ?_)
  --> e : ℕ;  he : e < Numerics.M;  j : ℕ;  hj : j < Numerics.M
  --> ⊢ (c e * d j * Bf W (G e) (G j) + c j * d e * Bf W (G j) (G e)) / 2 + (c (fl e) * d (fl j) * Bf W (G (fl e)) (G (fl j)) + c (fl j) * d (fl e) * Bf W (G (fl j)) (G (fl e))) / 2 = π ^ 3 * k * Φ e j
  rw [Bf_comm W (G j), Bf_comm W (G (fl j)), hm e he j hj, hm _ (fl_lt he) _ (fl_lt hj)]
  --> ⊢ (c e * d j * (π ^ 3 * m e j) + c j * d e * (π ^ 3 * m e j)) / 2 + (c (fl e) * d (fl j) * (π ^ 3 * m (fl e) (fl j)) + c (fl j) * d (fl e) * (π ^ 3 * m (fl e) (fl j))) / 2 = π ^ 3 * k * Φ e j
  linear_combination π ^ 3 / 2 * h e j

end

/-! ## Ball arithmetic in machine words -/
section
open Numerics (mlo mhi mrad alo ahi arad ulo uhi two divisor sqlo nlo nhi nrad nbad ctop cbad hlo hhi slo shi srad
  qword quantity words scaled limit node width nf ulps unit octave)

def wval (h l : ℕ) : ℕ := h * 1152921504606846976 + l % 1152921504606846976
def Bl (h l r : ℕ) (x : ℝ) : Prop := |(wval h l : ℝ) - x * 2 ^ 120| ≤ (r : ℝ)
@[irreducible] def sc (o k : ℕ) : ℝ := 2 ^ k / 2 ^ o
structure Fl (o h l r k : ℕ) (x : ℝ) : Prop where
  out : Bl h l r (x * sc o k)

lemma sc_pos (o k : ℕ) : 0 < sc o k := by unfold sc; /-> ⊢ 0 < 2 ^ k / 2 ^ o -/ positivity
lemma sc_add (o k d : ℕ) : sc o (k + d) = sc o k * 2 ^ d := by unfold sc; /-> ⊢ 2 ^ (k + d) / 2 ^ o = 2 ^ k / 2 ^ o * 2 ^ d -/ ring
lemma sc_mul (o p k d : ℕ) : sc (o + p) (k + d) = sc o k * sc p d := by unfold sc; /-> ⊢ 2 ^ (k + d) / 2 ^ (o + p) = 2 ^ k / 2 ^ o * (2 ^ d / 2 ^ p) -/ ring
lemma sc_self (o : ℕ) : sc o o = 1 := by unfold sc; /-> ⊢ 2 ^ o / 2 ^ o = 1 -/ simp
lemma unit_sc (k : ℕ) : unit k = sc 1000 k := by rw [sc, Numerics.unit]

def tp (a b : ℕ) : ℕ := a / 1073741824 * (b / 1073741824) + (a / 1073741824 * (b % 1073741824) + a % 1073741824 * (b / 1073741824)) / 1073741824
def lw (a b : ℕ) : ℕ := (a / 1073741824 * (b % 1073741824) + a % 1073741824 * (b / 1073741824)) % 1073741824 * 1073741824 + a % 1073741824 * (b % 1073741824)

lemma tp_lw (a b : ℕ) : tp a b * 1152921504606846976 + lw a b = a * b ∧ lw a b ≤ 2 * 1152921504606846976 := by
  have e : ∀ p q r s : ℕ, (1073741824 * p + q) * (1073741824 * r + s) = p * r * 1152921504606846976 + (p * s + q * r) * 1073741824 + q * s := fun _ _ _ _ => by ring
  have h := e (a / 1073741824) (a % 1073741824) (b / 1073741824) (b % 1073741824)
  --> h : (1073741824 * (a / 1073741824) + a % 1073741824) * (1073741824 * (b / 1073741824) + b % 1073741824) = a / 1073741824 * (b / 1073741824) * 1152921504606846976 + (a / 1073741824 * (b % 1073741824) + a % 1073741824 * (b / 1073741824)) * 1073741824 + a % 1073741824 * (b % 1073741824)
  rw [Nat.div_add_mod, Nat.div_add_mod] at h
  --> h : a * b = a / 1073741824 * (b / 1073741824) * 1152921504606846976 + (a / 1073741824 * (b % 1073741824) + a % 1073741824 * (b / 1073741824)) * 1073741824 + a % 1073741824 * (b % 1073741824)
  have l : a % 1073741824 * (b % 1073741824) ≤ 1073741824 * 1073741824 := Nat.mul_le_mul (by omega) (by omega)
  rw [h, tp, lw]
  generalize a / 1073741824 * (b % 1073741824) + a % 1073741824 * (b / 1073741824) = m
  --> m : ℕ
  --> ⊢ (a / 1073741824 * (b / 1073741824) + m / 1073741824) * 1152921504606846976 + (m % 1073741824 * 1073741824 + a % 1073741824 * (b % 1073741824)) = a / 1073741824 * (b / 1073741824) * 1152921504606846976 + m * 1073741824 + a % 1073741824 * (b % 1073741824) ∧ m % 1073741824 * 1073741824 + a % 1073741824 * (b % 1073741824) ≤ 2 * 1152921504606846976
  generalize a % 1073741824 * (b % 1073741824) = u at l
  --> u : ℕ;  l : u ≤ 1073741824 * 1073741824
  --> ⊢ … + (m % 1073741824 * 1073741824 + u) = … + u ∧ m % 1073741824 * 1073741824 + u ≤ 2 * 1152921504606846976
  generalize a / 1073741824 * (b / 1073741824) = v
  --> v : ℕ
  --> ⊢ (v + m / 1073741824) * 1152921504606846976 + (m % 1073741824 * 1073741824 + u) = v * 1152921504606846976 + m * 1073741824 + u ∧ …
  clear h e
  omega

lemma tp_real (a b : ℕ) : (tp a b : ℝ) * 1152921504606846976 + lw a b = a * b ∧ (0 : ℝ) ≤ lw a b ∧ (lw a b : ℝ) ≤ 2 * 1152921504606846976 :=
  ⟨by exact_mod_cast (tp_lw a b).1, Nat.cast_nonneg _, by exact_mod_cast (tp_lw a b).2⟩

lemma wval_real (h l : ℕ) : (wval h l : ℝ) = h * 1152921504606846976 + (l % 1152921504606846976 : ℕ) := by simp [wval]
lemma wval_carry (h l : ℕ) : wval (h + l / 1152921504606846976) l = h * 1152921504606846976 + l := by unfold wval; /-> ⊢ (h + l / 1152921504606846976) * 1152921504606846976 + l % 1152921504606846976 = h * 1152921504606846976 + l -/ omega
lemma low_le (l : ℕ) : ((l % 1152921504606846976 : ℕ) : ℝ) ≤ 1152921504606846976 := by exact_mod_cast (Nat.mod_lt l (by norm_num)).le
lemma mhi_eq (a b l : ℕ) : mhi a b l = tp a b + l / 1152921504606846976 := by rw [mhi, tp]
lemma mlo_eq (a al b bl : ℕ) : mlo a al b bl = lw a b + tp a (bl % 1152921504606846976) + tp (al % 1152921504606846976) b := by rw [mlo, lw, tp, tp]

lemma mul_val (a al b bl : ℕ) : |(tp a b * 1152921504606846976 + mlo a al b bl : ℝ) - wval a al * wval b bl / 2 ^ 120| ≤ 5 := by
  obtain ⟨a1, -, -⟩ := tp_real a b
  --> a1 : ↑(tp a b) * 1152921504606846976 + ↑(lw a b) = ↑a * ↑b
  obtain ⟨b1, b2, b3⟩ := tp_real a (bl % 1152921504606846976)
  --> b1 : ↑(tp a (bl % 1152921504606846976)) * 1152921504606846976 + ↑(lw a (bl % 1152921504606846976)) = ↑a * ↑(bl % 1152921504606846976)
  --> b2 : 0 ≤ ↑(lw a (bl % 1152921504606846976))
  --> b3 : ↑(lw a (bl % 1152921504606846976)) ≤ 2 * 1152921504606846976
  obtain ⟨c1, c2, c3⟩ := tp_real (al % 1152921504606846976) b
  --> c1 : ↑(tp (al % 1152921504606846976) b) * 1152921504606846976 + ↑(lw (al % 1152921504606846976) b) = ↑(al % 1152921504606846976) * ↑b
  --> c2 : 0 ≤ ↑(lw (al % 1152921504606846976) b)
  --> c3 : ↑(lw (al % 1152921504606846976) b) ≤ 2 * 1152921504606846976
  have d1 := mul_le_mul (low_le al) (low_le bl) (Nat.cast_nonneg _) (by norm_num)
  --> d1 : ↑(al % 1152921504606846976) * ↑(bl % 1152921504606846976) ≤ 1152921504606846976 * 1152921504606846976
  have d2 : (0 : ℝ) ≤ (al % 1152921504606846976 : ℕ) * (bl % 1152921504606846976 : ℕ) := by positivity
  rw [mlo_eq, wval_real, wval_real, abs_le]
  simp only [Nat.cast_add]
  constructor <;> linarith

lemma prod_err {v w x y a b c d : ℝ} (h1 : |v - x| ≤ a) (h2 : |w - y| ≤ b) (h3 : |v| ≤ c) (h4 : |y| ≤ d) :
    |v * w - x * y| ≤ c * b + d * a := by
  rw [show v * w - x * y = v * (w - y) + y * (v - x) by ring]
  --> ⊢ |v * (w - y) + y * (v - x)| ≤ c * b + d * a
  refine (abs_add_le _ _).trans ?_
  --> ⊢ |v * (w - y)| + |y * (v - x)| ≤ c * b + d * a
  rw [abs_mul, abs_mul]
  --> ⊢ |v| * |w - y| + |y| * |v - x| ≤ c * b + d * a
  exact add_le_add (mul_le_mul h3 h2 (abs_nonneg _) ((abs_nonneg _).trans h3)) (mul_le_mul h4 h1 (abs_nonneg _) ((abs_nonneg _).trans h4))

lemma Bl.mul {a al ar b bl br : ℕ} {x y : ℝ} (p : Bl a al ar x) (q : Bl b bl br y) :
    Bl (mhi a b (mlo a al b bl)) (mlo a al b bl) (mrad a ar b br) (x * y) := by
  have n1 : wval a al ≤ (a / 1125899906842624 + 1) * 2 ^ 110 := by unfold wval; /-> ⊢ a * 1152921504606846976 + al % 1152921504606846976 ≤ (a / 1125899906842624 + 1) * 2 ^ 110 -/ omega
  have n2 : wval b bl + br ≤ (b / 1125899906842624 + br / 1152921504606846976 + 2) * 2 ^ 110 := by unfold wval; /-> ⊢ b * 1152921504606846976 + bl % 1152921504606846976 + br ≤ … -/ omega
  have n3 : (a / 1125899906842624 + 1) * br + (b / 1125899906842624 + br / 1152921504606846976 + 2) * ar + 5120 ≤ 1024 * mrad a ar b br := by
    unfold mrad; /-> ⊢ … ≤ 1024 * (((a / 1125899906842624 + 1) * br + (b / 1125899906842624 + br / 1152921504606846976 + 2) * ar) / 1024 + 6) -/ omega
  generalize a / 1125899906842624 + 1 = c at n1 n3
  --> c : ℕ;  n1 : wval a al ≤ c * 2 ^ 110
  --> n3 : c * br + (b / 1125899906842624 + br / 1152921504606846976 + 2) * ar + 5120 ≤ 1024 * mrad a ar b br
  generalize b / 1125899906842624 + br / 1152921504606846976 + 2 = d at n2 n3
  --> d : ℕ;  n2 : wval b bl + br ≤ d * 2 ^ 110;  n3 : c * br + d * ar + 5120 ≤ 1024 * mrad a ar b br
  rify at n1 n2 n3
  --> n1 : ↑(wval a al) ≤ ↑c * 2 ^ 110;  n2 : ↑(wval b bl) + ↑br ≤ ↑d * 2 ^ 110
  --> n3 : ↑c * ↑br + ↑d * ↑ar + 5120 ≤ 1024 * ↑(mrad a ar b br)
  obtain ⟨q1, q2⟩ := abs_le.1 q
  --> q1 : -↑br ≤ ↑(wval b bl) - y * 2 ^ 120;  q2 : ↑(wval b bl) - y * 2 ^ 120 ≤ ↑br
  obtain ⟨e1, e2⟩ := abs_le.1 (prod_err p q (c := c * 2 ^ 110) (d := d * 2 ^ 110) (by rw [Nat.abs_cast]; /-> ⊢ ↑(wval a al) ≤ ↑c * 2 ^ 110 -/ linarith)
    (abs_le.2 ⟨by linarith [Nat.cast_nonneg (α := ℝ) (wval b bl)], by linarith⟩))
  --> e1 : -(↑c * 2 ^ 110 * ↑br + ↑d * 2 ^ 110 * ↑ar) ≤ ↑(wval a al) * ↑(wval b bl) - x * 2 ^ 120 * (y * 2 ^ 120)
  --> e2 : ↑(wval a al) * ↑(wval b bl) - x * 2 ^ 120 * (y * 2 ^ 120) ≤ ↑c * 2 ^ 110 * ↑br + ↑d * 2 ^ 110 * ↑ar
  obtain ⟨m1, m2⟩ := abs_le.1 (mul_val a al b bl)
  --> m1 : -5 ≤ ↑(tp a b) * 1152921504606846976 + ↑(mlo a al b bl) - ↑(wval a al) * ↑(wval b bl) / 2 ^ 120
  --> m2 : ↑(tp a b) * 1152921504606846976 + ↑(mlo a al b bl) - ↑(wval a al) * ↑(wval b bl) / 2 ^ 120 ≤ 5
  rw [Bl, mhi_eq, wval_carry, abs_le]
  --> ⊢ -↑(mrad a ar b br) ≤ ↑(tp a b * 1152921504606846976 + mlo a al b bl) - x * y * 2 ^ 120 ∧ ↑(tp a b * 1152921504606846976 + mlo a al b bl) - x * y * 2 ^ 120 ≤ ↑(mrad a ar b br)
  push_cast
  --> ⊢ -↑(mrad a ar b br) ≤ ↑(tp a b) * 1152921504606846976 + ↑(mlo a al b bl) - x * y * 2 ^ 120 ∧ ↑(tp a b) * 1152921504606846976 + ↑(mlo a al b bl) - x * y * 2 ^ 120 ≤ ↑(mrad a ar b br)
  constructor <;> linarith

lemma Fl.mul {oa ob a al ar ak b bl br bk : ℕ} {x y : ℝ} (p : Fl oa a al ar ak x) (q : Fl ob b bl br bk y) (o : ℕ) (ho : o = oa + ob)
    (l h r k : ℕ) (e1 : l = mlo a al b bl) (e2 : h = mhi a b l) (e3 : r = mrad a ar b br) (e4 : k = ak + bk) : Fl o h l r k (x * y) := by
  subst ho e1 e2 e3 e4
  --> ⊢ Fl (oa + ob) (mhi a b (mlo a al b bl)) (mlo a al b bl) (mrad a ar b br) (ak + bk) (x * y)
  exact ⟨by rw [sc_mul, mul_mul_mul_comm]; /-> ⊢ Bl (mhi a b (mlo a al b bl)) (mlo a al b bl) (mrad a ar b br) (x * sc oa ak * (y * sc ob bk)) -/ exact p.1.mul q.1⟩

lemma Fl.offset {oa a al ar ak : ℕ} {x : ℝ} (p : Fl oa a al ar ak x) (d o : ℕ) (ho : o = oa + d) (k : ℕ) (e : k = ak + d) :
    Fl o a al ar k x := ⟨by rw [ho, e, sc_mul, sc_self, mul_one]; /-> ⊢ Bl a al ar (x * sc oa ak) -/ exact p.1⟩

def dhi (h s f : ℕ) : ℕ := if s ≤ 60 then h / f else 0
def dlo (h l s f : ℕ) : ℕ := if s ≤ 60 then h % f * (1152921504606846976 / f) + l % 1152921504606846976 / f else if s ≤ 120 then h / f else 0
def down (h l s : ℕ) : ℕ := dhi h s (divisor s) * 1152921504606846976 + dlo h l s (divisor s)

lemma two_dvd {s : ℕ} (h : s ≤ 60) : 1152921504606846976 / 2 ^ s * 2 ^ s = 1152921504606846976 := Nat.div_mul_cancel (pow_dvd_pow 2 h)

lemma down_nat (h l s : ℕ) : down h l s * 2 ^ s ≤ wval h l ∧ wval h l ≤ (down h l s + h / 1152921504606846976 + 1) * 2 ^ s := by
  have lb : l % 1152921504606846976 ≤ 1152921504606846976 := by omega
  have hb : h + 1 ≤ (h / 1152921504606846976 + 1) * 1152921504606846976 := by omega
  unfold down dhi dlo divisor two wval
  generalize l % 1152921504606846976 = l at lb
  --> lb : l ≤ 1152921504606846976  ⊢ (long)
  generalize h / 1152921504606846976 = z at hb
  --> z : ℕ;  hb : h + 1 ≤ (z + 1) * 1152921504606846976  ⊢ (long)
  split_ifs with a b
  --> a : s ≤ 60
  --> ⊢ (h / 2 ^ s * 1152921504606846976 + (h % 2 ^ s * (1152921504606846976 / 2 ^ s) + l / 2 ^ s)) * 2 ^ s ≤ h * 1152921504606846976 + l ∧ h * 1152921504606846976 + l ≤ (h / 2 ^ s * 1152921504606846976 + (h % 2 ^ s * (1152921504606846976 / 2 ^ s) + l / 2 ^ s) + z + 1) * 2 ^ s
  · have e := two_dvd a
    --> e : 1152921504606846976 / 2 ^ s * 2 ^ s = 1152921504606846976
    have f0 : 0 < 2 ^ s := by positivity
    generalize 2 ^ s = f at *
    --> f : ℕ;  e : 1152921504606846976 / f * f = 1152921504606846976;  f0 : 0 < f
    --> ⊢ (h / f * 1152921504606846976 + (h % f * (1152921504606846976 / f) + l / f)) * f ≤ h * 1152921504606846976 + l ∧ h * 1152921504606846976 + l ≤ (h / f * 1152921504606846976 + (h % f * (1152921504606846976 / f) + l / f) + z + 1) * f
    have k : (h / f * 1152921504606846976 + (h % f * (1152921504606846976 / f) + l / f)) * f = h * 1152921504606846976 + f * (l / f) := calc
      _ = f * (h / f) * 1152921504606846976 + h % f * (1152921504606846976 / f * f) + f * (l / f) := by ring
      _ = _ := by rw [e, ← add_mul, Nat.div_add_mod]
    rw [add_mul _ 1, add_mul _ z, k]
    --> ⊢ h * 1152921504606846976 + f * (l / f) ≤ h * 1152921504606846976 + l ∧ h * 1152921504606846976 + l ≤ h * 1152921504606846976 + f * (l / f) + z * f + 1 * f
    have := Nat.div_add_mod l f; have := Nat.mod_lt l f0
    --> this✝ : f * (l / f) + l % f = l;  this : l % f < f
    clear k e hb
    omega
  --> a : ¬s ≤ 60;  b : s ≤ 120
  --> ⊢ (0 * 1152921504606846976 + h / 2 ^ min (s - 60) 60) * 2 ^ s ≤ h * 1152921504606846976 + l ∧ h * 1152921504606846976 + l ≤ (0 * 1152921504606846976 + h / 2 ^ min (s - 60) 60 + z + 1) * 2 ^ s
  · obtain ⟨d, rfl⟩ : ∃ d, s = d + 60 := ⟨s - 60, by omega⟩
    --> ⊢ (0 * 1152921504606846976 + h / 2 ^ min (d + 60 - 60) 60) * 2 ^ (d + 60) ≤ h * 1152921504606846976 + l ∧ h * 1152921504606846976 + l ≤ (0 * 1152921504606846976 + h / 2 ^ min (d + 60 - 60) 60 + z + 1) * 2 ^ (d + 60)
    rw [show min (d + 60 - 60) 60 = d by omega, pow_add]
    --> ⊢ (0 * 1152921504606846976 + h / 2 ^ d) * (2 ^ d * 2 ^ 60) ≤ h * 1152921504606846976 + l ∧ h * 1152921504606846976 + l ≤ (0 * 1152921504606846976 + h / 2 ^ d + z + 1) * (2 ^ d * 2 ^ 60)
    have f0 : 0 < 2 ^ d := by positivity
    generalize 2 ^ d = f at *
    --> f : ℕ;  f0 : 0 < f
    --> ⊢ (0 * 1152921504606846976 + h / f) * (f * 2 ^ 60) ≤ h * 1152921504606846976 + l ∧ h * 1152921504606846976 + l ≤ (0 * 1152921504606846976 + h / f + z + 1) * (f * 2 ^ 60)
    have := Nat.div_add_mod h f; have := Nat.mod_lt h f0
    --> this✝ : f * (h / f) + h % f = h;  this : h % f < f
    constructor <;> linarith [Nat.zero_le (z * f), Nat.zero_le (h % f), Nat.zero_le l]
  --> a : ¬s ≤ 60;  b : ¬s ≤ 120
  --> ⊢ (0 * 1152921504606846976 + 0) * 2 ^ s ≤ h * 1152921504606846976 + l ∧ h * 1152921504606846976 + l ≤ (0 * 1152921504606846976 + 0 + z + 1) * 2 ^ s
  · have := Nat.mul_le_mul_left (z + 1) (Nat.pow_le_pow_right two_pos (show 120 ≤ s by omega))
    --> this : (z + 1) * 2 ^ 120 ≤ (z + 1) * 2 ^ s
    constructor <;> linarith [Nat.zero_le h, Nat.zero_le l]

lemma Bl.down {h l r s : ℕ} {x : ℝ} (p : Bl h l r (x * 2 ^ s)) :
    |(down h l s : ℝ) - x * 2 ^ 120| ≤ (r : ℝ) / 2 ^ s + (h / 1152921504606846976 : ℕ) + 1 := by
  obtain ⟨a, b⟩ := down_nat h l s
  --> a : HB.down h l s * 2 ^ s ≤ wval h l
  --> b : wval h l ≤ (HB.down h l s + h / 1152921504606846976 + 1) * 2 ^ s
  generalize h / 1152921504606846976 = z at b
  --> z : ℕ;  b : wval h l ≤ (HB.down h l s + z + 1) * 2 ^ s
  --> ⊢ |↑(HB.down h l s) - x * 2 ^ 120| ≤ ↑r / 2 ^ s + ↑z + 1
  rify at a b
  --> a : ↑(HB.down h l s) * 2 ^ s ≤ ↑(wval h l);  b : ↑(wval h l) ≤ (↑(HB.down h l s) + ↑z + 1) * 2 ^ s
  obtain ⟨c, d⟩ := abs_le.1 p
  --> c : -↑r ≤ ↑(wval h l) - x * 2 ^ s * 2 ^ 120;  d : ↑(wval h l) - x * 2 ^ s * 2 ^ 120 ≤ ↑r
  have f0 : (0 : ℝ) < 2 ^ s := by positivity
  have e := div_mul_cancel₀ (r : ℝ) f0.ne'
  --> e : ↑r / 2 ^ s * 2 ^ s = ↑r
  have : (0 : ℝ) ≤ z * 2 ^ s := by positivity
  exact abs_le.2 ⟨le_of_mul_le_mul_right (by linarith) f0, le_of_mul_le_mul_right (by linarith) f0⟩

lemma Bl.add {a al ar b bl br s h l : ℕ} {x y : ℝ} (p : Bl a al ar x) (q : Bl b bl br (y * 2 ^ s))
    (e : wval h l = wval a al + HB.down b bl s) {r : ℕ} (hr : ar + br + b / 1152921504606846976 + 1 ≤ r) : Bl h l r (x + y) := by
  obtain ⟨p1, p2⟩ := abs_le.1 p
  --> p1 : -↑ar ≤ ↑(wval a al) - x * 2 ^ 120;  p2 : ↑(wval a al) - x * 2 ^ 120 ≤ ↑ar
  obtain ⟨q1, q2⟩ := abs_le.1 q.down
  --> q1 : -(↑br / 2 ^ s + ↑(b / 1152921504606846976) + 1) ≤ ↑(HB.down b bl s) - y * 2 ^ 120
  --> q2 : ↑(HB.down b bl s) - y * 2 ^ 120 ≤ ↑br / 2 ^ s + ↑(b / 1152921504606846976) + 1
  have : (br : ℝ) / 2 ^ s ≤ br := div_le_self (Nat.cast_nonneg _) (one_le_pow₀ one_le_two)
  generalize b / 1152921504606846976 = z at *
  --> z : ℕ;  hr : ar + br + z + 1 ≤ r;  q1 : -(↑br / 2 ^ s + ↑z + 1) ≤ ↑(HB.down b bl s) - y * 2 ^ 120
  --> q2 : ↑(HB.down b bl s) - y * 2 ^ 120 ≤ ↑br / 2 ^ s + ↑z + 1
  rify at hr
  --> hr : ↑ar + ↑br + ↑z + 1 ≤ ↑r
  rw [Bl, e, Nat.cast_add, abs_le]
  --> ⊢ -↑r ≤ ↑(wval a al) + ↑(HB.down b bl s) - (x + y) * 2 ^ 120 ∧ ↑(wval a al) + ↑(HB.down b bl s) - (x + y) * 2 ^ 120 ≤ ↑r
  constructor <;> linarith

lemma Fl.add {o a al ar ak b bl br bk : ℕ} {x y : ℝ} (p : Fl o a al ar ak x) (q : Fl o b bl br bk y) (k f l h r : ℕ)
    (e1 : k = min ak bk) (e2 : f = divisor (max ak bk - k)) (e3 : l = alo a al ak b bl bk f) (e4 : h = ahi a ak b bk l f)
    (e5 : r = arad a ar b br) : Fl o h l r k (x + y) := by
  rw [alo, ← dlo, ← dlo] at e3
  --> e3 : l = if ak ≤ bk then al % 1152921504606846976 + dlo b bl (bk - ak) f else bl % 1152921504606846976 + dlo a al (ak - bk) f
  rw [ahi, ← dhi, ← dhi] at e4
  --> e4 : h = (if ak ≤ bk then a + dhi b (bk - ak) f else b + dhi a (ak - bk) f) + l / 1152921504606846976
  rw [arad] at e5
  --> e5 : r = ar + br + (a / 1152921504606846976 + b / 1152921504606846976 + 1)
  constructor
  --> ⊢ Bl h l r ((x + y) * sc o k)
  by_cases c : ak ≤ bk
  --> c : ak ≤ bk
  · rw [if_pos c] at e3 e4
    --> e3 : l = al % 1152921504606846976 + dlo b bl (bk - ak) f
    --> e4 : h = a + dhi b (bk - ak) f + l / 1152921504606846976
    rw [min_eq_left c] at e1
    --> e1 : k = ak
    rw [max_eq_right c, e1] at e2
    --> e2 : f = divisor (bk - ak)
    rw [e1, add_mul]
    --> ⊢ Bl h l r (x * sc o ak + y * sc o ak)
    refine p.1.add (s := bk - ak) (b := b) (bl := bl) (br := br) (by rw [mul_assoc, ← sc_add, Nat.add_sub_cancel' c]; exact q.1) ?_ (by omega)
    --> ⊢ wval h l = wval a al + down b bl (bk - ak)
    rw [e4, wval_carry, e3, down, ← e2, wval]; /-> ⊢ (a + dhi b (bk - ak) f) * 1152921504606846976 + (al % 1152921504606846976 + dlo b bl (bk - ak) f) = a * 1152921504606846976 + al % 1152921504606846976 + (dhi b (bk - ak) f * 1152921504606846976 + dlo b bl (bk - ak) f) -/ ring
  --> c : ¬ak ≤ bk
  · rw [if_neg c] at e3 e4
    --> e3 : l = bl % 1152921504606846976 + dlo a al (ak - bk) f
    --> e4 : h = b + dhi a (ak - bk) f + l / 1152921504606846976
    have c := (not_le.1 c).le
    --> c : bk ≤ ak
    rw [min_eq_right c] at e1
    --> e1 : k = bk
    rw [max_eq_left c, e1] at e2
    --> e2 : f = divisor (ak - bk)
    rw [e1, add_comm, add_mul]
    --> ⊢ Bl h l r (y * sc o bk + x * sc o bk)
    refine q.1.add (s := ak - bk) (b := a) (bl := al) (br := ar) (by rw [mul_assoc, ← sc_add, Nat.add_sub_cancel' c]; exact p.1) ?_ (by omega)
    --> ⊢ wval h l = wval b bl + down a al (ak - bk)
    rw [e4, wval_carry, e3, down, ← e2, wval]; /-> ⊢ (b + dhi a (ak - bk) f) * 1152921504606846976 + (bl % 1152921504606846976 + dlo a al (ak - bk) f) = b * 1152921504606846976 + bl % 1152921504606846976 + (dhi a (ak - bk) f * 1152921504606846976 + dlo a al (ak - bk) f) -/ ring

lemma up_val (h l f : ℕ) : wval (uhi h l f (ulo l f)) (ulo l f) = wval h l * f := by
  rw [uhi, ← add_assoc, wval_carry, ulo, wval]
  --> ⊢ (h * f + l % 1152921504606846976 / 1073741824 * f / 1073741824) * 1152921504606846976 + (l % 1152921504606846976 / 1073741824 * f % 1073741824 * 1073741824 + l % 1152921504606846976 % 1073741824 * f) = (h * 1152921504606846976 + l % 1152921504606846976) * f
  generalize l % 1152921504606846976 = l
  --> ⊢ (h * f + l / 1073741824 * f / 1073741824) * 1152921504606846976 + (l / 1073741824 * f % 1073741824 * 1073741824 + l % 1073741824 * f) = (h * 1152921504606846976 + l) * f
  have a := Nat.div_add_mod l 1073741824
  --> a : 1073741824 * (l / 1073741824) + l % 1073741824 = l
  have b := Nat.div_add_mod (l / 1073741824 * f) 1073741824
  --> b : 1073741824 * (l / 1073741824 * f / 1073741824) + l / 1073741824 * f % 1073741824 = l / 1073741824 * f
  have := congrArg (· * f) a
  --> this : (1073741824 * (l / 1073741824) + l % 1073741824) * f = l * f
  linarith

lemma Bl.up {h l r : ℕ} {x : ℝ} (p : Bl h l r x) (f : ℕ) : Bl (uhi h l f (ulo l f)) (ulo l f) (r * f) (x * f) := by
  rw [Bl, up_val, Nat.cast_mul, Nat.cast_mul, mul_right_comm x, ← sub_mul, abs_mul, Nat.abs_cast]
  --> ⊢ |↑(wval h l) - x * 2 ^ 120| * ↑f ≤ ↑r * ↑f
  exact mul_le_mul_of_nonneg_right p (Nat.cast_nonneg _)

lemma Fl.up {o a al ar ak d' : ℕ} {x : ℝ} (p : Fl o a al ar ak x) (d f l h r k : ℕ) (_ : d = d') (e1 : f = two d)
    (e2 : l = ulo al f) (e3 : h = uhi a al f l) (e4 : r = ar * f) (e5 : k = ak + d) : Fl o h l r k x := by
  subst e2 e3 e4 e5
  --> ⊢ Fl o (uhi a al f (ulo al f)) (ulo al f) (ar * f) (ak + d) x
  exact ⟨by rw [sc_add, ← mul_assoc, show (2 : ℝ) ^ d = f by simp [e1, two]]; /-> ⊢ Bl (uhi a al f (ulo al f)) (ulo al f) (ar * f) (x * sc o ak * ↑f) -/ exact p.1.up f⟩

lemma newton {m y : ℝ} (y0 : 0 ≤ y) (y1 : y ≤ 1) (h : 0.9 ≤ m * y ^ 2) :
    |(√m)⁻¹ - y * (3 / 2 - m * (y ^ 2 / 2))| ≤ 2 * (1 / 2 - m * (y ^ 2 / 2)) ^ 2 := by
  have m0 : 0 < m := by by_contra k; /-> k : ¬0 < m  ⊢ False -/ nlinarith [sq_nonneg y]
  obtain ⟨t, t0, rfl⟩ : ∃ t, 0 < t ∧ m = t ^ 2 := ⟨√m, by positivity, (sq_sqrt m0.le).symm⟩
  --> ⊢ |(√(t ^ 2))⁻¹ - y * (3 / 2 - t ^ 2 * (y ^ 2 / 2))| ≤ 2 * (1 / 2 - t ^ 2 * (y ^ 2 / 2)) ^ 2
  have s : 0.9 ≤ t * y := le_of_sq_le_sq (by linarith) (by positivity)
  rw [sqrt_sq t0.le, show t⁻¹ - y * (3 / 2 - t ^ 2 * (y ^ 2 / 2)) = (1 - t * y) ^ 2 / 2 * ((2 + t * y) / t) by field_simp; /-> ⊢ 2 - t * y * (3 - t ^ 2 * y ^ 2) = (1 - t * y) ^ 2 * (2 + t * y) -/ ring,
    abs_of_nonneg (by positivity), show 2 * (1 / 2 - t ^ 2 * (y ^ 2 / 2)) ^ 2 = (1 - t * y) ^ 2 / 2 * (1 + t * y) ^ 2 by ring]
  --> ⊢ (1 - t * y) ^ 2 / 2 * ((2 + t * y) / t) ≤ (1 - t * y) ^ 2 / 2 * (1 + t * y) ^ 2
  gcongr
  --> ⊢ (2 + t * y) / t ≤ (1 + t * y) ^ 2
  rw [div_le_iff₀ t0]
  --> ⊢ 2 + t * y ≤ (1 + t * y) ^ 2 * t
  refine le_trans ?_ (mul_le_mul_of_nonneg_left (mul_le_of_le_one_right t0.le y1) (sq_nonneg _))
  --> ⊢ 2 + t * y ≤ (1 + t * y) ^ 2 * (t * y)
  generalize t * y = u at s
  --> u : ℝ;  s : 0.9 ≤ u  ⊢ 2 + u ≤ (1 + u) ^ 2 * u
  nlinarith [sq_nonneg (u - 0.9), pow_nonneg (sub_nonneg.2 s) 3]

lemma of_ite {p : Prop} [Decidable p] (h : (if p then 0 else 1 : ℕ) = 0) : p := by by_contra k; simp [k] at h

lemma Fl.rsqrt {oa a al ar ak : ℕ} {x : ℝ} (p : Fl oa a al ar ak x) (o : ℕ) (ho : oa + o + o = 4000) (g yl yh zl zh zr l bad h r k : ℕ)
    (e1 : yl = sqlo g) (e2 : yh = mhi (2 * g) g yl) (e3 : zl = mlo a al yh yl) (e4 : zh = mhi a yh zl) (e5 : zr = mrad a ar yh 0)
    (e6 : l = nlo g zh zl) (e7 : bad = nbad g zh zr ak) (e8 : h = nhi g zh l) (e9 : r = nrad zh zl zr) (e10 : k = 2000 - ak / 2)
    (ok : bad = 0) : Fl o h l r k (√x)⁻¹ := by
  rw [e7, nbad] at ok
  --> ok : (if 2 * g ≤ 1152921504606846976 ∧ 576460752303000000 ≤ zh ∧ zh ≤ 576460752304000000 ∧ zr ≤ 72057594037927936 ∧ ak % 2 = 0 ∧ ak ≤ 4000 then 0 else 1) = 0
  obtain ⟨g1, z1, z2, z3, k1, k2⟩ := of_ite ok
  --> g1 : 2 * g ≤ 1152921504606846976;  z1 : 576460752303000000 ≤ zh;  z2 : zh ≤ 576460752304000000
  --> z3 : zr ≤ 72057594037927936;  k1 : ak % 2 = 0;  k2 : ak ≤ 4000
  have s : (√x)⁻¹ * sc o k = (√(x * sc oa ak))⁻¹ := by
    have e : sc oa ak * sc o k * sc o k = 1 := by rw [← sc_mul, ← sc_mul, show ak + k + k = oa + o + o by omega, sc_self]
    rw [mul_assoc, ← sq] at e
    --> e : sc oa ak * sc o k ^ 2 = 1
    rw [sqrt_mul' _ (sc_pos _ _).le, mul_inv, eq_inv_of_mul_eq_one_left e, sqrt_inv, inv_inv, sqrt_sq (sc_pos _ _).le]
  obtain ⟨y, hy⟩ : ∃ y : ℝ, (g : ℝ) = y * 2 ^ 59 := ⟨g / 2 ^ 59, by field_simp⟩
  have q : Bl yh yl 0 (y ^ 2 / 2) := by
    rw [Bl, e2, mhi_eq, wval_carry, e1, sqlo, ← lw, (tp_lw _ _).1, Nat.cast_zero, abs_nonpos_iff]
    --> ⊢ ↑(2 * g * g) - y ^ 2 / 2 * 2 ^ 120 = 0
    push_cast; rw [hy]; /-> ⊢ 2 * (y * 2 ^ 59) * (y * 2 ^ 59) - y ^ 2 / 2 * 2 ^ 120 = 0 -/ ring
  have z := p.1.mul q
  --> z : Bl (mhi a yh (mlo a al yh yl)) (mlo a al yh yl) (mrad a ar yh 0) (x * sc oa ak * (y ^ 2 / 2))
  rw [← e3, ← e4, ← e5] at z
  --> z : Bl zh zl zr (x * sc oa ak * (y ^ 2 / 2))
  rw [nlo, ← lw, ← tp] at e6
  --> e6 : l = lw (2 * g) (1729382256910270463 - zh) + tp (2 * g) (1152921504606846975 - zl % 1152921504606846976)
  rw [nhi, ← tp] at e8
  --> e8 : h = tp (2 * g) (1729382256910270463 - zh) + l / 1152921504606846976
  simp only [nrad] at e9
  --> e9 : r = zr + (max (zh * 16 + zl % 1152921504606846976 / 72057594037927936) 9223372036854775808 - min (zh * 16 + zl % 1152921504606846976 / 72057594037927936) 9223372036854775808 + 2) * (max (zh * 16 + zl % 1152921504606846976 / 72057594037927936) 9223372036854775808 - min (zh * 16 + zl % 1152921504606846976 / 72057594037927936) 9223372036854775808 + 2) / 128 + 4
  have w : (1729382256910270463 - zh) * 1152921504606846976 + (1152921504606846975 - zl % 1152921504606846976) + wval zh zl + 1 = 3 * 2 ^ 119 := by
    clear * - z2; unfold wval; /-> ⊢ … + (zh * 1152921504606846976 + zl % 1152921504606846976) + 1 = 3 * 2 ^ 119 -/ omega
  generalize hn : max (zh * 16 + zl % 1152921504606846976 / 72057594037927936) 9223372036854775808 -
    min (zh * 16 + zl % 1152921504606846976 / 72057594037927936) 9223372036854775808 + 2 = n at e9
  --> n : ℕ
  --> hn : max (zh * 16 + zl % 1152921504606846976 / 72057594037927936) 9223372036854775808 - min (zh * 16 + zl % 1152921504606846976 / 72057594037927936) 9223372036854775808 + 2 = n
  --> e9 : r = zr + n * n / 128 + 4
  have d : 2 ^ 119 + zr ≤ wval zh zl + n * 2 ^ 56 ∧ wval zh zl + zr ≤ 2 ^ 119 + n * 2 ^ 56 ∧ n ≤ 100000000 := by
    clear * - z1 z2 z3 hn; unfold wval; /-> ⊢ 2 ^ 119 + zr ≤ zh * 1152921504606846976 + zl % 1152921504606846976 + n * 2 ^ 56 ∧ zh * 1152921504606846976 + zl % 1152921504606846976 + zr ≤ 2 ^ 119 + n * 2 ^ 56 ∧ n ≤ 100000000 -/ omega
  have hr : 128 * (zr + 3) + n * n ≤ 128 * r := by clear * - e9; omega
  generalize 1729382256910270463 - zh = wh at *
  --> wh : ℕ;  e6 : l = lw (2 * g) wh + tp (2 * g) (1152921504606846975 - zl % 1152921504606846976)
  --> e8 : h = tp (2 * g) wh + l / 1152921504606846976
  --> w : wh * 1152921504606846976 + (1152921504606846975 - zl % 1152921504606846976) + wval zh zl + 1 = 3 * 2 ^ 119
  generalize 1152921504606846975 - zl % 1152921504606846976 = wl at *
  --> wl : ℕ;  e6 : l = lw (2 * g) wh + tp (2 * g) wl
  --> w : wh * 1152921504606846976 + wl + wval zh zl + 1 = 3 * 2 ^ 119
  obtain ⟨d1, d2, d3⟩ := d
  --> d1 : 2 ^ 119 + zr ≤ wval zh zl + n * 2 ^ 56;  d2 : wval zh zl + zr ≤ 2 ^ 119 + n * 2 ^ 56
  --> d3 : n ≤ 100000000
  constructor
  --> ⊢ Bl h l r ((√x)⁻¹ * sc o k)
  rw [s, Bl, e8, wval_carry, e6]
  --> ⊢ |↑(tp (2 * g) wh * 1152921504606846976 + (lw (2 * g) wh + tp (2 * g) wl)) - (√(x * sc oa ak))⁻¹ * 2 ^ 120| ≤ ↑r
  generalize x * sc oa ak = m at z
  --> m : ℝ;  z : Bl zh zl zr (m * (y ^ 2 / 2))
  --> ⊢ |↑(tp (2 * g) wh * 1152921504606846976 + (lw (2 * g) wh + tp (2 * g) wl)) - (√m)⁻¹ * 2 ^ 120| ≤ ↑r
  obtain ⟨a1, -, -⟩ := tp_real (2 * g) wh
  --> a1 : ↑(tp (2 * g) wh) * 1152921504606846976 + ↑(lw (2 * g) wh) = ↑(2 * g) * ↑wh
  obtain ⟨b1, b2, b3⟩ := tp_real (2 * g) wl
  --> b1 : ↑(tp (2 * g) wl) * 1152921504606846976 + ↑(lw (2 * g) wl) = ↑(2 * g) * ↑wl
  --> b2 : 0 ≤ ↑(lw (2 * g) wl);  b3 : ↑(lw (2 * g) wl) ≤ 2 * 1152921504606846976
  clear * - a1 b1 b2 b3 d1 d2 d3 w z hy g1 hr
  rify at hr d1 d2 d3 w g1
  --> hr : 128 * (↑zr + 3) + ↑n * ↑n ≤ 128 * ↑r;  d1 : 2 ^ 119 + ↑zr ≤ ↑(wval zh zl) + ↑n * 2 ^ 56
  --> d2 : ↑(wval zh zl) + ↑zr ≤ 2 ^ 119 + ↑n * 2 ^ 56;  d3 : ↑n ≤ 100000000
  --> w : ↑wh * 1152921504606846976 + ↑wl + ↑(wval zh zl) + 1 = 3 * 2 ^ 119
  --> g1 : 2 * ↑g ≤ 1152921504606846976
  push_cast at a1 b1 ⊢
  --> a1 : ↑(tp (2 * g) wh) * 1152921504606846976 + ↑(lw (2 * g) wh) = 2 * ↑g * ↑wh
  --> b1 : ↑(tp (2 * g) wl) * 1152921504606846976 + ↑(lw (2 * g) wl) = 2 * ↑g * ↑wl
  --> ⊢ |↑(tp (2 * g) wh) * 1152921504606846976 + (↑(lw (2 * g) wh) + ↑(tp (2 * g) wl)) - (√m)⁻¹ * 2 ^ 120| ≤ ↑r
  rw [hy] at a1 b1
  --> a1 : ↑(tp (2 * g) wh) * 1152921504606846976 + ↑(lw (2 * g) wh) = 2 * (y * 2 ^ 59) * ↑wh
  --> b1 : ↑(tp (2 * g) wl) * 1152921504606846976 + ↑(lw (2 * g) wl) = 2 * (y * 2 ^ 59) * ↑wl
  have y0 : 0 ≤ y := by linarith [Nat.cast_nonneg (α := ℝ) g]
  have y1 : y ≤ 1 := by linarith
  obtain ⟨z1, z2⟩ := abs_le.1 z
  --> z1 : -↑zr ≤ ↑(wval zh zl) - m * (y ^ 2 / 2) * 2 ^ 120
  --> z2 : ↑(wval zh zl) - m * (y ^ 2 / 2) * 2 ^ 120 ≤ ↑zr
  obtain ⟨n1, n2⟩ := abs_le.1 (newton (m := m) y0 y1 (by linarith))
  --> n1 : -(2 * (1 / 2 - m * (y ^ 2 / 2)) ^ 2) ≤ (√m)⁻¹ - y * (3 / 2 - m * (y ^ 2 / 2))
  --> n2 : (√m)⁻¹ - y * (3 / 2 - m * (y ^ 2 / 2)) ≤ 2 * (1 / 2 - m * (y ^ 2 / 2)) ^ 2
  have n3 : (1 / 2 - m * (y ^ 2 / 2)) ^ 2 ≤ (n / 2 ^ 64) ^ 2 := sq_le_sq' (by linarith) (by linarith)
  have u1 := mul_le_mul_of_nonneg_left z1 y0
  --> u1 : y * -↑zr ≤ y * (↑(wval zh zl) - m * (y ^ 2 / 2) * 2 ^ 120)
  have u2 := mul_le_mul_of_nonneg_left z2 y0
  --> u2 : y * (↑(wval zh zl) - m * (y ^ 2 / 2) * 2 ^ 120) ≤ y * ↑zr
  have u3 := mul_le_mul_of_nonneg_right y1 (Nat.cast_nonneg zr)
  --> u3 : y * ↑zr ≤ 1 * ↑zr
  have u4 := congrArg (y * ·) w
  --> u4 : y * (↑wh * 1152921504606846976 + ↑wl + ↑(wval zh zl) + 1) = y * (3 * 2 ^ 119)
  rw [abs_le]
  --> ⊢ -↑r ≤ … ∧ ↑(tp (2 * g) wh) * 1152921504606846976 + (↑(lw (2 * g) wh) + ↑(tp (2 * g) wl)) - (√m)⁻¹ * 2 ^ 120 ≤ ↑r
  constructor <;> linarith only [a1, b1, b2, b3, y0, y1, n1, n2, n3, u1, u2, u3, u4, hr]

def frac (m : ℕ) (τ : ℝ) : ℝ := (node m - τ) / width m
structure Cell (m h l r : ℕ) (τ : ℝ) : Prop where
  m1 : m < nf
  m2 : m < 16777216
  r1 : r ≤ 1152921504606846976
  h1 : h + 2 ≤ 1152921504606846976
  x0 : 0 ≤ frac m τ
  x1 : frac m τ ≤ 1
  ball : Bl h l r (frac m τ)

lemma Fl.cell {a al ar ak m' : ℕ} {x : ℝ} (p : Fl 7000 a al ar ak x) (d f m top dl l h r bad : ℕ) (e1 : f = two d) (_ : m = m')
    (e2 : top = ctop m f) (e3 : dl = 1152921504606846975 - al % 1152921504606846976) (e4 : l = ulo dl f) (e5 : h = uhi (top - 1 - a) dl f l)
    (e6 : r = (ar + 1) * f) (e7 : bad = cbad a ak d m top h r) (ok : bad = 0) : Cell m h l r x := by
  rw [e7, cbad] at ok
  --> ok : (if m < nf ∧ m < 16777216 ∧ d ≤ 60 ∧ m / 1024 + ak + d = 7000 + octave ∧ a < top ∧ 1 ≤ h ∧ h + 2 ≤ 1152921504606846976 ∧ r ≤ 1152921504606846976 then 0 else 1) = 0
  obtain ⟨m1, m2, d1, k, t, h0, h1, r1⟩ := of_ite ok
  --> m1 : m < nf;  m2 : m < 16777216;  d1 : d ≤ 60;  k : m / 1024 + ak + d = 7000 + octave;  t : a < top
  --> h0 : 1 ≤ h;  h1 : h + 2 ≤ 1152921504606846976;  r1 : r ≤ 1152921504606846976
  have v : wval (top - 1 - a) dl + wval a al + 1 = top * 1152921504606846976 := by clear * - t e3; unfold wval; /-> ⊢ (top - 1 - a) * 1152921504606846976 + dl % 1152921504606846976 + (a * 1152921504606846976 + al % 1152921504606846976) + 1 = top * 1152921504606846976 -/ omega
  generalize top - 1 - a = b at *
  --> b : ℕ;  e5 : h = uhi b dl f l;  v : wval b dl + wval a al + 1 = top * 1152921504606846976
  have q : Bl b dl (ar + 1) (top / 1152921504606846976 - x * sc 7000 ak) := by
    rify at v
    --> v : ↑(wval b dl) + ↑(wval a al) + 1 = ↑top * 1152921504606846976
    obtain ⟨p1, p2⟩ := abs_le.1 p.1
    --> p1 : -↑ar ≤ ↑(wval a al) - x * sc 7000 ak * 2 ^ 120
    --> p2 : ↑(wval a al) - x * sc 7000 ak * 2 ^ 120 ≤ ↑ar
    rw [Bl, abs_le]; push_cast
    --> ⊢ -(↑ar + 1) ≤ ↑(wval b dl) - … * 2 ^ 120 ∧ ↑(wval b dl) - (↑top / 1152921504606846976 - x * sc 7000 ak) * 2 ^ 120 ≤ ↑ar + 1
    constructor <;> linarith only [v, p1, p2]
  have tf : (top : ℝ) * f = (1025 + m % 1024 : ℕ) * 1152921504606846976 := by
    have : top * f = (1025 + m % 1024) * 1152921504606846976 := by rw [e2, ctop, mul_assoc, e1, two, two_dvd d1]
    exact_mod_cast this
  have w : sc 7000 ak * f * width m = 1 := by
    rw [show width m = sc octave (m / 1024) by rw [sc, width], e1, two, Nat.cast_pow, Nat.cast_ofNat, ← sc_add, ← sc_mul,
      show ak + d + m / 1024 = 7000 + octave by omega, sc_self]
  have fr : frac m x = (top / 1152921504606846976 - x * sc 7000 ak) * f := by
    rw [frac, div_eq_iff (width_pos m).ne', node]
    --> ⊢ ↑(1025 + m % 1024) * width m - x = (↑top / 1152921504606846976 - x * sc 7000 ak) * ↑f * width m
    linear_combination x * w - width m / 1152921504606846976 * tf
  have u := q.up f
  --> u : Bl (uhi b dl f (ulo dl f)) (ulo dl f) ((ar + 1) * f) ((↑top / 1152921504606846976 - x * sc 7000 ak) * ↑f)
  rw [← e4, ← e5, ← e6, ← fr] at u
  --> u : Bl h l r (frac m x)
  obtain ⟨u1, u2⟩ := abs_le.1 u
  --> u1 : -↑r ≤ ↑(wval h l) - frac m x * 2 ^ 120;  u2 : ↑(wval h l) - frac m x * 2 ^ 120 ≤ ↑r
  obtain ⟨n1, n2⟩ : r ≤ wval h l ∧ wval h l + r ≤ 2 ^ 120 := by clear * - h0 h1 r1; unfold wval; /-> ⊢ r ≤ h * 1152921504606846976 + l % 1152921504606846976 ∧ h * 1152921504606846976 + l % 1152921504606846976 + r ≤ 2 ^ 120 -/ omega
  rify at n1 n2
  --> n1 : ↑r ≤ ↑(wval h l);  n2 : ↑(wval h l) + ↑r ≤ 2 ^ 120
  exact ⟨m1, m2, r1, h1, by linarith only [u2, n1], by linarith only [u1, n2], u⟩

def hor (i : ℕ) (x : ℝ) (n : ℕ) : ℝ := ∑ k ∈ Finset.range (13 - n), scaled i (n + k) * x ^ k

lemma hor_step (i : ℕ) (x : ℝ) {n : ℕ} (h : n < 13) : hor i x n = scaled i n + x * hor i x (n + 1) := by
  rw [hor, hor, show 13 - n = 13 - (n + 1) + 1 by omega, Finset.sum_range_succ', Finset.mul_sum, add_comm]
  --> ⊢ scaled i (n + 0) * x ^ 0 + ∑ k ∈ Finset.range (13 - (n + 1)), scaled i (n + (k + 1)) * x ^ (k + 1) = scaled i n + ∑ i_1 ∈ Finset.range (13 - (n + 1)), x * (scaled i (n + 1 + i_1) * x ^ i_1)
  exact congrArg₂ _ (by simp) (Finset.sum_congr rfl fun k _ => by rw [add_right_comm n, add_assoc]; /-> k : ℕ;  x✝ : k ∈ Finset.range (13 - (n + 1))  ⊢ scaled i (n + (k + 1)) * x ^ (k + 1) = x * (scaled i (n + (k + 1)) * x ^ k) -/ ring)

lemma word_fact (F : Facts) {m t n : ℕ} (hm : m < nf) (ht : t < 2) (hn : n < 13) :
    |(if n < 6 then (words ((m * 2 + t) * 20 + (n + 13)) : ℝ) * 1152921504606846976 else 0) + words ((m * 2 + t) * 20 + n) - scaled (m * 2 + t) n * 2 ^ 120| ≤ 1 ∧
      |scaled (m * 2 + t) n| ≤ limit (m * 2 + t) n := by
  obtain ⟨-, -, -, -, -, -, -, -, -, -, -, -, a, -⟩ := F
  --> a : ∀ i < nf * 2, ∀ n < 13, |(if n < 6 then ↑(words (i * 20 + (n + 13))) * 1152921504606846976 else 0) + ↑(words (i * 20 + n)) - scaled i n * 2 ^ 120| ≤ 1 ∧ |scaled i n| ≤ limit i n
  exact a _ (by omega) n hn

lemma abs_step {c x p a b : ℝ} (x0 : 0 ≤ x) (x1 : x ≤ 1) (h1 : |c| ≤ a) (h2 : |p| ≤ b) : |c + x * p| ≤ a + b :=
  (abs_add_le _ _).trans (add_le_add h1 (by rw [abs_mul, abs_of_nonneg x0]; /-> ⊢ x * |p| ≤ b -/ exact (mul_le_of_le_one_left (abs_nonneg _) x1).trans h2))

lemma Cell.small (F : Facts) {m h l r t : ℕ} {τ : ℝ} (C : Cell m h l r τ) (ht : t < 2) (n : ℕ) {q : ℕ} {a b : ℝ}
    (H : |q - hor (m * 2 + t) (frac m τ) (n + 1) * 2 ^ 120| ≤ a ∧ |hor (m * 2 + t) (frac m τ) (n + 1)| ≤ b) (hn : ¬n < 6 ∧ n < 13 ∧ b ≤ 1e-18) :
    |(words ((m * 2 + t) * 20 + n) + tp h q : ℕ) - hor (m * 2 + t) (frac m τ) n * 2 ^ 120| ≤ a + 6 ∧
      |hor (m * 2 + t) (frac m τ) n| ≤ limit (m * 2 + t) n + b := by
  obtain ⟨w1, w2⟩ := word_fact F C.m1 ht hn.2.1
  --> w1 : |(if n < 6 then ↑(words ((m * 2 + t) * 20 + (n + 13))) * 1152921504606846976 else 0) + ↑(words ((m * 2 + t) * 20 + n)) - scaled (m * 2 + t) n * 2 ^ 120| ≤ 1
  --> w2 : |scaled (m * 2 + t) n| ≤ limit (m * 2 + t) n
  rw [hor_step _ _ hn.2.1]
  --> ⊢ |… - (scaled (m * 2 + t) n + frac m τ * hor (m * 2 + t) (frac m τ) (n + 1)) * 2 ^ 120| ≤ a + 6 ∧ |scaled (m * 2 + t) n + frac m τ * hor (m * 2 + t) (frac m τ) (n + 1)| ≤ limit (m * 2 + t) n + b
  refine ⟨?_, abs_step C.x0 C.x1 w2 H.2⟩
  --> ⊢ |↑(words ((m * 2 + t) * 20 + n) + tp h q) - (scaled (m * 2 + t) n + frac m τ * hor (m * 2 + t) (frac m τ) (n + 1)) * 2 ^ 120| ≤ a + 6
  rw [if_neg hn.1] at w1
  --> w1 : |0 + ↑(words ((m * 2 + t) * 20 + n)) - scaled (m * 2 + t) n * 2 ^ 120| ≤ 1
  obtain ⟨w3, w4⟩ := abs_le.1 w1
  --> w3 : -1 ≤ 0 + ↑(words ((m * 2 + t) * 20 + n)) - scaled (m * 2 + t) n * 2 ^ 120
  --> w4 : 0 + ↑(words ((m * 2 + t) * 20 + n)) - scaled (m * 2 + t) n * 2 ^ 120 ≤ 1
  obtain ⟨b1, b2⟩ := abs_le.1 C.ball
  --> b1 : -↑r ≤ ↑(wval h l) - frac m τ * 2 ^ 120;  b2 : ↑(wval h l) - frac m τ * 2 ^ 120 ≤ ↑r
  rw [wval_real] at b1 b2
  --> b1 : -↑r ≤ ↑h * 1152921504606846976 + ↑(l % 1152921504606846976) - frac m τ * 2 ^ 120
  --> b2 : ↑h * 1152921504606846976 + ↑(l % 1152921504606846976) - frac m τ * 2 ^ 120 ≤ ↑r
  have r1 := C.r1; have h1 := C.h1
  --> r1 : r ≤ 1152921504606846976;  h1 : h + 2 ≤ 1152921504606846976
  rify at r1 h1
  --> r1 : ↑r ≤ 1152921504606846976;  h1 : ↑h + 2 ≤ 1152921504606846976
  obtain ⟨e1, e2⟩ := abs_le.1 (prod_err (v := h * 1152921504606846976) (x := frac m τ * 2 ^ 120) (a := 2 * 1152921504606846976) (c := 2 ^ 120) (d := 1e-18 * 2 ^ 120)
    (abs_le.2 ⟨by linarith [low_le l], by linarith [Nat.cast_nonneg (α := ℝ) (l % 1152921504606846976)]⟩) H.1
    (by rw [abs_of_nonneg (by positivity)]; linarith) (by rw [abs_mul, abs_pow, abs_two]; /-> ⊢ |hor (m * 2 + t) (frac m τ) (n + 1)| * 2 ^ 120 ≤ 1e-18 * 2 ^ 120 -/ linarith [H.2, hn.2.2]))
  --> e1 : -(2 ^ 120 * a + 1e-18 * 2 ^ 120 * (2 * 1152921504606846976)) ≤ ↑h * 1152921504606846976 * ↑q - frac m τ * 2 ^ 120 * (hor (m * 2 + t) (frac m τ) (n + 1) * 2 ^ 120)
  --> e2 : ↑h * 1152921504606846976 * ↑q - frac m τ * 2 ^ 120 * (hor (m * 2 + t) (frac m τ) (n + 1) * 2 ^ 120) ≤ 2 ^ 120 * a + 1e-18 * 2 ^ 120 * (2 * 1152921504606846976)
  obtain ⟨t1, t2, t3⟩ := tp_real h q
  --> t1 : ↑(tp h q) * 1152921504606846976 + ↑(lw h q) = ↑h * ↑q;  t2 : 0 ≤ ↑(lw h q)
  --> t3 : ↑(lw h q) ≤ 2 * 1152921504606846976
  rw [Nat.cast_add, abs_le]
  --> ⊢ -(a + 6) ≤ ↑(words ((m * 2 + t) * 20 + n)) + ↑(tp h q) - … ∧ ↑(words ((m * 2 + t) * 20 + n)) + ↑(tp h q) - (scaled (m * 2 + t) n + frac m τ * hor (m * 2 + t) (frac m τ) (n + 1)) * 2 ^ 120 ≤ a + 6
  constructor <;> linarith only [w3, w4, e1, e2, t1, t2, t3]

structure Horner (m h l r : ℕ) (τ : ℝ) (t p n ph pl : ℕ) : Prop where
  cell : Cell m h l r τ
  ht : t < 2
  hp : p = (m * 2 + t) * 20
  err : |wval ph pl - hor (m * 2 + t) (frac m τ) n * 2 ^ 120| ≤ 78 - 6 * n +
    (if n = 0 then Numerics.slope (m * 2 + t) + 9e-6 else if n = 1 then 4e-6 else 1e-7 * (6 - n : ℝ)) * r
  size : |hor (m * 2 + t) (frac m τ) n| ≤ if n = 0 then 0.51 else if n = 1 then Numerics.slope (m * 2 + t) + 4e-6 else
    if n = 2 then 3.1e-6 else 1e-8 * (8 - n : ℝ)

lemma Cell.tail (F : Facts) {m h l r : ℕ} {τ : ℝ} (C : Cell m h l r τ) (t : ℕ) (ht : t < 2) (p w6 w7 w8 w9 w10 w11 w12 pl ph : ℕ)
    (e0 : p = (m % 16777216 * 2 + t) * 20) (e6 : w6 = words (p + 6)) (e7 : w7 = words (p + 7)) (e8 : w8 = words (p + 8))
    (e9 : w9 = words (p + 9)) (e10 : w10 = words (p + 10)) (e11 : w11 = words (p + 11)) (e12 : w12 = words (p + 12))
    (e1 : pl = Numerics.tail h w6 w7 w8 w9 w10 w11 w12) (e2 : ph = pl / 1152921504606846976) : Horner m h l r τ t p 6 ph pl := by
  rw [Nat.mod_eq_of_lt C.m2] at e0
  --> e0 : p = (m * 2 + t) * 20
  have s11 := word_fact F C.m1 ht (n := 12) (by omega)
  --> s11 : |(if 12 < 6 then ↑(words ((m * 2 + t) * 20 + (12 + 13))) * 1152921504606846976 else 0) + ↑(words ((m * 2 + t) * 20 + 12)) - scaled (m * 2 + t) 12 * 2 ^ 120| ≤ 1 ∧ |scaled (m * 2 + t) 12| ≤ limit (m * 2 + t) 12
  rw [if_neg (by omega), zero_add, show scaled (m * 2 + t) 12 = hor (m * 2 + t) (frac m τ) 12 by simp [hor]] at s11
  --> s11 : |↑(words ((m * 2 + t) * 20 + 12)) - hor (m * 2 + t) (frac m τ) 12 * 2 ^ 120| ≤ 1 ∧ |hor (m * 2 + t) (frac m τ) 12| ≤ limit (m * 2 + t) 12
  have s := C.small F ht 6 (C.small F ht 7 (C.small F ht 8 (C.small F ht 9 (C.small F ht 10 (C.small F ht 11 s11 (by norm_num [limit])) (by norm_num [limit]))
    (by norm_num [limit])) (by norm_num [limit])) (by norm_num [limit])) (by norm_num [limit])
  have v : wval ph pl = w6 + tp h (w7 + tp h (w8 + tp h (w9 + tp h (w10 + tp h (w11 + tp h w12))))) := by
    rw [wval, e2, Nat.div_add_mod', e1]; /-> ⊢ Numerics.tail h w6 w7 w8 w9 w10 w11 w12 = … -/ simp only [Numerics.tail, tp]
  rw [← e0, ← e6, ← e7, ← e8, ← e9, ← e10, ← e11, ← e12, ← v] at s
  --> s : |↑(wval ph pl) - hor (m * 2 + t) (frac m τ) 6 * 2 ^ 120| ≤ 1 + 6 + 6 + 6 + 6 + 6 + 6 ∧ |hor (m * 2 + t) (frac m τ) 6| ≤ limit (m * 2 + t) 6 + (limit (m * 2 + t) 7 + (limit (m * 2 + t) 8 + (limit (m * 2 + t) 9 + (limit (m * 2 + t) 10 + (limit (m * 2 + t) 11 + limit (m * 2 + t) 12)))))
  exact ⟨C, ht, e0, s.1.trans (by norm_num), s.2.trans (by norm_num [limit])⟩

lemma Horner.step (F : Facts) {m h l r t p n' qh ql : ℕ} {τ : ℝ} (H : Horner m h l r τ t p n' qh ql) (n n2 : ℕ)
    (hn : n' = n + 1 ∧ n2 = n + 13 ∧ n < 6) (pl ph : ℕ) (e1 : pl = hlo h l qh ql (words (p + n)))
    (e2 : ph = hhi h qh pl (words (p + n2))) : Horner m h l r τ t p n ph pl := by
  obtain ⟨rfl, rfl, hn⟩ := hn
  --> H : Horner m h l r τ t p (n + 1) qh ql;  hn : n < 6;  e2 : ph = hhi h qh pl (words (p + (n + 13)))
  obtain ⟨C, ht, hp, err, size⟩ := H
  --> C : Cell m h l r τ;  ht : t < 2;  hp : p = (m * 2 + t) * 20
  --> err : |↑(wval qh ql) - hor (m * 2 + t) (frac m τ) (n + 1) * 2 ^ 120| ≤ 78 - 6 * ↑(n + 1) + (if n + 1 = 0 then Numerics.slope (m * 2 + t) + 9e-6 else if n + 1 = 1 then 4e-6 else 1e-7 * (6 - ↑(n + 1))) * ↑r
  --> size : |hor (m * 2 + t) (frac m τ) (n + 1)| ≤ if n + 1 = 0 then 0.51 else if n + 1 = 1 then Numerics.slope (m * 2 + t) + 4e-6 else if n + 1 = 2 then 31e-7 else 1e-8 * (8 - ↑(n + 1))
  obtain ⟨w1, w2⟩ := word_fact F C.m1 ht (n := n) (by omega)
  --> w1 : |(if n < 6 then ↑(words ((m * 2 + t) * 20 + (n + 13))) * 1152921504606846976 else 0) + ↑(words ((m * 2 + t) * 20 + n)) - scaled (m * 2 + t) n * 2 ^ 120| ≤ 1
  --> w2 : |scaled (m * 2 + t) n| ≤ limit (m * 2 + t) n
  refine ⟨C, ht, hp, ?_, ?_⟩ <;> rw [hor_step _ _ (by omega)]
  --> ⊢ |↑(wval ph pl) - (scaled (m * 2 + t) n + frac m τ * hor (m * 2 + t) (frac m τ) (n + 1)) * 2 ^ 120| ≤ 78 - 6 * ↑n + (if n = 0 then Numerics.slope (m * 2 + t) + 9e-6 else if n = 1 then 4e-6 else 1e-7 * (6 - ↑n)) * ↑r
  · rw [hlo, ← mlo] at e1
    --> e1 : pl = mlo h l qh ql + words (p + n)
    rw [hhi, ← tp, add_right_comm] at e2
    --> e2 : ph = tp h qh + words (p + (n + 13)) + pl / 1152921504606846976
    rw [if_pos hn, ← hp] at w1
    --> w1 : |↑(words (p + (n + 13))) * 1152921504606846976 + ↑(words (p + n)) - scaled (m * 2 + t) n * 2 ^ 120| ≤ 1
    obtain ⟨w3, w4⟩ := abs_le.1 w1
    --> w3 : -1 ≤ ↑(words (p + (n + 13))) * 1152921504606846976 + ↑(words (p + n)) - scaled (m * 2 + t) n * 2 ^ 120
    --> w4 : ↑(words (p + (n + 13))) * 1152921504606846976 + ↑(words (p + n)) - scaled (m * 2 + t) n * 2 ^ 120 ≤ 1
    have v : wval h l ≤ 2 ^ 120 := by have := C.h1; clear * - this; unfold wval; /-> this : h + 2 ≤ 1152921504606846976  ⊢ h * 1152921504606846976 + l % 1152921504606846976 ≤ 2 ^ 120 -/ omega
    obtain ⟨a1, a2⟩ := abs_le.1 (prod_err C.ball err (c := 2 ^ 120) (by rw [Nat.abs_cast]; /-> ⊢ ↑(wval h l) ≤ 2 ^ 120 -/ exact_mod_cast v)
      ((abs_mul _ _).trans_le (mul_le_mul_of_nonneg_right size (abs_nonneg _))))
    --> a1 : -(2 ^ 120 * (78 - 6 * ↑(n + 1) + (if n + 1 = 0 then Numerics.slope (m * 2 + t) + 9e-6 else if n + 1 = 1 then 4e-6 else 1e-7 * (6 - ↑(n + 1))) * ↑r) + (if n + 1 = 0 then 0.51 else if n + 1 = 1 then Numerics.slope (m * 2 + t) + 4e-6 else if n + 1 = 2 then 31e-7 else 1e-8 * (8 - ↑(n + 1))) * |2 ^ 120| * ↑r) ≤ ↑(wval h l) * ↑(wval qh ql) - frac m τ * 2 ^ 120 * (hor (m * 2 + t) (frac m τ) (n + 1) * 2 ^ 120)
    --> a2 : ↑(wval h l) * ↑(wval qh ql) - frac m τ * 2 ^ 120 * (hor (m * 2 + t) (frac m τ) (n + 1) * 2 ^ 120) ≤ 2 ^ 120 * (78 - 6 * ↑(n + 1) + (if n + 1 = 0 then Numerics.slope (m * 2 + t) + 9e-6 else if n + 1 = 1 then 4e-6 else 1e-7 * (6 - ↑(n + 1))) * ↑r) + (if n + 1 = 0 then 0.51 else if n + 1 = 1 then Numerics.slope (m * 2 + t) + 4e-6 else if n + 1 = 2 then 31e-7 else 1e-8 * (8 - ↑(n + 1))) * |2 ^ 120| * ↑r
    obtain ⟨m1, m2⟩ := abs_le.1 (mul_val h l qh ql)
    --> m1 : -5 ≤ ↑(tp h qh) * 1152921504606846976 + ↑(mlo h l qh ql) - ↑(wval h l) * ↑(wval qh ql) / 2 ^ 120
    --> m2 : ↑(tp h qh) * 1152921504606846976 + ↑(mlo h l qh ql) - ↑(wval h l) * ↑(wval qh ql) / 2 ^ 120 ≤ 5
    rw [e2, wval_carry, e1, abs_le]
    rw [abs_pow, abs_two] at a1 a2
    --> a1 : -(… + … * 2 ^ 120 * ↑r) ≤ …;  a2 : … ≤ … + … * 2 ^ 120 * ↑r  ⊢ (long)
    have r0 := Nat.cast_nonneg (α := ℝ) r
    --> r0 : 0 ≤ ↑r  ⊢ (long)
    generalize hor (m * 2 + t) (frac m τ) (n + 1) = P at a1 a2
    --> P : ℝ;  a1 : … ≤ ↑(wval h l) * ↑(wval qh ql) - frac m τ * 2 ^ 120 * (P * 2 ^ 120)
    --> a2 : ↑(wval h l) * ↑(wval qh ql) - frac m τ * 2 ^ 120 * (P * 2 ^ 120) ≤ …  ⊢ (long)
    generalize words (p + n) = c0, words (p + (n + 13)) = c1, scaled (m * 2 + t) n = c at w3 w4
    --> c0 c1 : ℕ;  c : ℝ;  w3 : -1 ≤ ↑c1 * 1152921504606846976 + ↑c0 - c * 2 ^ 120
    --> w4 : ↑c1 * 1152921504606846976 + ↑c0 - c * 2 ^ 120 ≤ 1
    --> ⊢ -(78 - 6 * ↑n + …) ≤ ↑((tp h qh + c1) * 1152921504606846976 + (mlo h l qh ql + c0)) - (c + frac m τ * P) * 2 ^ 120 ∧ ↑((tp h qh + c1) * 1152921504606846976 + (mlo h l qh ql + c0)) - (c + frac m τ * P) * 2 ^ 120 ≤ 78 - 6 * ↑n + (if n = 0 then Numerics.slope (m * 2 + t) + 9e-6 else if n = 1 then 4e-6 else 1e-7 * (6 - ↑n)) * ↑r
    clear * - a1 a2 w3 w4 m1 m2 r0 hn
    interval_cases n <;> simp only [Nat.reduceAdd, Nat.reduceEqDiff, ↓reduceIte, one_ne_zero, OfNat.ofNat_ne_zero] at a1 a2 ⊢ <;>
      push_cast at a1 a2 ⊢ <;> constructor <;> linarith
  --> ⊢ |scaled (m * 2 + t) n + frac m τ * hor (m * 2 + t) (frac m τ) (n + 1)| ≤ if n = 0 then 0.51 else if n = 1 then Numerics.slope (m * 2 + t) + 4e-6 else if n = 2 then 31e-7 else 1e-8 * (8 - ↑n)
  · refine (abs_step C.x0 C.x1 w2 size).trans ?_
    --> ⊢ (limit (m * 2 + t) n + if n + 1 = 0 then 0.51 else if n + 1 = 1 then Numerics.slope (m * 2 + t) + 4e-6 else if n + 1 = 2 then 31e-7 else 1e-8 * (8 - ↑(n + 1))) ≤ …
    clear * - hn
    have : Numerics.slope (m * 2 + t) ≤ 0.0015 := min_le_right _ _
    interval_cases n <;> norm_num [limit]
    --> hn : 0 < 6  ⊢ 1 / 2 + (Numerics.slope (m * 2 + t) + 1 / 250000) ≤ 51 / 100
    linarith

lemma Horner.done (F : Facts) {m h l r t p ph pl : ℕ} {τ : ℝ} (H : Horner m h l r τ t p 0 ph pl) (last pr k : ℕ)
    (e0 : last = words (p + 19)) (e1 : pr = Numerics.hrad r last) (e2 : k = last % 4096) : Fl 1000 ph pl pr k (Mom (om t) 0 τ) := by
  rw [e0] at e2
  --> e2 : k = words (p + 19) % 4096
  obtain ⟨-, -, -, -, -, ⟨d0, d1, d2⟩, -⟩ := id F
  --> d0 : 0 ≤ Numerics.delta0;  d1 : Numerics.delta0 + 6e-36 ≤ ↑ulps / 2 ^ 120;  d2 : ulps ≤ 1000000000000
  obtain ⟨C, ht, hp, err, size⟩ := H
  --> C : Cell m h l r τ;  ht : t < 2;  hp : p = (m * 2 + t) * 20
  --> err : |↑(wval ph pl) - hor (m * 2 + t) (frac m τ) 0 * 2 ^ 120| ≤ 78 - 6 * ↑0 + (if 0 = 0 then Numerics.slope (m * 2 + t) + 9e-6 else if 0 = 1 then 4e-6 else 1e-7 * (6 - ↑0)) * ↑r
  --> size : |hor (m * 2 + t) (frac m τ) 0| ≤ if 0 = 0 then 0.51 else if 0 = 1 then Numerics.slope (m * 2 + t) + 4e-6 else if 0 = 2 then 31e-7 else 1e-8 * (8 - ↑0)
  have N := poly_near F C.m1 ht C.x0 C.x1
  --> N : Near (Numerics.delta0 + 6e-36) (Mom (om t) 0 (node m - frac m τ * width m)) (∑ n ∈ Finset.range 13, Numerics.co (m * 2 + t) n * frac m τ ^ n)
  rw [show node m - frac m τ * width m = τ by rw [frac, div_mul_cancel₀ _ (width_pos m).ne', sub_sub_cancel]] at N
  --> N : Near (Numerics.delta0 + 6e-36) (Mom (om t) 0 τ) …
  have s := sc_pos 1000 k
  --> s : 0 < sc 1000 k
  have M0 := mul_nonneg ((om_adm t).nonneg 0 τ) s.le
  --> M0 : 0 ≤ Mom (om t) 0 τ * sc 1000 k
  have N2 : |hor (m * 2 + t) (frac m τ) 0 - Mom (om t) 0 τ * sc 1000 k| ≤ ulps / 2 ^ 120 * (Mom (om t) 0 τ * sc 1000 k) := by
    refine le_trans ?_ (mul_le_mul_of_nonneg_right d1 M0)
    --> ⊢ … ≤ (Numerics.delta0 + 6e-36) * (Mom (om t) 0 τ * sc 1000 k)
    simp only [hor, scaled, ← hp, ← e2, unit_sc, zero_add, Nat.sub_zero, mul_right_comm _ (sc _ _), ← Finset.sum_mul]
    --> ⊢ |(∑ i ∈ Finset.range 13, Numerics.co (m * 2 + t) i * frac m τ ^ i) * sc 1000 k - Mom (om t) 0 τ * sc 1000 k| ≤ …
    rw [← sub_mul, abs_mul, abs_of_pos s, ← mul_assoc]
    --> ⊢ |∑ i ∈ Finset.range 13, … - Mom (om t) 0 τ| * sc 1000 k ≤ (Numerics.delta0 + 6e-36) * Mom (om t) 0 τ * sc 1000 k
    exact mul_le_mul_of_nonneg_right N s.le
  constructor
  --> ⊢ Bl ph pl pr (Mom (om t) 0 τ * sc 1000 k)
  generalize Mom (om t) 0 τ * sc 1000 k = y at *
  --> y : ℝ;  M0 : 0 ≤ y;  N2 : |hor (m * 2 + t) (frac m τ) 0 - y| ≤ ↑ulps / 2 ^ 120 * y  ⊢ Bl ph pl pr y
  rw [if_pos rfl] at err size
  --> err : … ≤ 78 - 6 * ↑0 + (Numerics.slope (m * 2 + t) + 9e-6) * ↑r
  --> size : |hor (m * 2 + t) (frac m τ) 0| ≤ 0.51
  have e : r * (last / 4096 + 10) + 1048576 * (79 + ulps) ≤ 1048576 * pr := by rw [e1, Numerics.hrad]; clear * -; /-> ⊢ r * (last / 4096 + 10) + 1048576 * (79 + ulps) ≤ 1048576 * (r * (last / 4096 + 10) / 1048576 + 80 + ulps) -/ omega
  have sl : Numerics.slope (m * 2 + t) ≤ (last / 4096 : ℕ) / 1048576 := by rw [e0, hp]; /-> ⊢ Numerics.slope (m * 2 + t) ≤ ↑(words ((m * 2 + t) * 20 + 19) / 4096) / 1048576 -/ exact min_le_left _ _
  have := mul_le_mul_of_nonneg_right sl (Nat.cast_nonneg r)
  --> this : Numerics.slope (m * 2 + t) * ↑r ≤ ↑(last / 4096) / 1048576 * ↑r
  generalize last / 4096 = q at e this
  --> q : ℕ;  e : r * (q + 10) + 1048576 * (79 + ulps) ≤ 1048576 * pr
  --> this : Numerics.slope (m * 2 + t) * ↑r ≤ ↑q / 1048576 * ↑r
  rify at d2 e
  --> d2 : ↑ulps ≤ 1000000000000;  e : ↑r * (↑q + 10) + 1048576 * (79 + ↑ulps) ≤ 1048576 * ↑pr
  obtain ⟨a1, a2⟩ := abs_le.1 N2
  --> a1 : -(↑ulps / 2 ^ 120 * y) ≤ hor (m * 2 + t) (frac m τ) 0 - y
  --> a2 : hor (m * 2 + t) (frac m τ) 0 - y ≤ ↑ulps / 2 ^ 120 * y
  obtain ⟨b1, b2⟩ := abs_le.1 err
  --> b1 : -(78 - 6 * ↑0 + (Numerics.slope (m * 2 + t) + 9e-6) * ↑r) ≤ ↑(wval ph pl) - hor (m * 2 + t) (frac m τ) 0 * 2 ^ 120
  --> b2 : ↑(wval ph pl) - hor (m * 2 + t) (frac m τ) 0 * 2 ^ 120 ≤ 78 - 6 * ↑0 + (Numerics.slope (m * 2 + t) + 9e-6) * ↑r
  push_cast at b1 b2
  --> b1 : -(78 - 6 * 0 + …) ≤ …
  --> b2 : ↑(wval ph pl) - hor (m * 2 + t) (frac m τ) 0 * 2 ^ 120 ≤ 78 - 6 * 0 + (Numerics.slope (m * 2 + t) + 9e-6) * ↑r
  have y1 : y ≤ 1 := by linarith [(abs_le.1 size).2, mul_le_mul_of_nonneg_right d2 M0]
  have := mul_le_mul_of_nonneg_left y1 (Nat.cast_nonneg ulps)
  --> this : ↑ulps * y ≤ ↑ulps * 1
  have := Nat.cast_nonneg (α := ℝ) r
  --> this : 0 ≤ ↑r
  exact abs_le.2 ⟨by linarith, by linarith⟩

def sgn (x : ℕ) : ℝ := (-1) ^ (x / 4096)

lemma load_both (F : Facts) {e : ℕ} (q a b c : ℕ) (hq : q < 22 ∧ a = 3 * q ∧ b = a + 1 ∧ c = a + 2) (he : e < Numerics.M) (p : ℕ)
    (e0 : p = e % 1048576 * 66) (h l x k : ℕ) (e1 : h = qword (p + a)) (e2 : l = qword (p + b)) (e3 : x = qword (p + c))
    (e4 : k = x % 4096) : Fl 1000 h l 1 k (sgn x * quantity e q) ∧ (7 ≤ q ∨ x < 4096) := by
  obtain ⟨-, -, -, -, -, -, -, -, -, ⟨M1, -⟩, -, w, -⟩ := F
  --> M1 : Numerics.M ≤ 1000000
  --> w : ∀ e < Numerics.M, ∀ q < 22, Numerics.qerror (e * 66 + 3 * q) (quantity e q) ≤ 1 ∧ (7 ≤ q ∨ qword (e * 66 + 3 * q + 2) < 4096)
  obtain ⟨hq, rfl, rfl, rfl⟩ := hq
  --> hq : q < 22;  e1 : h = qword (p + 3 * q);  e2 : l = qword (p + (3 * q + 1))
  --> e3 : x = qword (p + (3 * q + 2))
  rw [Nat.mod_eq_of_lt (by omega)] at e0
  --> e0 : p = e * 66
  have u := w e he q hq
  --> u : Numerics.qerror (e * 66 + 3 * q) (quantity e q) ≤ 1 ∧ (7 ≤ q ∨ qword (e * 66 + 3 * q + 2) < 4096)
  rw [← add_assoc] at e2 e3
  --> e2 : l = qword (p + 3 * q + 1);  e3 : x = qword (p + 3 * q + 2)
  rw [Numerics.qerror, ← e0, ← e1, ← e2, ← e3, ← e4, unit_sc, ← sgn, ← wval_real] at u
  --> u : |↑(wval h l) - sgn x * quantity e q * sc 1000 k * 2 ^ 120| ≤ 1 ∧ (7 ≤ q ∨ x < 4096)
  exact ⟨⟨u.1.trans Nat.cast_one.ge⟩, u.2⟩

lemma load_signed (F : Facts) {e : ℕ} (q a b c : ℕ) (hq : q < 22 ∧ a = 3 * q ∧ b = a + 1 ∧ c = a + 2) (he : e < Numerics.M) (p : ℕ)
    (e0 : p = e % 1048576 * 66) (h l x k : ℕ) (e1 : h = qword (p + a)) (e2 : l = qword (p + b)) (e3 : x = qword (p + c))
    (e4 : k = x % 4096) : Fl 1000 h l 1 k (sgn x * quantity e q) := (load_both F q a b c hq he p e0 h l x k e1 e2 e3 e4).1

lemma load (F : Facts) {e : ℕ} (q a b c : ℕ) (hq : q < 7 ∧ a = 3 * q ∧ b = a + 1 ∧ c = a + 2) (he : e < Numerics.M) (p : ℕ)
    (e0 : p = e % 1048576 * 66) (h l x k : ℕ) (e1 : h = qword (p + a)) (e2 : l = qword (p + b)) (e3 : x = qword (p + c))
    (e4 : k = x % 4096) : Fl 1000 h l 1 k (quantity e q) := by
  obtain ⟨u, v⟩ := load_both F q a b c ⟨by omega, hq.2⟩ he p e0 h l x k e1 e2 e3 e4
  --> u : Fl 1000 h l 1 k (sgn x * quantity e q);  v : 7 ≤ q ∨ x < 4096
  rwa [sgn, show x / 4096 = 0 by omega, pow_zero, one_mul] at u

/-- An upper bound on a sum. -/
structure Total (h l r k : ℕ) (x : ℝ) : Prop where
  out : x * sc 9000 k * 2 ^ 120 + 2 ^ 123 ≤ wval h l + r

lemma Total.start (k : ℕ) : Total 9223372036854775808 0 0 k 0 := ⟨by norm_num [wval]⟩
lemma Total.conv {h l r k : ℕ} {x y : ℝ} (p : Total h l r k x) (e : x = y) : Total h l r k y := e ▸ p

lemma Total.step {th tl tr k a al ar ak s₁ s₂ : ℕ} {S x u v : ℝ} (T : Total th tl tr k S)
    (p : Fl 9000 a al ar ak (x * (sgn s₁ * u * (sgn s₂ * v)))) (s d bad f l h r : ℕ) (e1 : s = (s₁ / 4096 + s₂ / 4096) % 2)
    (e2 : d = ak - k) (e3 : bad = k - ak) (e4 : f = divisor d) (e5 : l = slo tl s a al d f) (e6 : h = shi th s a d l f)
    (e7 : r = srad tr a ar f) (ok : bad = 0) : Total h l r k (S + x * (u * v)) := by
  have q := p.1
  --> q : Bl a al ar (x * (sgn s₁ * u * (sgn s₂ * v)) * sc 9000 ak)
  rw [show ak = k + d by omega, sc_add, ← mul_assoc, mul_mul_mul_comm (sgn _), sgn, sgn, ← pow_add, neg_one_pow_eq_pow_mod_two, ← e1] at q
  --> q : Bl a al ar (x * ((-1) ^ s * (u * v)) * sc 9000 k * 2 ^ d)
  obtain ⟨q1, q2⟩ := abs_le.1 q.down
  --> q1 : -(↑ar / 2 ^ d + ↑(a / 1152921504606846976) + 1) ≤ ↑(down a al d) - x * ((-1) ^ s * (u * v)) * sc 9000 k * 2 ^ 120
  --> q2 : ↑(down a al d) - x * ((-1) ^ s * (u * v)) * sc 9000 k * 2 ^ 120 ≤ ↑ar / 2 ^ d + ↑(a / 1152921504606846976) + 1
  have f0 : 0 < f := by rw [e4, divisor, two]; /-> ⊢ 0 < 2 ^ if d ≤ 60 then d else min (d - 60) 60 -/ positivity
  have f1 : f ≤ 2 ^ d := by rw [e4, divisor, two]; /-> ⊢ (2 ^ if d ≤ 60 then d else min (d - 60) 60) ≤ 2 ^ d -/ exact Nat.pow_le_pow_right two_pos (by split_ifs <;> omega)
  have r1 : (ar : ℝ) / 2 ^ d ≤ (ar / f : ℕ) + 1 := by
    rw [div_le_iff₀' (by positivity)]
    --> ⊢ ↑ar ≤ 2 ^ d * (↑(ar / f) + 1)
    exact_mod_cast (Nat.lt_mul_div_succ ar f0).le.trans (Nat.mul_le_mul_right _ f1)
  have r2 : (r : ℝ) = tr + (ar / f : ℕ) + ((a / 1152921504606846976 : ℕ) + 2) := by rw [e7, srad]; push_cast; /-> ⊢ ↑tr + ↑(ar / f) + (↑(a / 1152921504606846976) + 2) = ↑tr + ↑(ar / f) + (↑(a / 1152921504606846976) + 2) -/ rfl
  simp only [slo, ← dlo.eq_1] at e5
  --> e5 : l = if s = 0 then tl % 1152921504606846976 + 8 * 1152921504606846976 + dlo a al d f else tl % 1152921504606846976 + 8 * 1152921504606846976 - dlo a al d f
  simp only [shi, ← dhi.eq_1] at e6
  --> e6 : h = (if s = 0 then th + l / 1152921504606846976 + dhi a d f else th + l / 1152921504606846976 - dhi a d f) - 8
  have T := T.1
  --> T : S * sc 9000 k * 2 ^ 120 + 2 ^ 123 ≤ ↑(wval th tl) + ↑tr
  constructor
  --> ⊢ (S + x * (u * v)) * sc 9000 k * 2 ^ 120 + 2 ^ 123 ≤ ↑(wval h l) + ↑r
  obtain rfl | rfl : s = 0 ∨ s = 1 := by clear * - e1; omega
  · rw [if_pos rfl] at e5 e6
    --> e5 : l = tl % 1152921504606846976 + 8 * 1152921504606846976 + dlo a al d f
    --> e6 : h = th + l / 1152921504606846976 + dhi a d f - 8
    have n : wval th tl + down a al d ≤ wval h l := by
      rw [down, ← e4, wval, wval]
      --> ⊢ th * 1152921504606846976 + tl % 1152921504606846976 + (dhi a d f * 1152921504606846976 + dlo a al d f) ≤ h * 1152921504606846976 + l % 1152921504606846976
      have := Nat.div_add_mod l 1152921504606846976
      --> this : 1152921504606846976 * (l / 1152921504606846976) + l % 1152921504606846976 = l
      linarith only [this, Nat.le_add_of_sub_le e6.ge, e5]
    rify at n
    --> n : ↑(wval th tl) + ↑(down a al d) ≤ ↑(wval h l)
    linarith only [T, n, q1, r1, r2]
  · rw [if_neg one_ne_zero] at e5 e6
    --> e5 : l = tl % 1152921504606846976 + 8 * 1152921504606846976 - dlo a al d f
    --> e6 : h = th + l / 1152921504606846976 - dhi a d f - 8
    have n : wval th tl ≤ wval h l + down a al d := by
      rw [down, ← e4, wval, wval]
      --> ⊢ th * 1152921504606846976 + tl % 1152921504606846976 ≤ h * 1152921504606846976 + l % 1152921504606846976 + (dhi a d f * 1152921504606846976 + dlo a al d f)
      have := Nat.div_add_mod l 1152921504606846976
      --> this : 1152921504606846976 * (l / 1152921504606846976) + l % 1152921504606846976 = l
      linarith only [this, Nat.le_add_of_sub_le (Nat.le_add_of_sub_le e6.ge), Nat.le_add_of_sub_le e5.ge]
    rify at n
    --> n : ↑(wval th tl) ≤ ↑(wval h l) + ↑(down a al d)
    linarith only [T, n, q2, r1, r2]

/-- Unless one of its `n` terms reported a failure, `v` packs upper bounds on `x` and `y`. -/
def Packs (n v x y : ℝ) : Prop := -(n * 1e110) ≤ v ∧
  (v + n * 1e110 < 1e150 → ∃ (a : ℤ) (b : ℝ), v = a * 2 ^ 192 + b ∧ |b| ≤ n * 2 ^ 168 ∧ x * 2 ^ 135 ≤ b ∧ y * 2 ^ 135 ≤ a)

lemma Packs.zero : Packs 0 0 0 0 := ⟨by simp, fun _ => ⟨0, 0, by simp⟩⟩

lemma Packs.add {n v x y n' v' x' y' : ℝ} (p : Packs n v x y) (q : Packs n' v' x' y') : Packs (n + n') (v + v') (x + x') (y + y') := by
  refine ⟨by linarith [p.1, q.1], fun h => ?_⟩
  --> h : v + v' + (n + n') * 1e110 < 1e150
  --> ⊢ ∃ a b, v + v' = ↑a * 2 ^ 192 + b ∧ |b| ≤ (n + n') * 2 ^ 168 ∧ (x + x') * 2 ^ 135 ≤ b ∧ (y + y') * 2 ^ 135 ≤ ↑a
  obtain ⟨a, b, h1, h2, h3, h4⟩ := p.2 (by linarith [q.1])
  --> a : ℤ;  b : ℝ;  h1 : v = ↑a * 2 ^ 192 + b;  h2 : |b| ≤ n * 2 ^ 168;  h3 : x * 2 ^ 135 ≤ b
  --> h4 : y * 2 ^ 135 ≤ ↑a
  obtain ⟨c, d, k1, k2, k3, k4⟩ := q.2 (by linarith [p.1])
  --> c : ℤ;  d : ℝ;  k1 : v' = ↑c * 2 ^ 192 + d;  k2 : |d| ≤ n' * 2 ^ 168;  k3 : x' * 2 ^ 135 ≤ d
  --> k4 : y' * 2 ^ 135 ≤ ↑c
  refine ⟨a + c, b + d, ?_, (abs_add_le _ _).trans ?_, ?_, ?_⟩ <;> push_cast <;> linarith

lemma Total.finish {h l r H L R k bad : ℕ} {x y : ℝ} (p : bad = 0 → Total h l r k x ∧ Total H L R k y) :
    Packs 1 (Numerics.finish h l r H L R k bad) x y := by
  unfold Numerics.finish
  split_ifs with c
  swap
  · exact ⟨by norm_num, by norm_num⟩
  --> c : bad = 0 ∧ 8970 ≤ k ∧ k ≤ 9015 ∧ h < 14 * 1152921504606846976 ∧ r < 1152921504606846976
  --> ⊢ Packs 1 ((((↑H * Numerics.big60 + ↑(L % 1152921504606846976 + R)) * Numerics.big132 + ↑h) * Numerics.big60 + ↑(l % 1152921504606846976 + r) - Numerics.bias) * ↑(two (9015 - k))) x y
  obtain ⟨ok, k1, k2, h1, r1⟩ := c
  --> ok : bad = 0;  k1 : 8970 ≤ k;  k2 : k ≤ 9015;  h1 : h < 14 * 1152921504606846976
  --> r1 : r < 1152921504606846976
  obtain ⟨⟨p⟩, ⟨q⟩⟩ := p ok
  --> p : x * sc 9000 k * 2 ^ 120 + 2 ^ 123 ≤ ↑(wval h l) + ↑r
  --> q : y * sc 9000 k * 2 ^ 120 + 2 ^ 123 ≤ ↑(wval H L) + ↑R
  have w1 : two (9015 - k) ≤ 2 ^ 45 := Nat.pow_le_pow_right two_pos (by omega)
  have w2 : sc 9000 k * two (9015 - k) = 2 ^ 15 := by
    rw [two, Nat.cast_pow, Nat.cast_ofNat, ← sc_add, show k + (9015 - k) = 9000 + 15 by omega, sc_add, sc_self, one_mul]
  generalize two (9015 - k) = w at *
  --> w : ℕ;  w1 : w ≤ 2 ^ 45;  w2 : sc 9000 k * ↑w = 2 ^ 15  ⊢ Packs 1 (… * ↑w) x y
  have v : wval h l + r ≤ 2 ^ 124 := by clear * - h1 r1; unfold wval; /-> ⊢ h * 1152921504606846976 + l % 1152921504606846976 + r ≤ 2 ^ 124 -/ omega
  rify at v w1
  --> v : ↑(wval h l) + ↑r ≤ 2 ^ 124;  w1 : ↑w ≤ 2 ^ 45
  have w0 := Nat.cast_nonneg (α := ℝ) w
  --> w0 : 0 ≤ ↑w
  have e : (((H * Numerics.big60 + (L % 1152921504606846976 + R : ℕ)) * Numerics.big132 + h) * Numerics.big60 + (l % 1152921504606846976 + r : ℕ) - Numerics.bias) * w =
      ((wval H L + R - 2 ^ 123) * w) * 2 ^ 192 + (wval h l + r - 2 ^ 123) * w := by
    simp only [wval_real, Numerics.big60, Numerics.big132, Numerics.bias, Nat.cast_add]; /-> ⊢ (((↑H * 2 ^ 60 + (↑(L % 1152921504606846976) + ↑R)) * 2 ^ 132 + ↑h) * 2 ^ 60 + (↑(l % 1152921504606846976) + ↑r) - 2 ^ 123 * (2 ^ 192 + 1)) * ↑w = (↑H * 1152921504606846976 + ↑(L % 1152921504606846976) + ↑R - 2 ^ 123) * ↑w * 2 ^ 192 + (↑h * 1152921504606846976 + ↑(l % 1152921504606846976) + ↑r - 2 ^ 123) * ↑w -/ ring
  rw [e]
  --> ⊢ Packs 1 ((↑(wval H L) + ↑R - 2 ^ 123) * ↑w * 2 ^ 192 + (↑(wval h l) + ↑r - 2 ^ 123) * ↑w) x y
  have a1 : (0 : ℝ) ≤ (wval H L + R) * w := mul_nonneg (add_nonneg (Nat.cast_nonneg _) (Nat.cast_nonneg _)) w0
  have a2 : (0 : ℝ) ≤ (wval h l + r) * w := mul_nonneg (add_nonneg (Nat.cast_nonneg _) (Nat.cast_nonneg _)) w0
  refine ⟨by linarith only [a1, a2, w1], fun _ => ⟨(wval H L + R - 2 ^ 123) * w, (wval h l + r - 2 ^ 123) * w, by push_cast; /-> x✝ : (↑(wval H L) + ↑R - 2 ^ 123) * ↑w * 2 ^ 192 + (↑(wval h l) + ↑r - 2 ^ 123) * ↑w + 1 * 1e110 < 1e150  ⊢ … + (↑(wval h l) + ↑r - 2 ^ 123) * ↑w = (↑(wval H L) + ↑R - 10633823966279326983230456482242756608) * ↑w * 2 ^ 192 + (↑(wval h l) + ↑r - 2 ^ 123) * ↑w -/ ring,
    abs_le.2 ⟨by linarith only [a2, w1], by linarith only [mul_le_mul_of_nonneg_right v w0, w1]⟩, ?_, ?_⟩⟩
  --> x✝ : (↑(wval H L) + ↑R - 2 ^ 123) * ↑w * 2 ^ 192 + (↑(wval h l) + ↑r - 2 ^ 123) * ↑w + 1 * 1e110 < 1e150
  --> ⊢ x * 2 ^ 135 ≤ (↑(wval h l) + ↑r - 2 ^ 123) * ↑w
  · linarith only [mul_le_mul_of_nonneg_right p w0, congrArg (x * ·) w2]
  --> x✝ : (↑(wval H L) + ↑R - 2 ^ 123) * ↑w * 2 ^ 192 + (↑(wval h l) + ↑r - 2 ^ 123) * ↑w + 1 * 1e110 < 1e150
  --> ⊢ y * 2 ^ 135 ≤ ↑((↑(wval H L) + ↑R - 2 ^ 123) * ↑w)
  · push_cast; /-> ⊢ y * 2 ^ 135 ≤ (↑(wval H L) + ↑R - 10633823966279326983230456482242756608) * ↑w -/ linarith only [mul_le_mul_of_nonneg_right q w0, congrArg (y * ·) w2]
end

/-! ## The matrix elements of the trial functions -/
section
local notation "fl" => Numerics.flip
open Numerics (A Ch M nb psi w u chi mixed AC AB kd rho kT kU Z lam quantity)

def ex (e : ℕ) : Ex := ⟨A e, A (fl e), Ch (e / 2)⟩
def dets (e j : ℕ) : ℝ := (A e + A j) * (A (fl e) + A (fl j)) + (Ch (e / 2) + Ch (j / 2)) * (AB e + AB j)
def gs (e : ℕ) : X → ℝ := (ex e).g

lemma ex_ok (F : Facts) {e : ℕ} (h : e < M) : (ex e).ok := by
  obtain ⟨-, -, -, -, -, -, -, -, a, -⟩ := F
  --> a : ∀ e < M, 0 < A e ∧ 0 ≤ Ch (e / 2)
  exact ⟨(a e h).1, (a _ (fl_lt h)).1, (a e h).2⟩

lemma AB_fl (e : ℕ) : AB (fl e) = AB e := by simp only [AB, fl_fl, add_comm]
lemma AB_half (e : ℕ) : AB (2 * (e / 2)) = AB e := by
  rcases (by unfold Numerics.flip; omega : 2 * (e / 2) = e ∨ 2 * (e / 2) = fl e) with h | h <;> simp only [h, AB_fl]
lemma kd_fl (e : ℕ) : kd (fl e) = kd e := by simp only [kd, fl_fl, fl_div, AB_fl, mul_comm]
lemma psi_fl (e : ℕ) : psi (fl e) = psi e := by simp only [psi, fl_div]
lemma w_fl (e : ℕ) : w (fl e) = w e := by simp only [w, fl_div]
lemma mixed_fl (e : ℕ) : mixed (fl e) = mixed e := by simp only [mixed, fl_fl, w_fl]; /-> ⊢ kT * (chi (fl e) + chi e) + Z * kU * (u (fl e) + u e) + lam * w e = kT * (chi e + chi (fl e)) + Z * kU * (u e + u (fl e)) + lam * w e -/ ring
lemma det_fl (e j : ℕ) : dets (fl e) (fl j) = dets e j := by
  simp only [dets, fl_fl, fl_div, AB_fl, mul_comm]
lemma det_ex (e j : ℕ) : ((ex e).add (ex j)).det = dets e j := by
  simp only [dets, AB, ex, Ex.det, Ex.add]; /-> ⊢ (A e + A j) * (A (fl e) + A (fl j)) + (Ch (e / 2) + Ch (j / 2)) * (A e + A j + (A (fl e) + A (fl j))) = (A e + A j) * (A (fl e) + A (fl j)) + (Ch (e / 2) + Ch (j / 2)) * (A e + A (fl e) + (A j + A (fl j))) -/ ring
lemma bc_ex (e j : ℕ) : ((ex e).add (ex j)).b + ((ex e).add (ex j)).c = AC (fl e) + AC (fl j) := by
  simp only [AC, fl_div, ex, Ex.add]; /-> ⊢ A (fl e) + A (fl j) + (Ch (e / 2) + Ch (j / 2)) = A (fl e) + Ch (e / 2) + (A (fl j) + Ch (j / 2)) -/ ring
lemma ab_ex (e j : ℕ) : ((ex e).add (ex j)).a + ((ex e).add (ex j)).b = AB e + AB j := by
  simp only [AB, ex, Ex.add]; /-> ⊢ A e + A j + (A (fl e) + A (fl j)) = A e + A (fl e) + (A j + A (fl j)) -/ ring

def mS (e j : ℕ) : ℝ := (√(dets e j))⁻¹ ^ 3
def mI (e j : ℕ) (b : ℝ) : ℝ := 2 / √π * (√(dets e j))⁻¹ ^ 2 * (√b)⁻¹
def mX (e j : ℕ) (b : ℝ) : ℝ := 2 / √π * (√(dets e j))⁻¹ ^ 4 * (b * (√b)⁻¹)
def mP (t e j : ℕ) : ℝ := 4 / √π * (kd e * √(kd e)) * (kd j * √(kd j)) * (√(rho e + rho j))⁻¹ ^ 3 *
  Mom (om t) 0 (dets e j * (kd e * kd j) * ((√(rho e + rho j))⁻¹ * (√(rho e + rho j))⁻¹))

lemma mS_eq {e j : ℕ} (o : ((ex e).add (ex j)).ok) : ((ex e).add (ex j)).S = mS e j := by
  rw [Ex.S, mS, ← det_ex, inv_pow, pow_succ, sq_sqrt o.det.le]

lemma mI_eq {e j : ℕ} {b : ℝ} (o : ((ex e).add (ex j)).ok) (hb : 0 < b) :
    π ^ 3 * ((ex e).add (ex j)).S * avg (fun r => r⁻¹) (((ex e).add (ex j)).det / b) = π ^ 3 * mI e j b ∧
    π ^ 3 * ((ex e).add (ex j)).S * avg (fun r => r) (((ex e).add (ex j)).det / b) = π ^ 3 * mX e j b := by
  have h := o.det
  --> h : 0 < ((ex e).add (ex j)).det
  rw [avg_inv (div_pos h hb), avg_id (div_pos h hb), sqrt_div h.le, mS_eq o, mS, mI, mX, ← det_ex, ← div_eq_mul_inv b, div_sqrt]
  --> ⊢ π ^ 3 * (√((ex e).add (ex j)).det)⁻¹ ^ 3 * (2 / √π * (√((ex e).add (ex j)).det / √b)) = π ^ 3 * (2 / √π * (√((ex e).add (ex j)).det)⁻¹ ^ 2 * (√b)⁻¹) ∧ π ^ 3 * (√((ex e).add (ex j)).det)⁻¹ ^ 3 * (2 / √π / (√((ex e).add (ex j)).det / √b)) = π ^ 3 * (2 / √π * (√((ex e).add (ex j)).det)⁻¹ ^ 4 * √b)
  constructor <;> field_simp

lemma kd_ex (e : ℕ) : kd e = 1 / (2 * (ex e).det) := rfl

lemma mP_eq (F : Facts) (t : ℕ) : ∀ e < M, ∀ j < M, Bf (fun p => Tk t ‖p.1‖) (Ht (gs e)) (Ht (gs j)) = π ^ 3 * mP t e j := by
  intro e he j hj
  --> e : ℕ;  he : e < M;  j : ℕ;  hj : j < M
  have oe := ex_ok F he; have oj := ex_ok F hj
  --> oe : (ex e).ok;  oj : (ex j).ok
  have d1 := oe.det; have d2 := oj.det; have a1 := oe.ac; have a2 := oj.ac; have d := (oe.add oj).det
  --> d1 : 0 < (ex e).det;  d2 : 0 < (ex j).det;  a1 : 0 < (ex e).a + (ex e).c
  --> a2 : 0 < (ex j).a + (ex j).c;  d : 0 < ((ex e).add (ex j)).det
  have r : ∀ e, rho e = 2 * ((ex e).a + (ex e).c) * (1 / (2 * (ex e).det)) := fun _ => rfl
  have τ : (ex e).tau (ex j) = dets e j * kd e * kd j / (rho e + rho j) := by
    rw [Ex.tau, det_ex, r, r, kd_ex, kd_ex]; field_simp; /-> ⊢ dets e j * 2 ^ 2 = dets e j * 4 -/ ring
  have k1 : 0 < kd e := by rw [kd_ex]; /-> ⊢ 0 < 1 / (2 * (ex e).det) -/ positivity
  have k2 : 0 < kd j := by rw [kd_ex]; /-> ⊢ 0 < 1 / (2 * (ex j).det) -/ positivity
  have r0 : 0 < rho e + rho j := by rw [r, r]; /-> ⊢ 0 < 2 * ((ex e).a + (ex e).c) * (1 / (2 * (ex e).det)) + 2 * ((ex j).a + (ex j).c) * (1 / (2 * (ex j).det)) -/ positivity
  rw [det_ex] at d
  --> d : 0 < dets e j
  rw [gs, gs, elemP1 _ oe oj, mul_assoc, mP, ← mul_inv, mul_self_sqrt r0.le, ← div_eq_mul_inv, ← mul_assoc (dets e j),
    avg_Tk t (oe.tau oj), τ, Ex.S, det_ex, inv_pow, pow_succ √_, sq_sqrt r0.le, sqrt_div (by positivity), sqrt_mul (by positivity), sqrt_mul d.le]
  --> ⊢ π ^ 3 * ((dets e j * √(dets e j))⁻¹ * (4 / √π * (dets e j * kd e * kd j / (rho e + rho j) * (√(dets e j) * √(kd e) * √(kd j) / √(rho e + rho j))) * Mom (om t) 0 (dets e j * kd e * kd j / (rho e + rho j)))) = π ^ 3 * (4 / √π * (kd e * √(kd e)) * (kd j * √(kd j)) * ((rho e + rho j) * √(rho e + rho j))⁻¹ * Mom (om t) 0 (dets e j * kd e * kd j / (rho e + rho j)))
  generalize Mom _ _ _ = J
  --> J : ℝ  ⊢ π ^ 3 * ((dets e j * √(dets e j))⁻¹ * (… * J)) = π ^ 3 * (… * J)
  field_simp

def eK (t : ℕ) (c : ℕ → ℝ) (e j : ℕ) : ℝ := c e * c j * mP t e j + c (fl e) * c (fl j) * mP t (fl e) (fl j)
def fS (e j : ℕ) : ℝ := psi e * psi j * mS e j
def fM (c : ℕ → ℝ) (e j : ℕ) : ℝ := (c e * psi j + c j * psi e) * mS e j
def fU (e j : ℕ) : ℝ := psi e * psi j * (mI e j (AC (fl e) + AC (fl j)) + mI e j (AC e + AC j))
def fW (e j : ℕ) : ℝ := psi e * psi j * mI e j (AB e + AB j)
def fX (e j : ℕ) : ℝ := u e * u j * mX e j (AC (fl e) + AC (fl j)) + u (fl e) * u (fl j) * mX e j (AC e + AC j)
def fY (e j : ℕ) : ℝ := w e * w j * mX e j (AB e + AB j)
def fH (e j : ℕ) : ℝ := eK 0 psi e j - Z * fU e j + lam * fW e j
def fR (e j : ℕ) : ℝ := kT * (eK 0 psi e j + eK 1 chi e j) + Z * kU * (fU e j + fX e j) + lam * (fW e j + fY e j) - fM mixed e j
def fLow (e j : ℕ) : ℝ := fR e j - (fH e j - Numerics.lower * fS e j)
def fUp (e j : ℕ) : ℝ := fH e j - Numerics.upper * fS e j

def RowPart (v : ℝ) (e first count : ℕ) : Prop := ∃ pair : ℕ → ℕ → ℝ,
  v = ∑ i ∈ Finset.range count, pair (2 * (first + i)) (2 * (first + i) + 1) ∧
  ∀ j g, j < M → g = fl j → Packs 1 (pair j g) (fLow e j + fLow e g) (fUp e j + fUp e g)

lemma det_one (e j : ℕ) : quantity e 5 + quantity j 5 + quantity e 1 * quantity j 4 +
    (quantity e 0 * quantity (fl j) 3 + quantity (fl e) 0 * quantity j 3) = dets e j := by
  simp only [quantity, Nat.reduceEqDiff, ↓reduceIte, dets, AC, AB, fl_div]; /-> ⊢ A e * A (fl e) + Ch (e / 2) * (A e + A (fl e)) + (A j * A (fl j) + Ch (j / 2) * (A j + A (fl j))) + (A e + A (fl e)) * Ch (j / 2) + ((A e + Ch (e / 2)) * A (fl j) + (A (fl e) + Ch (e / 2)) * A j) = (A e + A j) * (A (fl e) + A (fl j)) + (Ch (e / 2) + Ch (j / 2)) * (A e + A (fl e) + (A j + A (fl j))) -/ ring
lemma det_two (e j : ℕ) : quantity e 5 + quantity j 5 + quantity e 1 * quantity j 4 +
    (quantity e 0 * quantity j 3 + quantity (fl e) 0 * quantity (fl j) 3) = dets e (fl j) := by
  simp only [quantity, Nat.reduceEqDiff, ↓reduceIte, dets, AC, AB, fl_div, fl_fl]; /-> ⊢ A e * A (fl e) + Ch (e / 2) * (A e + A (fl e)) + (A j * A (fl j) + Ch (j / 2) * (A j + A (fl j))) + (A e + A (fl e)) * Ch (j / 2) + ((A e + Ch (e / 2)) * A j + (A (fl e) + Ch (e / 2)) * A (fl j)) = (A e + A (fl j)) * (A (fl e) + A j) + (Ch (e / 2) + Ch (j / 2)) * (A e + A (fl e) + (A (fl j) + A j)) -/ ring
lemma det_left (e j : ℕ) : dets (fl e) j = dets e (fl j) := by rw [← det_fl, fl_fl]
end

/-! ## The inner loop, one operation at a time -/
set_option maxHeartbeats 20000000 in
set_option maxRecDepth 100000 in
lemma part_ok (F : Facts) (e f : ℕ) (he : e < Numerics.M) (ef : f = Numerics.flip e) (first count : ℕ) :
    RowPart (Numerics.row_part e f first count) e first count := by
  have hf : f < Numerics.M := ef ▸ fl_lt he
  delta Numerics.row_part
  extract_lets -merge -underBinder t1 t2 t3 t4 t5 t33 t34 t35 t36 t60 t61 t62 t63 t73 t74 t75 t76 t77 t125 t126 t127 t128 t167 t168 t169 t170 t280 t281 t282 t283 t301 t302 t303 t304 t344 t345 t346 t347 t457 t458 t459 t460 t478 t479 t480 t481 t900 t901 t902 t903 t917 t918 t919 t920 t934 t935 t936 t937 t947 t948 t949 t950 t964 t965 t966 t967 t990 t991 t992 t993 t1003 t1004 t1005 t1006 t1016 t1017 t1018 t1019 t1029 t1030 t1031 t1032 pair
  refine ⟨pair, rfl, fun j g hj jg => ?_⟩
  have hg : g < Numerics.M := jg ▸ fl_lt hj
  unfold pair
  clear pair
  extract_lets -merge t6 t7 t8 t9 t10 t11 t12 t13 t14 t15 t16 t17 t18 t19 t20 t21 t22 t23 t24 t25 t26 t27 t28 t29 t30 t31 t32 t37 t38 t39 t40 t41 t42 t43 t44 t45 t46 t47 t48 t49 t50 t51 t52 t53 t54 t55 t56 t57 t58 t59 t64 t65 t66 t67 t68 t69 t70 t71 t72 t78 t79 t80 t81 t82 t83 t84 t85 t86 t87 t88 t89 t90 t91 t92 t93 t94 t95 t96 t97 t98 t99 t100 t101 t102 t103 t104 t105 t106 t107 t108 t109 t110 t111 t112 t113 t114 t115 t116 t117 t118 t119 t120 t121 t122 t123 t124 t129 t130 t131 t132 t133 t134 t135 t136 t137 t138 t139 t140 t141 t142 t143 t144 t145 t146 t147 t148 t149 t150 t151 t152 t153 t154 t15 … (4984 more characters)
  refine Total.finish fun b31 => ?_
  have c31 := Nat.eq_zero_of_add_eq_zero_left b31
  have b30 := Nat.eq_zero_of_add_eq_zero_right b31
  have c30 := Nat.eq_zero_of_add_eq_zero_left b30
  have b29 := Nat.eq_zero_of_add_eq_zero_right b30
  have c29 := Nat.eq_zero_of_add_eq_zero_left b29
  have b28 := Nat.eq_zero_of_add_eq_zero_right b29
  have c28 := Nat.eq_zero_of_add_eq_zero_left b28
  have b27 := Nat.eq_zero_of_add_eq_zero_right b28
  have c27 := Nat.eq_zero_of_add_eq_zero_left b27
  … (51 more lines like those above)
  have c1 := Nat.eq_zero_of_add_eq_zero_left b1
  have c0 := Nat.eq_zero_of_add_eq_zero_right b1
  have s0 := load F 1 3 4 5 (by decide) he t1 (.refl t1) t2 t3 t4 t5 (.refl t2) (.refl t3) (.refl t4) (.refl t5)
  have s1 := load F 1 3 4 5 (by decide) hj t6 (.refl t6) t7 t8 t9 t10 (.refl t7) (.refl t8) (.refl t9) (.refl t10)
  have s2 := Fl.add s0 s1 t11 t12 t13 t14 t15 (.refl t11) (.refl t12) (.refl t13) (.refl t14) (.refl t15)
  have s3 := Fl.up s2 t16 t17 t18 t19 t20 t21 (.refl t16) (.refl t17) (.refl t18) (.refl t19) (.refl t20) (.refl t21)
  have s4 := Fl.rsqrt s3 1500 rfl t22 t23 t24 t25 t26 t27 t28 t29 t30 t31 t32 (.refl t23) (.refl t24) (.refl t25) (.refl t26) (.refl t27) (.refl t28) (.refl t29) (.refl t30) (.refl t31) (.refl t32) c0
  have s5 := load F 5 15 16 17 (by decide) he t1 (.refl t1) t33 t34 t35 t36 (.refl t33) (.refl t34) (.refl t35) (.refl t36)
  have s6 := load F 5 15 16 17 (by decide) hj t6 (.refl t6) t37 t38 t39 t40 (.refl t37) (.refl t38) (.refl t39) (.refl t40)
  have s7 := Fl.add s5 s6 t41 t42 t43 t44 t45 (.refl t41) (.refl t42) (.refl t43) (.refl t44) (.refl t45)
  have s8 := load F 4 12 13 14 (by decide) hj t6 (.refl t6) t46 t47 t48 t49 (.refl t46) (.refl t47) (.refl t48) (.refl t49)
  have s9 := Fl.mul s0 s8 2000 rfl t50 t51 t52 t53 (.refl t50) (.refl t51) (.refl t52) (.refl t53)
  have s10 := Fl.offset s7 1000 2000 rfl t54 (.refl t54)
  have s11 := Fl.add s10 s9 t55 t56 t57 t58 t59 (.refl t55) (.refl t56) (.refl t57) (.refl t58) (.refl t59)
  have s12 := load F 0 0 1 2 (by decide) he t1 (.refl t1) t60 t61 t62 t63 (.refl t60) (.refl t61) (.refl t62) (.refl t63)
  have s13 := load F 3 9 10 11 (by decide) hg t64 (.refl t64) t65 t66 t67 t68 (.refl t65) (.refl t66) (.refl t67) (.refl t68)
  have s14 := Fl.mul s12 s13 2000 rfl t69 t70 t71 t72 (.refl t69) (.refl t70) (.refl t71) (.refl t72)
  have s15 := load F 0 0 1 2 (by decide) hf t73 (.refl t73) t74 t75 t76 t77 (.refl t74) (.refl t75) (.refl t76) (.refl t77)
  have s16 := load F 3 9 10 11 (by decide) hj t6 (.refl t6) t78 t79 t80 t81 (.refl t78) (.refl t79) (.refl t80) (.refl t81)
  have s17 := Fl.mul s15 s16 2000 rfl t82 t83 t84 t85 (.refl t82) (.refl t83) (.refl t84) (.refl t85)
  have s18 := Fl.add s14 s17 t86 t87 t88 t89 t90 (.refl t86) (.refl t87) (.refl t88) (.refl t89) (.refl t90)
  have s19 := Fl.add s11 s18 t91 t92 t93 t94 t95 (.refl t91) (.refl t92) (.refl t93) (.refl t94) (.refl t95)
  have s20 := Fl.up s19 t96 t97 t98 t99 t100 t101 (.refl t96) (.refl t97) (.refl t98) (.refl t99) (.refl t100) (.refl t101)
  have s21 := Fl.rsqrt s20 1000 rfl t102 t103 t104 t105 t106 t107 t108 t109 t110 t111 t112 (.refl t103) (.refl t104) (.refl t105) (.refl t106) (.refl t107) (.refl t108) (.refl t109) (.refl t110) (.refl t111) (.refl t112) c1
  have s22 := Fl.mul s21 s21 2000 rfl t113 t114 t115 t116 (.refl t113) (.refl t114) (.refl t115) (.refl t116)
  have s23 := Fl.mul s22 s21 3000 rfl t117 t118 t119 t120 (.refl t117) (.refl t118) (.refl t119) (.refl t120)
  have s24 := Fl.mul s22 s22 4000 rfl t121 t122 t123 t124 (.refl t121) (.refl t122) (.refl t123) (.refl t124)
  have s25 := load F 6 18 19 20 (by decide) he t1 (.refl t1) t125 t126 t127 t128 (.refl t125) (.refl t126) (.refl t127) (.refl t128)
  have s26 := load F 6 18 19 20 (by decide) hj t6 (.refl t6) t129 t130 t131 t132 (.refl t129) (.refl t130) (.refl t131) (.refl t132)
  have s27 := Fl.mul s25 s26 2000 rfl t133 t134 t135 t136 (.refl t133) (.refl t134) (.refl t135) (.refl t136)
  have s28 := Fl.mul s19 s27 4000 rfl t137 t138 t139 t140 (.refl t137) (.refl t138) (.refl t139) (.refl t140)
  have s29 := load F 0 0 1 2 (by decide) hg t64 (.refl t64) t141 t142 t143 t144 (.refl t141) (.refl t142) (.refl t143) (.refl t144)
  have s30 := Fl.add s15 s29 t145 t146 t147 t148 t149 (.refl t145) (.refl t146) (.refl t147) (.refl t148) (.refl t149)
  have s31 := Fl.up s30 t150 t151 t152 t153 t154 t155 (.refl t150) (.refl t151) (.refl t152) (.refl t153) (.refl t154) (.refl t155)
  have s32 := Fl.rsqrt s31 1500 rfl t156 t157 t158 t159 t160 t161 t162 t163 t164 t165 t166 (.refl t157) (.refl t158) (.refl t159) (.refl t160) (.refl t161) (.refl t162) (.refl t163) (.refl t164) (.refl t165) (.refl t166) c2
  have s33 := load F 2 6 7 8 (by decide) he t1 (.refl t1) t167 t168 t169 t170 (.refl t167) (.refl t168) (.refl t169) (.refl t170)
  have s34 := load F 2 6 7 8 (by decide) hj t6 (.refl t6) t171 t172 t173 t174 (.refl t171) (.refl t172) (.refl t173) (.refl t174)
  have s35 := Fl.add s33 s34 t175 t176 t177 t178 t179 (.refl t175) (.refl t176) (.refl t177) (.refl t178) (.refl t179)
  have s36 := Fl.up s35 t180 t181 t182 t183 t184 t185 (.refl t180) (.refl t181) (.refl t182) (.refl t183) (.refl t184) (.refl t185)
  have s37 := Fl.rsqrt s36 1500 rfl t186 t187 t188 t189 t190 t191 t192 t193 t194 t195 t196 (.refl t187) (.refl t188) (.refl t189) (.refl t190) (.refl t191) (.refl t192) (.refl t193) (.refl t194) (.refl t195) (.refl t196) c3
  have s38 := Fl.mul s37 s37 3000 rfl t197 t198 t199 t200 (.refl t197) (.refl t198) (.refl t199) (.refl t200)
  have s39 := Fl.mul s38 s37 4500 rfl t201 t202 t203 t204 (.refl t201) (.refl t202) (.refl t203) (.refl t204)
  have s40 := Fl.mul s28 s38 7000 rfl t205 t206 t207 t208 (.refl t205) (.refl t206) (.refl t207) (.refl t208)
  have s41 := Fl.cell s40 t209 t210 t211 t212 t213 t214 t215 t216 t217 (.refl t210) (.refl t211) (.refl t212) (.refl t213) (.refl t214) (.refl t215) (.refl t216) (.refl t217) c4
  have s42 := Cell.tail F s41 0 (by decide) t218 t219 t220 t221 t222 t223 t224 t225 t226 t227 (.refl t218) (.refl t219) (.refl t220) (.refl t221) (.refl t222) (.refl t223) (.refl t224) (.refl t225) (.refl t226) (.refl t227)
  have s43 := Horner.step F s42 5 18 (by decide) t228 t229 (.refl t228) (.refl t229)
  have s44 := Horner.step F s43 4 17 (by decide) t230 t231 (.refl t230) (.refl t231)
  have s45 := Horner.step F s44 3 16 (by decide) t232 t233 (.refl t232) (.refl t233)
  have s46 := Horner.step F s45 2 15 (by decide) t234 t235 (.refl t234) (.refl t235)
  have s47 := Horner.step F s46 1 14 (by decide) t236 t237 (.refl t236) (.refl t237)
  have s48 := Horner.step F s47 0 13 (by decide) t238 t239 (.refl t238) (.refl t239)
  have s49 := Horner.done F s48 t240 t241 t242 (.refl t240) (.refl t241) (.refl t242)
  have s50 := Cell.tail F s41 1 (by decide) t243 t244 t245 t246 t247 t248 t249 t250 t251 t252 (.refl t243) (.refl t244) (.refl t245) (.refl t246) (.refl t247) (.refl t248) (.refl t249) (.refl t250) (.refl t251) (.refl t252)
  have s51 := Horner.step F s50 5 18 (by decide) t253 t254 (.refl t253) (.refl t254)
  have s52 := Horner.step F s51 4 17 (by decide) t255 t256 (.refl t255) (.refl t256)
  have s53 := Horner.step F s52 3 16 (by decide) t257 t258 (.refl t257) (.refl t258)
  have s54 := Horner.step F s53 2 15 (by decide) t259 t260 (.refl t259) (.refl t260)
  have s55 := Horner.step F s54 1 14 (by decide) t261 t262 (.refl t261) (.refl t262)
  have s56 := Horner.step F s55 0 13 (by decide) t263 t264 (.refl t263) (.refl t264)
  have s57 := Horner.done F s56 t265 t266 t267 (.refl t265) (.refl t266) (.refl t267)
  have s58 := Fl.mul s39 s49 5500 rfl t268 t269 t270 t271 (.refl t268) (.refl t269) (.refl t270) (.refl t271)
  have s59 := Fl.mul s30 s32 2500 rfl t272 t273 t274 t275 (.refl t272) (.refl t273) (.refl t274) (.refl t275)
  have s60 := Fl.mul s59 s24 6500 rfl t276 t277 t278 t279 (.refl t276) (.refl t277) (.refl t278) (.refl t279)
  have s61 := load_signed F 16 48 49 50 (by decide) he t1 (.refl t1) t280 t281 t282 t283 (.refl t280) (.refl t281) (.refl t282) (.refl t283)
  have s62 := load_signed F 10 30 31 32 (by decide) hj t6 (.refl t6) t284 t285 t286 t287 (.refl t284) (.refl t285) (.refl t286) (.refl t287)
  have s63 := Fl.mul s61 s62 2000 rfl t288 t289 t290 t291 (.refl t288) (.refl t289) (.refl t290) (.refl t291)
  have s64 := Fl.mul s60 s63 8500 rfl t292 t293 t294 t295 (.refl t292) (.refl t293) (.refl t294) (.refl t295)
  have s65 := Fl.offset s64 500 9000 rfl t296 (.refl t296)
  have s66 := Fl.mul s39 s57 5500 rfl t297 t298 t299 t300 (.refl t297) (.refl t298) (.refl t299) (.refl t300)
  have s67 := load_signed F 15 45 46 47 (by decide) he t1 (.refl t1) t301 t302 t303 t304 (.refl t301) (.refl t302) (.refl t303) (.refl t304)
  have s68 := load_signed F 9 27 28 29 (by decide) hj t6 (.refl t6) t305 t306 t307 t308 (.refl t305) (.refl t306) (.refl t307) (.refl t308)
  have s69 := Fl.mul s67 s68 2000 rfl t309 t310 t311 t312 (.refl t309) (.refl t310) (.refl t311) (.refl t312)
  have s70 := Fl.mul s66 s69 7500 rfl t313 t314 t315 t316 (.refl t313) (.refl t314) (.refl t315) (.refl t316)
  have s71 := Fl.offset s70 1500 9000 rfl t317 (.refl t317)
  have s72 := load F 0 0 1 2 (by decide) hj t6 (.refl t6) t318 t319 t320 t321 (.refl t318) (.refl t319) (.refl t320) (.refl t321)
  have s73 := Fl.add s12 s72 t322 t323 t324 t325 t326 (.refl t322) (.refl t323) (.refl t324) (.refl t325) (.refl t326)
  have s74 := Fl.up s73 t327 t328 t329 t330 t331 t332 (.refl t327) (.refl t328) (.refl t329) (.refl t330) (.refl t331) (.refl t332)
  have s75 := Fl.rsqrt s74 1500 rfl t333 t334 t335 t336 t337 t338 t339 t340 t341 t342 t343 (.refl t334) (.refl t335) (.refl t336) (.refl t337) (.refl t338) (.refl t339) (.refl t340) (.refl t341) (.refl t342) (.refl t343) c5
  have s76 := load F 2 6 7 8 (by decide) hf t73 (.refl t73) t344 t345 t346 t347 (.refl t344) (.refl t345) (.refl t346) (.refl t347)
  have s77 := load F 2 6 7 8 (by decide) hg t64 (.refl t64) t348 t349 t350 t351 (.refl t348) (.refl t349) (.refl t350) (.refl t351)
  have s78 := Fl.add s76 s77 t352 t353 t354 t355 t356 (.refl t352) (.refl t353) (.refl t354) (.refl t355) (.refl t356)
  have s79 := Fl.up s78 t357 t358 t359 t360 t361 t362 (.refl t357) (.refl t358) (.refl t359) (.refl t360) (.refl t361) (.refl t362)
  have s80 := Fl.rsqrt s79 1500 rfl t363 t364 t365 t366 t367 t368 t369 t370 t371 t372 t373 (.refl t364) (.refl t365) (.refl t366) (.refl t367) (.refl t368) (.refl t369) (.refl t370) (.refl t371) (.refl t372) (.refl t373) c6
  have s81 := Fl.mul s80 s80 3000 rfl t374 t375 t376 t377 (.refl t374) (.refl t375) (.refl t376) (.refl t377)
  have s82 := Fl.mul s81 s80 4500 rfl t378 t379 t380 t381 (.refl t378) (.refl t379) (.refl t380) (.refl t381)
  have s83 := Fl.mul s28 s81 7000 rfl t382 t383 t384 t385 (.refl t382) (.refl t383) (.refl t384) (.refl t385)
  have s84 := Fl.cell s83 t386 t387 t388 t389 t390 t391 t392 t393 t394 (.refl t387) (.refl t388) (.refl t389) (.refl t390) (.refl t391) (.refl t392) (.refl t393) (.refl t394) c7
  have s85 := Cell.tail F s84 0 (by decide) t395 t396 t397 t398 t399 t400 t401 t402 t403 t404 (.refl t395) (.refl t396) (.refl t397) (.refl t398) (.refl t399) (.refl t400) (.refl t401) (.refl t402) (.refl t403) (.refl t404)
  have s86 := Horner.step F s85 5 18 (by decide) t405 t406 (.refl t405) (.refl t406)
  have s87 := Horner.step F s86 4 17 (by decide) t407 t408 (.refl t407) (.refl t408)
  have s88 := Horner.step F s87 3 16 (by decide) t409 t410 (.refl t409) (.refl t410)
  have s89 := Horner.step F s88 2 15 (by decide) t411 t412 (.refl t411) (.refl t412)
  have s90 := Horner.step F s89 1 14 (by decide) t413 t414 (.refl t413) (.refl t414)
  have s91 := Horner.step F s90 0 13 (by decide) t415 t416 (.refl t415) (.refl t416)
  have s92 := Horner.done F s91 t417 t418 t419 (.refl t417) (.refl t418) (.refl t419)
  have s93 := Cell.tail F s84 1 (by decide) t420 t421 t422 t423 t424 t425 t426 t427 t428 t429 (.refl t420) (.refl t421) (.refl t422) (.refl t423) (.refl t424) (.refl t425) (.refl t426) (.refl t427) (.refl t428) (.refl t429)
  have s94 := Horner.step F s93 5 18 (by decide) t430 t431 (.refl t430) (.refl t431)
  have s95 := Horner.step F s94 4 17 (by decide) t432 t433 (.refl t432) (.refl t433)
  have s96 := Horner.step F s95 3 16 (by decide) t434 t435 (.refl t434) (.refl t435)
  have s97 := Horner.step F s96 2 15 (by decide) t436 t437 (.refl t436) (.refl t437)
  have s98 := Horner.step F s97 1 14 (by decide) t438 t439 (.refl t438) (.refl t439)
  have s99 := Horner.step F s98 0 13 (by decide) t440 t441 (.refl t440) (.refl t441)
  have s100 := Horner.done F s99 t442 t443 t444 (.refl t442) (.refl t443) (.refl t444)
  have s101 := Fl.mul s82 s92 5500 rfl t445 t446 t447 t448 (.refl t445) (.refl t446) (.refl t447) (.refl t448)
  have s102 := Fl.mul s73 s75 2500 rfl t449 t450 t451 t452 (.refl t449) (.refl t450) (.refl t451) (.refl t452)
  have s103 := Fl.mul s102 s24 6500 rfl t453 t454 t455 t456 (.refl t453) (.refl t454) (.refl t455) (.refl t456)
  have s104 := load_signed F 16 48 49 50 (by decide) hf t73 (.refl t73) t457 t458 t459 t460 (.refl t457) (.refl t458) (.refl t459) (.refl t460)
  have s105 := load_signed F 10 30 31 32 (by decide) hg t64 (.refl t64) t461 t462 t463 t464 (.refl t461) (.refl t462) (.refl t463) (.refl t464)
  have s106 := Fl.mul s104 s105 2000 rfl t465 t466 t467 t468 (.refl t465) (.refl t466) (.refl t467) (.refl t468)
  have s107 := Fl.mul s103 s106 8500 rfl t469 t470 t471 t472 (.refl t469) (.refl t470) (.refl t471) (.refl t472)
  have s108 := Fl.offset s107 500 9000 rfl t473 (.refl t473)
  have s109 := Fl.mul s82 s100 5500 rfl t474 t475 t476 t477 (.refl t474) (.refl t475) (.refl t476) (.refl t477)
  have s110 := load_signed F 15 45 46 47 (by decide) hf t73 (.refl t73) t478 t479 t480 t481 (.refl t478) (.refl t479) (.refl t480) (.refl t481)
  have s111 := load_signed F 9 27 28 29 (by decide) hg t64 (.refl t64) t482 t483 t484 t485 (.refl t482) (.refl t483) (.refl t484) (.refl t485)
  have s112 := Fl.mul s110 s111 2000 rfl t486 t487 t488 t489 (.refl t486) (.refl t487) (.refl t488) (.refl t489)
  have s113 := Fl.mul s109 s112 7500 rfl t490 t491 t492 t493 (.refl t490) (.refl t491) (.refl t492) (.refl t493)
  have s114 := Fl.offset s113 1500 9000 rfl t494 (.refl t494)
  … (20 more lines like those above)
  have s135 := Fl.mul s126 s133 7000 rfl t607 t608 t609 t610 (.refl t607) (.refl t608) (.refl t609) (.refl t610)
  have s136 := Fl.cell s135 t611 t612 t613 t614 t615 t616 t617 t618 t619 (.refl t612) (.refl t613) (.refl t614) (.refl t615) (.refl t616) (.refl t617) (.refl t618) (.refl t619) c11
  have s137 := Cell.tail F s136 0 (by decide) t620 t621 t622 t623 t624 t625 t626 t627 t628 t629 (.refl t620) (.refl t621) (.refl t622) (.refl t623) (.refl t624) (.refl t625) (.refl t626) (.refl t627) (.refl t628) (.refl t629)
  have s138 := Horner.step F s137 5 18 (by decide) t630 t631 (.refl t630) (.refl t631)
  have s139 := Horner.step F s138 4 17 (by decide) t632 t633 (.refl t632) (.refl t633)
  … (68 more lines like those above)
  have s208 := Fl.mul s206 s207 6500 rfl t896 t897 t898 t899 (.refl t896) (.refl t897) (.refl t898) (.refl t899)
  have s209 := load_signed F 12 36 37 38 (by decide) he t1 (.refl t1) t900 t901 t902 t903 (.refl t900) (.refl t901) (.refl t902) (.refl t903)
  have s210 := load_signed F 7 21 22 23 (by decide) hj t6 (.refl t6) t904 t905 t906 t907 (.refl t904) (.refl t905) (.refl t906) (.refl t907)
  have s211 := Fl.mul s209 s210 2000 rfl t908 t909 t910 t911 (.refl t908) (.refl t909) (.refl t910) (.refl t911)
  have s212 := Fl.mul s201 s211 5000 rfl t912 t913 t914 t915 (.refl t912) (.refl t913) (.refl t914) (.refl t915)
  have s213 := Fl.offset s212 4000 9000 rfl t916 (.refl t916)
  … (36 more lines like those above)
  have s250 := Fl.offset s249 3500 9000 rfl t1041 (.refl t1041)
  have s251 := Total.start t1059
  have s252 := Total.step s251 s65 t1060 t1061 t1062 t1063 t1064 t1065 t1066 (.refl t1060) (.refl t1061) (.refl t1062) (.refl t1063) (.refl t1064) (.refl t1065) (.refl t1066) c15
  have s253 := Total.step s252 s71 t1067 t1068 t1069 t1070 t1071 t1072 t1073 (.refl t1067) (.refl t1068) (.refl t1069) (.refl t1070) (.refl t1071) (.refl t1072) (.refl t1073) c16
  have s254 := Total.step s253 s108 t1074 t1075 t1076 t1077 t1078 t1079 t1080 (.refl t1074) (.refl t1075) (.refl t1076) (.refl t1077) (.refl t1078) (.refl t1079) (.refl t1080) c17
  have s255 := Total.step s254 s114 t1081 t1082 t1083 t1084 t1085 t1086 t1087 (.refl t1081) (.refl t1082) (.refl t1083) (.refl t1084) (.refl t1085) (.refl t1086) (.refl t1087) c18
  have s256 := Total.step s255 s158 t1088 t1089 t1090 t1091 t1092 t1093 t1094 (.refl t1088) (.refl t1089) (.refl t1090) (.refl t1091) (.refl t1092) (.refl t1093) (.refl t1094) c19
  have s257 := Total.step s256 s162 t1095 t1096 t1097 t1098 t1099 t1100 t1101 (.refl t1095) (.refl t1096) (.refl t1097) (.refl t1098) (.refl t1099) (.refl t1100) (.refl t1101) c20
  have s258 := Total.step s257 s194 t1102 t1103 t1104 t1105 t1106 t1107 t1108 (.refl t1102) (.refl t1103) (.refl t1104) (.refl t1105) (.refl t1106) (.refl t1107) (.refl t1108) c21
  have s259 := Total.step s258 s198 t1109 t1110 t1111 t1112 t1113 t1114 t1115 (.refl t1109) (.refl t1110) (.refl t1111) (.refl t1112) (.refl t1113) (.refl t1114) (.refl t1115) c22
  have s260 := Total.step s259 s213 t1116 t1117 t1118 t1119 t1120 t1121 t1122 (.refl t1116) (.refl t1117) (.refl t1118) (.refl t1119) (.refl t1120) (.refl t1121) (.refl t1122) c23
  have s261 := Total.step s260 s218 t1123 t1124 t1125 t1126 t1127 t1128 t1129 (.refl t1123) (.refl t1124) (.refl t1125) (.refl t1126) (.refl t1127) (.refl t1128) (.refl t1129) c24
  have s262 := Total.step s261 s222 t1130 t1131 t1132 t1133 t1134 t1135 t1136 (.refl t1130) (.refl t1131) (.refl t1132) (.refl t1133) (.refl t1134) (.refl t1135) (.refl t1136) c25
  have s263 := Total.step s262 s227 t1137 t1138 t1139 t1140 t1141 t1142 t1143 (.refl t1137) (.refl t1138) (.refl t1139) (.refl t1140) (.refl t1141) (.refl t1142) (.refl t1143) c26
  have s264 := Total.step s263 s232 t1144 t1145 t1146 t1147 t1148 t1149 t1150 (.refl t1144) (.refl t1145) (.refl t1146) (.refl t1147) (.refl t1148) (.refl t1149) (.refl t1150) c27
  have s265 := Total.start t1059
  have s266 := Total.step s265 s238 t1151 t1152 t1153 t1154 t1155 t1156 t1157 (.refl t1151) (.refl t1152) (.refl t1153) (.refl t1154) (.refl t1155) (.refl t1156) (.refl t1157) c28
  have s267 := Total.step s266 s242 t1158 t1159 t1160 t1161 t1162 t1163 t1164 (.refl t1158) (.refl t1159) (.refl t1160) (.refl t1161) (.refl t1162) (.refl t1163) (.refl t1164) c29
  have s268 := Total.step s267 s246 t1165 t1166 t1167 t1168 t1169 t1170 t1171 (.refl t1165) (.refl t1166) (.refl t1167) (.refl t1168) (.refl t1169) (.refl t1170) (.refl t1171) c30
  have s269 := Total.step s268 s250 t1172 t1173 t1174 t1175 t1176 t1177 t1178 (.refl t1172) (.refl t1173) (.refl t1174) (.refl t1175) (.refl t1176) (.refl t1177) (.refl t1178) c31
  refine ⟨Total.conv s264 ?_, Total.conv s269 ?_⟩
  all_goals
    clear * - ef jg
    simp only [ef, jg, det_one, det_two]
    simp only [Numerics.quantity, Nat.reduceEqDiff, ↓reduceIte, fLow, fUp, fR, fH, fS, fM, fU, fW, fX, fY, eK, mS, mI, mX, mP,
      det_left, fl_fl, kd_fl, psi_fl, w_fl, AB_fl, mixed_fl]
    ring

/-! ## The two bounds -/
section
local notation "fl" => Numerics.flip
open Numerics (A Ch M nb psi w u chi mixed AC AB kd rho kT kU Z lam quantity)

lemma RowPart.packs {v : ℝ} {e first count : ℕ} (p : RowPart v e first count) (h : first + count ≤ nb) :
    Packs count v (∑ j ∈ Finset.range (2 * count), fLow e (2 * first + j)) (∑ j ∈ Finset.range (2 * count), fUp e (2 * first + j)) := by
  obtain ⟨pair, rfl, p⟩ := p
  --> pair : ℕ → ℕ → ℝ
  --> p : ∀ (j g : ℕ), j < M → g = fl j → Packs 1 (pair j g) (fLow e j + fLow e g) (fUp e j + fUp e g)
  --> ⊢ Packs (↑count) (∑ i ∈ Finset.range count, pair (2 * (first + i)) (2 * (first + i) + 1)) … …
  induction count with
  --> h : first + 0 ≤ nb
  --> ⊢ Packs (↑0) (∑ i ∈ Finset.range 0, …) (∑ j ∈ Finset.range (2 * 0), fLow e (2 * first + j)) (∑ j ∈ Finset.range (2 * 0), fUp e (2 * first + j))
  | zero => simpa using Packs.zero
  | succ n ih =>
    --> n : ℕ
    --> ih : first + n ≤ nb → Packs (↑n) (∑ i ∈ Finset.range n, pair (2 * (first + i)) (2 * (first + i) + 1)) (∑ j ∈ Finset.range (2 * n), fLow e (2 * first + j)) (∑ j ∈ Finset.range (2 * n), fUp e (2 * first + j))
    --> h : first + (n + 1) ≤ nb
    --> ⊢ Packs (↑(n + 1)) (∑ i ∈ Finset.range (n + 1), …) (∑ j ∈ Finset.range (2 * (n + 1)), fLow e (2 * first + j)) (∑ j ∈ Finset.range (2 * (n + 1)), fUp e (2 * first + j))
    have := (ih (by omega)).add (p (2 * (first + n)) _ (by unfold M; omega) (fl_even _).symm)
    --> this : Packs (↑n + 1) (∑ i ∈ Finset.range n, pair (2 * (first + i)) (2 * (first + i) + 1) + pair (2 * (first + n)) (2 * (first + n) + 1)) (∑ j ∈ Finset.range (2 * n), fLow e (2 * first + j) + (fLow e (2 * (first + n)) + fLow e (2 * (first + n) + 1))) (∑ j ∈ Finset.range (2 * n), fUp e (2 * first + j) + (fUp e (2 * (first + n)) + fUp e (2 * (first + n) + 1)))
    simpa only [Nat.mul_succ, Finset.sum_range_succ, Nat.cast_succ, add_assoc, Nat.mul_add 2 first n] using this

lemma find_int (x : ℝ) (n : ℕ) : ∀ k : ℝ, (∃ z : ℤ, k = z) → ∃ z : ℤ, Numerics.find_integer x k n = z := by
  induction n with
  --> ⊢ ∀ (k : ℝ), (∃ z, k = ↑z) → ∃ z, Numerics.find_integer x k 0 = ↑z
  | zero => intro k h; rw [Numerics.find_integer]; /-> k : ℝ;  h : ∃ z, k = ↑z  ⊢ ∃ z, (if 0 = 0 then k else Numerics.find_integer x (if x < k + 2 ^ (0 - 1) then k else k + 2 ^ (0 - 1)) (0 - 1)) = ↑z -/ simpa using h
  | succ n ih =>
    --> ih : ∀ (k : ℝ), (∃ z, k = ↑z) → ∃ z, Numerics.find_integer x k n = ↑z
    --> ⊢ ∀ (k : ℝ), (∃ z, k = ↑z) → ∃ z, Numerics.find_integer x k (n + 1) = ↑z
    rintro k ⟨z, rfl⟩
    --> z : ℤ  ⊢ ∃ z_1, Numerics.find_integer x (↑z) (n + 1) = ↑z_1
    rw [Numerics.find_integer, if_neg (by omega)]
    --> ⊢ ∃ z_1, Numerics.find_integer x (if x < ↑z + 2 ^ (n + 1 - 1) then ↑z else ↑z + 2 ^ (n + 1 - 1)) (n + 1 - 1) = ↑z_1
    refine ih _ ?_
    --> ⊢ ∃ z_1, (if x < ↑z + 2 ^ (n + 1 - 1) then ↑z else ↑z + 2 ^ (n + 1 - 1)) = ↑z_1
    split_ifs
    --> h✝ : x < ↑z + 2 ^ (n + 1 - 1)  ⊢ ∃ z_1, ↑z = ↑z_1
    exacts [⟨z, rfl⟩, ⟨z + 2 ^ n, by simp⟩]

lemma row_fact (F : Facts) {i : ℕ} (hi : i < nb) :
    tri i (fLow (2 * i)) * 2 ^ 135 ≤ Numerics.lower_rows i ∧ tri i (fUp (2 * i)) * 2 ^ 135 ≤ Numerics.upper_rows i := by
  obtain ⟨-, -, -, -, -, -, -, -, -, ⟨M1, -⟩, -, -, -, r, -⟩ := id F
  have P := part_ok F (2 * i) (2 * i + 1) (by unfold M; omega) (fl_even i).symm
  have p := (P 0 i).packs (by omega)
  have q := (p.add p).add ((P i 1).packs hi)
  have t : ∀ f : ℕ → ℝ, 2 * ∑ j ∈ Finset.range (2 * i), f (2 * 0 + j) + ∑ j ∈ Finset.range (2 * 1), f (2 * i + j) = tri i f := fun f => by
    simp [tri, Finset.sum_range_succ, add_assoc]
  simp only [← two_mul] at q
  rw [t, t, ← Numerics.rows, Nat.cast_one] at q
  have i1 : i ≤ 500000 := by unfold M at M1; omega
  rify at i1
  obtain ⟨r1, r2⟩ := r i hi
  obtain ⟨a, b, e, b1, b2, b3⟩ := q.2 (by linarith only [r1, i1])
  obtain ⟨z, hz⟩ : ∃ z : ℤ, Numerics.upper_rows i = z := by
    rw [Numerics.upper_rows]; exact find_int _ _ _ ⟨-2 ^ 191, by norm_num⟩
  rw [Numerics.lower_rows, hz, e] at r2 ⊢
  obtain rfl : a = z := by
    have c1 : (a : ℝ) < z + 1 := by linarith only [(abs_lt.1 r2).2, (abs_le.1 b1).1, i1]
    have c2 : (z : ℝ) < a + 1 := by linarith only [(abs_lt.1 r2).1, (abs_le.1 b1).2, i1]
    norm_cast at c1 c2
    clear * - c1 c2; /-> a : ℤ;  c1 : a < z + 1;  c2 : z < a + 1 -/ omega
  exact ⟨by linarith only [b2], b3⟩

lemma totals (F : Facts) : TS fLow < 0 ∧ TS fUp < 0 := by
  obtain ⟨-, -, -, -, -, -, -, -, -, -, -, -, -, -, ⟨a, b⟩, -⟩ := id F
  --> a : Numerics.upper_total < 0;  b : Numerics.lower_total < 0
  rw [Numerics.upper_total, Finset.sum_div] at a
  --> a : ∑ i ∈ Finset.range nb, Numerics.upper_rows i / 2 ^ 135 < 0
  rw [Numerics.lower_total, Finset.sum_div] at b
  --> b : ∑ i ∈ Finset.range nb, Numerics.lower_rows i / 2 ^ 135 < 0
  exact ⟨lt_of_le_of_lt (Finset.sum_le_sum fun i hi => (le_div_iff₀ (by positivity)).2 (row_fact F (Finset.mem_range.1 hi)).1) b,
    lt_of_le_of_lt (Finset.sum_le_sum fun i hi => (le_div_iff₀ (by positivity)).2 (row_fact F (Finset.mem_range.1 hi)).2) a⟩

lemma wt_Tk (t : ℕ) : Wt2 fun p => Tk t ‖p.1‖ := by unfold Tk; split_ifs; /-> h✝ : t = 0  ⊢ Wt2 fun p => Tr ‖p.1‖ -/ exacts [wt_T.fst, wt_Tinv.fst]

lemma comb_swap (c : ℕ → ℝ) (x : X) : comb M c gs x.swap = comb M (fun e => c (fl e)) gs x := by
  refine (sum_fl nb _).symm.trans (Finset.sum_congr rfl fun e _ => ?_)
  --> e : ℕ;  x✝ : e ∈ Finset.range M
  --> ⊢ c (fl e) * gs (fl e) (Prod.swap x) = (fun e => c (fl e)) e * gs e x
  have : ex (fl e) = (ex e).sw := by simp only [ex, Ex.sw, fl_fl, fl_div]
  simp only [gs, this, Ex.g_sw, Prod.swap_swap]

theorem both (hZ : Z = charge) (F : Facts) : Claim Numerics.lower ∧ (lam = 1 → ¬Claim Numerics.upper) := by
  obtain ⟨-, -, -, -, -, -, -, -, -, ⟨-, Z0, l0, l1, k1, k2, lu⟩, ⟨z1, z2⟩, -⟩ := id F
  --> Z0 : 0 ≤ Z;  l0 : 0 ≤ lam;  l1 : lam ≤ 1;  k1 : 1 < kT;  k2 : 0 < kU
  --> lu : Numerics.lower ≤ Numerics.upper;  z1 : Z * (1 + 1 / kU) ≤ (1 - 1 / kT) * Numerics.zz
  --> z2 : Numerics.upper ≤ (1 - 1 / kT) * Numerics.E1
  have o := fun {e} (h : e < M) => ex_ok F h
  --> o : ∀ {e : ℕ}, e < M → (ex e).ok
  have gg : ∀ e < M, Good (gs e) := fun e h => (o h).good
  have gn : ∀ e < M, Nice (gs e) := fun e h => (gg e h).1
  have G := good_comb gg
  --> G : ∀ (c : ℕ → ℝ), Good (comb M c gs)
  have sym : (fun x : X => comb M psi gs x.swap) = comb M psi gs := by ext x; /-> x : X  ⊢ comb M psi gs (Prod.swap x) = comb M psi gs x -/ simp only [comb_swap, psi_fl]
  have eS : ∀ e < M, ∀ j < M, Bf W0 (gs e) (gs j) = π ^ 3 * mS e j := fun e he j hj => by
    --> e : ℕ;  he : e < M;  j : ℕ;  hj : j < M  ⊢ Bf W0 (gs e) (gs j) = π ^ 3 * mS e j
    rw [← mS_eq ((o he).add (o hj))]; /-> ⊢ Bf W0 (gs e) (gs j) = π ^ 3 * ((ex e).add (ex j)).S -/ exact elem0 (o he) (o hj)
  have bS : Bf W0 _ _ = _ := form wt_one.fst gn psi psi (Φ := fS) 2 eS fun e j => by simp only [fS, mS, det_fl, psi_fl]; /-> e j : ℕ  ⊢ (psi e * psi j + psi j * psi e) * (√(dets e j))⁻¹ ^ 3 + (psi e * psi j + psi j * psi e) * (√(dets e j))⁻¹ ^ 3 = 2 * 2 * (psi e * psi j * (√(dets e j))⁻¹ ^ 3) -/ ring
  --> bS : Bf W0 (comb M psi gs) (comb M psi gs) = π ^ 3 * 2 * TS fS
  have bM : ∀ c, Bf W0 (comb M c gs) (comb M psi gs) = π ^ 3 * (1 / 2) * TS (fM fun e => c e + c (fl e)) := fun c =>
    form wt_one.fst gn c psi (1 / 2) eS fun e j => by simp only [fM, mS, det_fl, psi_fl]; /-> c : ℕ → ℝ;  e j : ℕ  ⊢ (c e * psi j + c j * psi e) * (√(dets e j))⁻¹ ^ 3 + (c (fl e) * psi j + c (fl j) * psi e) * (√(dets e j))⁻¹ ^ 3 = 2 * (1 / 2) * (((c e + c (fl e)) * psi j + (c j + c (fl j)) * psi e) * (√(dets e j))⁻¹ ^ 3) -/ ring
  have bU : Bf WU1 _ _ = _ := form wt_inv.fst gn psi psi (Φ := fU) (m := fun e j => mI e j (AC (fl e) + AC (fl j))) 1
    (fun e he j hj => by rw [← bc_ex]; /-> e : ℕ;  he : e < M;  j : ℕ;  hj : j < M  ⊢ Bf (fun x => ‖x.1‖⁻¹) (gs e) (gs j) = π ^ 3 * mI e j (((ex e).add (ex j)).b + ((ex e).add (ex j)).c) -/ exact (elem1 (fun r => r⁻¹) (o he) (o hj)).trans (mI_eq ((o he).add (o hj)) ((o he).add (o hj)).bc).1)
    fun e j => by simp only [fU, mI, det_fl, psi_fl, fl_fl]; /-> e j : ℕ  ⊢ (psi e * psi j + psi j * psi e) * (2 / √π * (√(dets e j))⁻¹ ^ 2 * (√(AC (fl e) + AC (fl j)))⁻¹) + (psi e * psi j + psi j * psi e) * (2 / √π * (√(dets e j))⁻¹ ^ 2 * (√(AC e + AC j))⁻¹) = 2 * 1 * (psi e * psi j * (2 / √π * (√(dets e j))⁻¹ ^ 2 * (√(AC (fl e) + AC (fl j)))⁻¹ + 2 / √π * (√(dets e j))⁻¹ ^ 2 * (√(AC e + AC j))⁻¹)) -/ ring
  --> bU : Bf WU1 (comb M psi gs) (comb M psi gs) = π ^ 3 * 1 * TS fU
  have bX := form wt_norm.fst gn u u (Φ := fX) (m := fun e j => mX e j (AC (fl e) + AC (fl j))) 1
    (fun e he j hj => by rw [← bc_ex]; /-> e : ℕ;  he : e < M;  j : ℕ;  hj : j < M  ⊢ Bf (fun x => ‖x.1‖) (gs e) (gs j) = π ^ 3 * mX e j (((ex e).add (ex j)).b + ((ex e).add (ex j)).c) -/ exact (elem1 (fun r => r) (o he) (o hj)).trans (mI_eq ((o he).add (o hj)) ((o he).add (o hj)).bc).2)
    fun e j => by simp only [fX, mX, det_fl, fl_fl]; /-> e j : ℕ  ⊢ (long) -/ ring
  --> bX : Bf (fun x => ‖x.1‖) (comb M u gs) (comb M u gs) = π ^ 3 * 1 * TS fX
  have ab := fun {e j} (he : e < M) (hj : j < M) => mI_eq ((o he).add (o hj)) (add_pos ((o he).add (o hj)).1 ((o he).add (o hj)).2.1)
  --> ab : ∀ {e j : ℕ}, e < M → j < M → π ^ 3 * ((ex e).add (ex j)).S * avg (fun r => r⁻¹) (((ex e).add (ex j)).det / (((ex e).add (ex j)).a + ((ex e).add (ex j)).b)) = π ^ 3 * mI e j (((ex e).add (ex j)).a + ((ex e).add (ex j)).b) ∧ π ^ 3 * ((ex e).add (ex j)).S * avg (fun r => r) (((ex e).add (ex j)).det / (((ex e).add (ex j)).a + ((ex e).add (ex j)).b)) = π ^ 3 * mX e j (((ex e).add (ex j)).a + ((ex e).add (ex j)).b)
  have bW : Bf WU3 _ _ = _ := form wt_inv.sub gn psi psi (Φ := fW) (m := fun e j => mI e j (AB e + AB j)) 2
    (fun e he j hj => by rw [← ab_ex]; /-> e : ℕ;  he : e < M;  j : ℕ;  hj : j < M  ⊢ Bf (fun x => ‖x.1 - x.2‖⁻¹) (gs e) (gs j) = π ^ 3 * mI e j (((ex e).add (ex j)).a + ((ex e).add (ex j)).b) -/ exact (elem3 (fun r => r⁻¹) (o he) (o hj)).trans (ab he hj).1)
    fun e j => by simp only [fW, mI, det_fl, psi_fl, AB_fl]; /-> e j : ℕ  ⊢ (psi e * psi j + psi j * psi e) * (2 / √π * (√(dets e j))⁻¹ ^ 2 * (√(AB e + AB j))⁻¹) + (psi e * psi j + psi j * psi e) * (2 / √π * (√(dets e j))⁻¹ ^ 2 * (√(AB e + AB j))⁻¹) = 2 * 2 * (psi e * psi j * (2 / √π * (√(dets e j))⁻¹ ^ 2 * (√(AB e + AB j))⁻¹)) -/ ring
  --> bW : Bf WU3 (comb M psi gs) (comb M psi gs) = π ^ 3 * 2 * TS fW
  have bY := form wt_norm.sub gn w w (Φ := fY) (m := fun e j => mX e j (AB e + AB j)) 2
    (fun e he j hj => by rw [← ab_ex]; /-> e : ℕ;  he : e < M;  j : ℕ;  hj : j < M  ⊢ Bf (fun x => ‖x.1 - x.2‖) (gs e) (gs j) = π ^ 3 * mX e j (((ex e).add (ex j)).a + ((ex e).add (ex j)).b) -/ exact (elem3 (fun r => r) (o he) (o hj)).trans (ab he hj).2)
    fun e j => by simp only [fY, mX, det_fl, w_fl, AB_fl]; /-> e j : ℕ  ⊢ (w e * w j + w j * w e) * (2 / √π * (√(dets e j))⁻¹ ^ 4 * ((AB e + AB j) * (√(AB e + AB j))⁻¹)) + (w e * w j + w j * w e) * (2 / √π * (√(dets e j))⁻¹ ^ 4 * ((AB e + AB j) * (√(AB e + AB j))⁻¹)) = 2 * 2 * (w e * w j * (2 / √π * (√(dets e j))⁻¹ ^ 4 * ((AB e + AB j) * (√(AB e + AB j))⁻¹))) -/ ring
  --> bY : Bf (fun x => ‖x.1 - x.2‖) (comb M w gs) (comb M w gs) = π ^ 3 * 2 * TS fY
  have bK : ∀ t c, Bf (fun p => Tk t ‖p.1‖) (Ht (comb M c gs)) (Ht (comb M c gs)) = π ^ 3 * 1 * TS (eK t c) := fun t c => by
    --> t : ℕ;  c : ℕ → ℝ
    --> ⊢ Bf (fun p => Tk t ‖p.1‖) (Ht (comb M c gs)) (Ht (comb M c gs)) = π ^ 3 * 1 * TS (eK t c)
    rw [Ht_comb gn]
    --> ⊢ Bf (fun p => Tk t ‖p.1‖) (comb M c fun i => Ht (gs i)) (comb M c fun i => Ht (gs i)) = π ^ 3 * 1 * TS (eK t c)
    exact form (wt_Tk t) (fun e h => (gg e h).2) c c 1 (mP_eq F t) fun e j => by simp only [eK]; /-> e j : ℕ  ⊢ (c e * c j + c j * c e) * mP t e j + (c (fl e) * c (fl j) + c (fl j) * c (fl e)) * mP t (fl e) (fl j) = 2 * 1 * (c e * c j * mP t e j + c (fl e) * c (fl j) * mP t (fl e) (fl j)) -/ ring
  have bT : Bf WT1 _ _ = _ := bK 0 psi
  --> bT : Bf WT1 (Ht (comb M psi gs)) (Ht (comb M psi gs)) = π ^ 3 * 1 * TS (eK 0 psi)
  have bR : Bf (fun p => (WT1 p)⁻¹) _ _ = _ := bK 1 chi
  --> bR : Bf (fun p => (WT1 p)⁻¹) (Ht (comb M chi gs)) (Ht (comb M chi gs)) = π ^ 3 * 1 * TS (eK 1 chi)
  obtain ⟨lo, up⟩ := totals F
  --> lo : TS fLow < 0;  up : TS fUp < 0
  have tL : TS fR - (TS fH - Numerics.lower * TS fS) = TS fLow := by simp only [TS_mul, TS_sub]; /-> ⊢ (TS fun e j => fR e j - (fH e j - Numerics.lower * fS e j)) = TS fLow -/ rfl
  have tU : TS fH - Numerics.upper * TS fS = TS fUp := by simp only [TS_mul, TS_sub]; /-> ⊢ (TS fun e j => fH e j - Numerics.upper * fS e j) = TS fUp -/ rfl
  have tH : TS (eK 0 psi) - Z * TS fU + lam * TS fW = TS fH := by simp only [TS_mul, TS_add, TS_sub]; /-> ⊢ (TS fun e j => eK 0 psi e j - Z * fU e j + lam * fW e j) = TS fH -/ rfl
  have tR : kT * (TS (eK 0 psi) + TS (eK 1 chi) - TS (fM fun e => chi e + chi (fl e))) +
      Z * kU * (TS fU + TS fX - TS (fM fun e => u e + u (fl e))) +
      lam * (TS fW + TS fY - 1 / 2 * TS (fM fun e => w e + w (fl e))) = TS fR := by
    simp only [TS_mul, TS_add, TS_sub]
    --> ⊢ (TS fun e j => kT * (eK 0 psi e j + eK 1 chi e j - fM (fun e => chi e + chi (fl e)) e j) + Z * kU * (fU e j + fX e j - fM (fun e => u e + u (fl e)) e j) + lam * (fW e j + fY e j - 1 / 2 * fM (fun e => w e + w (fl e)) e j)) = TS fR
    exact TS_congr fun e _ j _ => by simp only [fR, fM, mixed, w_fl]; /-> e : ℕ;  x✝¹ : e < M;  j : ℕ;  x✝ : j < M  ⊢ (long) -/ ring
  have p3 : 0 < π ^ 3 := by positivity
  have high : En lam (comb M psi gs) < Numerics.upper * Bf W0 (comb M psi gs) (comb M psi gs) := by
    rw [En_sym sym, bT, bU, bW, bS, ← hZ]
    --> ⊢ 2 * (π ^ 3 * 1 * TS (eK 0 psi)) - 2 * Z * (π ^ 3 * 1 * TS fU) + lam * (π ^ 3 * 2 * TS fW) < Numerics.upper * (π ^ 3 * 2 * TS fS)
    rw [← tU, ← tH] at up
    --> up : TS (eK 0 psi) - Z * TS fU + lam * TS fW - Numerics.upper * TS fS < 0
    linarith only [mul_lt_mul_of_pos_left up p3]
  refine ⟨lower_bound (G psi) (G chi) (G chi).swap (G u).1 (G u).1.swap (G w).1 (gap_fact F) (hZ ▸ Z0) l0 l1 k1 k2
    (by simpa only [one_div, hZ] using z1) (lu.trans (by simpa only [one_div] using z2))
    (high.trans_le (mul_le_mul_of_nonneg_right (by simpa only [one_div] using z2) (Bf_nonneg (fun _ => zero_le_one) _)))
    (fun x => ?_) ?_, fun h => upper_bound (G psi) ?_ (h ▸ high)⟩
  --> x : X
  --> ⊢ comb M chi gs x + comb M chi gs (Prod.swap x) - charge * (comb M u gs x + comb M u gs (Prod.swap x)) + lam * comb M w gs x = Numerics.lower * comb M psi gs x
  · simp only [comb_swap]
    --> ⊢ comb M chi gs x + comb M (fun e => chi (fl e)) gs x - charge * (comb M u gs x + comb M (fun e => u (fl e)) gs x) + lam * comb M w gs x = Numerics.lower * comb M psi gs x
    simp only [comb, ← Finset.sum_add_distrib, ← Finset.sum_sub_distrib, Finset.mul_sum]
    --> ⊢ ∑ x_1 ∈ Finset.range M, (chi x_1 * gs x_1 x + chi (fl x_1) * gs x_1 x - charge * (u x_1 * gs x_1 x + u (fl x_1) * gs x_1 x) + lam * (w x_1 * gs x_1 x)) = ∑ i ∈ Finset.range M, Numerics.lower * (psi i * gs i x)
    refine Finset.sum_congr rfl fun e _ => ?_
    --> e : ℕ;  x✝ : e ∈ Finset.range M
    --> ⊢ chi e * gs e x + chi (fl e) * gs e x - charge * (u e * gs e x + u (fl e) * gs e x) + lam * (w e * gs e x) = Numerics.lower * (psi e * gs e x)
    have : fl e % 2 = 0 ↔ ¬e % 2 = 0 := by unfold Numerics.flip; /-> ⊢ (e + 1 - 2 * (e % 2)) % 2 = 0 ↔ ¬e % 2 = 0 -/ omega
    simp only [chi, psi_fl, w_fl, fl_div, this, hZ]
    --> ⊢ (charge * u e + (Numerics.lower * psi e - lam * w e) / 2 + if e % 2 = 0 then Numerics.given 4 (e / 2) else -Numerics.given 4 (e / 2)) * gs e x + (charge * u (fl e) + (Numerics.lower * psi e - lam * w e) / 2 + if ¬e % 2 = 0 then Numerics.given 4 (e / 2) else -Numerics.given 4 (e / 2)) * gs e x - … + lam * (w e * gs e x) = Numerics.lower * (psi e * gs e x)
    split_ifs <;> ring
  --> ⊢ kT * (Res WT1 (Ht (comb M psi gs)) (Ht (comb M chi gs)) + Res WT2 (Ht (comb M psi gs)) (Ht fun x => comb M chi gs (Prod.swap x))) + charge * kU * (Res WU1 (comb M psi gs) (comb M u gs) + Res WU2 (comb M psi gs) fun x => comb M u gs x.swap) + lam * Res WU3 (comb M psi gs) (comb M w gs) ≤ En lam (comb M psi gs) - Numerics.lower * Bf W0 (comb M psi gs) (comb M psi gs)
  · have a : _ = Res WU1 _ _ := Res_swap WU2 (comb M psi gs) (comb M u gs)
    --> a : (Res WU2 (fun x => comb M psi gs (Prod.swap x)) fun x => comb M u gs (Prod.swap x)) = Res WU1 (comb M psi gs) (comb M u gs)
    have b : _ = Res WT1 _ _ := Res_swap WT2 (Ht (comb M psi gs)) (Ht (comb M chi gs))
    --> b : (Res WT2 (fun x => Ht (comb M psi gs) (Prod.swap x)) fun x => Ht (comb M chi gs) (Prod.swap x)) = Res WT1 (Ht (comb M psi gs)) (Ht (comb M chi gs))
    rw [← Ht_swap, ← Ht_swap] at b
    --> b : Res WT2 (Ht fun x => comb M psi gs (Prod.swap x)) (Ht fun x => comb M chi gs (Prod.swap x)) = …
    rw [sym] at a b
    --> a : (Res WU2 (comb M psi gs) fun x => comb M u gs (Prod.swap x)) = Res WU1 (comb M psi gs) (comb M u gs)
    --> b : Res WT2 (Ht (comb M psi gs)) … = …
    rw [a, b, En_sym sym, Res, Res, Res, plancherel (G chi) (G psi).1, bT, bR, bU, bW, bS, bM, bM, bM, ← hZ]
    simp only [WU1, WU3, inv_inv]
    rw [bX, bY]
    rw [← tL, ← tR, ← tH] at lo
    --> lo : kT * (TS (eK 0 psi) + TS (eK 1 chi) - TS (fM fun e => chi e + chi (fl e))) + Z * kU * (TS fU + TS fX - TS (fM fun e => u e + u (fl e))) + lam * (TS fW + TS fY - 1 / 2 * TS (fM fun e => w e + w (fl e))) - (TS (eK 0 psi) - Z * TS fU + lam * TS fW - Numerics.lower * TS fS) < 0
    --> ⊢ (long)
    linarith only [mul_lt_mul_of_pos_left lo p3]
  --> h : lam = 1  ⊢ ContDiff ℝ (↑⊤) (comb M psi gs)
  · refine ContDiff.sum fun e _ => contDiff_const.mul (ContDiff.exp (ContDiff.neg ?_))
    --> e : ℕ;  x✝ : e ∈ Finset.range M
    --> ⊢ ContDiff ℝ ↑⊤ fun x => ((ex e).a + (ex e).c) * ‖x.1‖ ^ 2 + ((ex e).b + (ex e).c) * ‖x.2‖ ^ 2 - 2 * (ex e).c * inner ℝ x.1 x.2
    exact ((contDiff_const.mul (contDiff_fst.norm_sq ℝ)).add (contDiff_const.mul (contDiff_snd.norm_sq ℝ))).sub
      (contDiff_const.mul (contDiff_fst.inner ℝ contDiff_snd))
end

end HB
end
end

lemma charge_eq : Numerics.Z = charge := by norm_num [Numerics.Z, charge]

theorem main : Facts → Claim (-2862.5212279812845259098212706522547) ∧ ¬Claim (-2862.5212279812845259098212706391809) :=
  fun h => ⟨(HB.both charge_eq h).1, (HB.both charge_eq h).2 rfl⟩
```
